# Two colliding atoms in the limit of large nuclear charge: bounds proved in Lean

## Problem

I want a rigorous lower bound on the ground-state energy of a neutral diatomic molecule in the limit of large nuclear charge. There are Z electrons and two nuclei, each of charge Z/2, at a distance of Z^(−1/3) bohr, so that the bulks of the two electron clouds overlap. I want a proof that the energy is at least bound × Z^(7/3) for all large enough Z. So the best possible bound is the limit of the energy divided by Z^(7/3). The repulsion of heavy atoms at such distances governs how ions scatter and stop in solids, as in the doping of semiconductors.

The Hamiltonian is the nonrelativistic Coulomb one, with fixed point nuclei, and the energy includes their repulsion. Lengths are in bohr and energies in hartree. The known limit, from my own numerical solution of the two-centre Thomas–Fermi equation, which Lieb and Simon showed to be exact in this limit, is -0.2147415 hartree.

## Result

The exact value is -0.21474146659794364054700887595982215633483741147641290817598698245188633730135… The proved lower and upper bounds agree to 804 decimal places. The bounds differ by 4.7e-805 of the size of the lower one. The known value quoted above is only approximate.

## The claim in Lean 4

```lean
import Mathlib

open MeasureTheory

abbrev Space := EuclideanSpace ℝ (Fin 3)

/-- The Coulomb energy of electrons at `x`, among nuclei given as (charge, position). -/
noncomputable def potential {N : ℕ} (nuclei : List (ℝ × Space)) (x : Fin N → Space) : ℝ :=
  ∑ i, ((∑ j ∈ Finset.Iio i, 1 / ‖x i - x j‖) - (nuclei.map fun n => n.1 / ‖x i - n.2‖).sum)

noncomputable def kinetic {N : ℕ} (ψ : (Fin N → Space) → ℝ) (x : Fin N → Space) : ℝ :=
  ∑ i, ∑ k, fderiv ℝ ψ x (Pi.single i (EuclideanSpace.single k 1)) ^ 2 / 2

/-- Every state of `N` electrons, of which the first `up` have spin up, has energy at least `E`. -/
def EnergyAtLeast (N up : ℕ) (nuclei : List (ℝ × Space)) (E : ℝ) : Prop :=
  ∀ ψ : (Fin N → Space) → ℝ, ContDiff ℝ (⊤ : ℕ∞) ψ → HasCompactSupport ψ →
    (∀ i j : Fin N, i ≠ j → (i.val < up ↔ j.val < up) → ∀ x, ψ (x ∘ Equiv.swap i j) = -ψ x) →
    E * ∫ x, ψ x ^ 2 ≤ ∫ x, (kinetic ψ x + potential nuclei x * ψ x ^ 2)

/-- The Coulomb repulsion of the nuclei, with each pair counted once. -/
noncomputable def nuclearRepulsion : List (ℝ × Space) → ℝ
  | [] => 0
  | n :: rest => (rest.map fun m => n.1 * m.1 / ‖n.2 - m.2‖).sum + nuclearRepulsion rest

/-- The electrons' energy plus the nuclei's repulsion is at least `E` in every state. -/
def TotalEnergyAtLeast (N up : ℕ) (nuclei : List (ℝ × Space)) (E : ℝ) : Prop :=
  EnergyAtLeast N up nuclei (E - nuclearRepulsion nuclei)

/-- The first nucleus's share of the total charge. -/
noncomputable def share : ℝ := 0.5

/-- The distance between the nuclei, times the cube root of their total charge. -/
noncomputable def distance : ℝ := 1

/-- Two nuclei with a total charge of `Z`. -/
noncomputable def nuclei (Z : ℝ) : List (ℝ × Space) :=
  [(share * Z, !₂[0, 0, 0]), ((1 - share) * Z, !₂[0, 0, distance / Z ^ (1 / 3 : ℝ)])]

def Claim (bound : ℝ) : Prop :=
  ∃ Z₀ : ℕ, ∀ Z : ℕ, Z₀ ≤ Z →
    TotalEnergyAtLeast Z ((Z + 1) / 2) (nuclei Z) (bound * (Z : ℝ) ^ (7 / 3 : ℝ))
```

## Numerical facts

These assertions were checked in ball arithmetic. The proof assumes them, as the proposition `Facts` about exact real numbers, with their definitions in the namespace `Numerics`. A body of `...` stands for an array in the certificate.

```python
# The finite facts behind the two-sided bound.  See solver/README.md for the argument.
bits = 3136
z1 = 0.5
# Left out here: 6 repetitive lines, which define stride, power.

def degree(d: Nat) -> Nat: ...
def mapc(d: Nat, i: Nat) -> Real: ...
def half(d: Nat) -> Nat: ...
def rate(d: Nat) -> Real: ...
def guess(n: Nat) -> Real: ...
def size(i: Nat) -> Nat: ...
def invlen(c: Nat) -> Nat: ...
def length(j: Nat) -> Nat: ...
def auxlen(j: Nat) -> Nat: ...
def drop(d: Nat, i: Nat) -> Nat: ...
def start(p: Nat, j: Nat) -> Nat: ...
def slack(m: Nat) -> Nat: ...
def nbytes(n: Nat) -> Nat: ...
def payload(n: Nat) -> Nat: ...

g = stride()
k = power()
rows = size(0)
cols = 2 * ((size(1) + 1) // 2)
arows = size(2)
acols = size(3)
fine = size(4)
coarse = size(5)
top = size(6)
M1 = 2 * half(0)
M2 = 2 * half(1)
lam = sqrt(2 * R ** 3) / (3 * pi)
z2 = 1 - z1
c1 = 1 / (4 * sqrt(z1))
c2 = 1 / (4 * sqrt(z2))
e1 = sqrt(z1) ** 5
e2 = sqrt(z2) ** 5
ik = 1 / k
assert 0 < z1 and 0 < z2 and 0 < R and 0 < k and (g == 1 or (g == 2 and z2 == z1))

@table(2 * size(7))
def two(e: Nat) -> Real:
    return real(2) ** e

# This is x.  It only shortens the ball's midpoint, which makes later products faster.
def rnd(x: Real, e: Nat) -> Real:
    return x + two(e) - two(e)

# ---- The maps q = P(0, 0, y)^k and t = P(1, 0, y).  The second argument counts derivatives. ----
def P(d: Nat, a: Nat, x: Real) -> Real:
    return sum(mapc(d, i) * prod(i - b for b in range(a)) * x ** (i - a) for i in range(degree(d) + 1))

assert P(0, 0, -1) == 0 and P(0, 0, 1) == 1 and P(1, 0, -1) == -1 and P(1, 0, 1) == 1 and (g == 1 or all(i % 2 == 1 or mapc(1, i) == 0 for i in range(degree(1) + 1)))

# ---- The integrands.  m = -1 gives a value, and m = 1 gives a bound on a norm from the norms of the arguments. ----
def fpoly(m: Real, t: Real, u: Real, F: Real, al: Real, be: Real) -> Real:
    return t ** 3 * (z2 * (4 + m * 3 * u) * (1 + u) ** 2 + m * z1 * (4 + 3 * u) * (1 + m * u) ** 2) + (1 + m * u ** 2) ** 2 * (t ** 3 * (al + be * u) + (1 + m * u ** 2) * F)

def apoly(m: Real, q: Real, u: Real, W: Real) -> Real:
    return q ** 4 * (c2 * (1 + u) + c1 * (1 + m * u)) + (1 + m * u ** 2) * W

def bpoly(m: Real, t: Real, u: Real, io: Real) -> Real:
    return t * u + io * (1 + m * u ** 2)

def upoly(m: Real, q: Real, u: Real, F: Real, d: Real, al: Real, be: Real) -> Real:
    return 1 + u * (2 * d + u * (3 + m * u * (al + be * u))) + m * q ** 3 * (1 + m * u ** 2) * F

def spoly(m: Real, d: Real, al: Real, be: Real, q: Real, t: Real, F: Real, A: Real, B: Real, AA: Real, AB: Real, BB: Real) -> Real:
    u = q * t
    v = u ** 2
    w = u * t
    T = t ** 2
    q2 = q ** 2
    q3 = q2 * q
    q4 = q2 ** 2
    x = q * v ** 2
    return (6 * t * (1 + w) * (10 * u + 4 * d + al * (1 + m * 5 * v) + be * u * (2 + m * 7 * v))
        + 2 * (10 * x + (15 * q4 + 37 * q3 + 2 * q2 + m * (15 * q + 9)) * w + m * (18 * q4 + 33 * q3 + 4 * q2) + 21 * q + 6) * F
        + (q + 1) * ((13 * q3 + 17 * q2 + m * (7 * q + 15)) * w + m * (21 * q3 + 13 * q2) + 19 * q + 7) * A
        + 2 * t * (5 * x + (7 * q + 6 + m * (4 * q4 + 6 * q3 + 11 * q2)) * w + 9 * q4 + 13 * q3 + m * (9 * q2 + 9 * q + 1)) * B
        + (q3 + q2 + m * (q + 1)) * ((v + 3 * w + m * (3 * q + 1)) * AA + 6 * u * (1 + m * T) * AB)
        + (T + m) * (x + (3 * q3 + 2 * q2 + m * (2 * q + 3)) * w + m) * BB)

def chain(m: Real, d: Real, al: Real, be: Real, q: Real, t: Real, p: Real, j1: Real, p2: Real, j2: Real, t2: Real, F: Real, A: Real, B: Real, AA: Real, AB: Real, BB: Real) -> Real:
    h = p * j1 * ik
    return spoly(m, d, al, be, q, t, F, h * A, j2 * B, h * (h * AA + (ik + m * h * p2 * j1) * A), h * j2 * AB, j2 ** 2 * (BB + m * t2 * j2 * B))

def npoly(m: Real, q: Real, f: Real, b: Real, a: Real) -> Real:
    return q ** 6 * f ** 3 * a * (3 + m * f * b ** 5 * a ** 2) * 0.5

def rpoly(m: Real, q: Real, f: Real, b: Real, a: Real, s: Real) -> Real:
    return (1 + m * f * b ** 5 * a ** 2) ** 2 + (s + m * lam * (1 + q) * f ** 2 * a) ** 2

def epoly(m: Real, q: Real, u: Real, io: Real, H: Real, s: Real, U: Real) -> Real:
    return 0.8 * lam * io ** 2 * H + (q * io) ** 3 * (1 + m * u ** 2) * s * U

# ---- The trial function's Chebyshev coefficients.  The proof holds for any values. ----
@table(4 * arows)
def ac1(i: Nat) -> Real:
    return rnd(cos(i * pi / (2 * arows)), coarse)

@table(4 * g * acols)
def ac2(i: Nat) -> Real:
    return rnd(cos(i * pi / (2 * g * acols)), coarse)

@table(arows)
def aq(m: Nat) -> Real:
    return P(0, 0, cos((2 * m + 1) * pi / (2 * arows))) ** k

@table(acols)
def atv(n: Nat) -> Real:
    return P(1, 0, cos((2 * n + 1) * pi / (2 * g * acols)))

# The integer part of x, which is below 2^e, with no radius.
def whole(e: Nat, x: Real, s: Real) -> Real:
    t = s + two(e - 1)
    return s if e == 0 else whole(e - 1, x, s if x < t else t)

# The last bytes of the coefficients, which don't fit in data.npz.
def word0(n: Nat) -> Real:
    return (((((388371215299479638067488…(935 characters) if n < 1 else
420780887721679405625404…(935 characters)) if n < 2 else
(491193620024561094929359…(935 characters) if n < 3 else
398629851667411905071808…(935 characters))) if n < 4 else
((432798833130085655442879…(935 characters) if n < 5 else
# Left out here: 2 repetitive lines.

450017596359083887790444…(935 characters)))) if n < 8 else
(((484893544987921320147708…(935 characters) if n < 9 else
# Left out here: 6 repetitive lines.

320104559079356523969945…(935 characters))))) if n < 16 else
((((343413582877116100846841…(935 characters) if n < 17 else
# Left out here: 4334 repetitive lines, which define word32, word64, word96, word128, word160, word192, word224, word256, word288, word320, word352, word384 and more.

def word4096(n: Nat) -> Real:
    return (((306602844492980004945687…(935 characters) if n < 4097 else
# Left out here: 12 repetitive lines.

368941109300551145340994…(935 characters)))))

def word(n: Nat) -> Real:
    return (((((((word0(n) if n < 32 else
word32(n)) if n < 64 else
(word64(n) if n < 96 else
word96(n))) if n < 128 else
((word128(n) if n < 160 else
word160(n)) if n < 192 else
(word192(n) if n < 224 else
word224(n)))) if n < 256 else
(((word256(n) if n < 288 else
word288(n)) if n < 320 else
(word320(n) if n < 352 else
word352(n))) if n < 384 else
((word384(n) if n < 416 else
word416(n)) if n < 448 else
(word448(n) if n < 480 else
word480(n))))) if n < 512 else
((((word512(n) if n < 544 else
word544(n)) if n < 576 else
(word576(n) if n < 608 else
word608(n))) if n < 640 else
((word640(n) if n < 672 else
word672(n)) if n < 704 else
(word704(n) if n < 736 else
word736(n)))) if n < 768 else
(((word768(n) if n < 800 else
word800(n)) if n < 832 else
(word832(n) if n < 864 else
word864(n))) if n < 896 else
((word896(n) if n < 928 else
word928(n)) if n < 960 else
(word960(n) if n < 992 else
word992(n)))))) if n < 1024 else
(((((word1024(n) if n < 1056 else
word1056(n)) if n < 1088 else
(word1088(n) if n < 1120 else
word1120(n))) if n < 1152 else
((word1152(n) if n < 1184 else
word1184(n)) if n < 1216 else
(word1216(n) if n < 1248 else
word1248(n)))) if n < 1280 else
(((word1280(n) if n < 1312 else
word1312(n)) if n < 1344 else
(word1344(n) if n < 1376 else
word1376(n))) if n < 1408 else
((word1408(n) if n < 1440 else
word1440(n)) if n < 1472 else
(word1472(n) if n < 1504 else
word1504(n))))) if n < 1536 else
((((word1536(n) if n < 1568 else
word1568(n)) if n < 1600 else
(word1600(n) if n < 1632 else
word1632(n))) if n < 1664 else
((word1664(n) if n < 1696 else
word1696(n)) if n < 1728 else
(word1728(n) if n < 1760 else
word1760(n)))) if n < 1792 else
(((word1792(n) if n < 1824 else
word1824(n)) if n < 1856 else
(word1856(n) if n < 1888 else
word1888(n))) if n < 1920 else
((word1920(n) if n < 1952 else
word1952(n)) if n < 1984 else
(word1984(n) if n < 2016 else
word2016(n))))))) if n < 2048 else
((((((word2048(n) if n < 2080 else
# Left out here: 63 repetitive lines.

word4096(n)))))))))

@table(1594305)
def unread(n: Nat) -> Real:
    return word(n // 388) / two(3096) - 256 if n % 388 == 0 else 256 * (unread(n - 1) - whole(8, unread(n - 1), 0))

def byte(n: Nat) -> Real:
    return payload(n) if n < 19917647 else whole(8, unread(n - 19917647), 0)

@table(size(10))
def offset(n: Nat) -> Nat:
    return 0 if n == 0 else offset(n - 1) + nbytes(n - 1)

@table(size(10))
def stored(n: Nat) -> Real:
    return 0 if nbytes(n) == 0 else (sum(byte(offset(n) + b) * two(8 * b) for b in range(nbytes(n))) - two(8 * nbytes(n) - 1)) / two(size(8))

alpha = 0 if g == 2 else stored(0)
beta = stored(1)

# To halve its size, the function is stored as separate series on a few ranges of q, and resampled here.
def patch(m: Nat) -> Nat: ...
def pcols(p: Nat) -> Nat: ...
def shape(p: Nat, i: Nat) -> Real: ...

def asinh(x: Real) -> Real:
    return log(x + sqrt(1 + x ** 2))

@table(arows)
def nu(m: Nat) -> Real:
    p = P(0, 0, cos((2 * m + 1) * pi / (2 * arows)))
    return 2 * k * (1 - p) / (1 + p)

@table(arows)
def angle(m: Nat) -> Real:
    p = patch(m)
    return pi / 2 - arcsin(sin(shape(p, 2) * (asinh((nu(m) - shape(p, 0)) / shape(p, 1)) - shape(p, 7)) / shape(p, 8)) / sin(shape(p, 2)))

@table(arows, size(11))
def PT(m: Nat, i: Nat) -> Real:
    return rnd(cos(i * angle(m)) if i < 2 else 2 * PT(m, i // 2) * PT(m, i - i // 2) - PT(m, i % 2), coarse - 64)

@table(arows, pcols(0))
def B1(m: Nat, j: Nat) -> Real:
    return sum(stored(start(patch(m), j) + i) * PT(m, i) for i in range(start(patch(m), j + 1) - start(patch(m), j)))

def clenshaw(j: Nat, m: Nat, x: Real, a: Real, b: Real) -> Real:
    return B1(m, 0) + x * a / 2 - b if j == 0 else clenshaw(j - 1, m, x, B1(m, j) + x * a - b, a)

@table(arows, 2)
def narrow(m: Nat, e: Nat) -> Real:
    w = exp(-nu(m) * (shape(patch(m), 4) + nu(m) * shape(patch(m), 6))) / shape(patch(m), 3)
    return w if e == 0 else asinh(w)

@table(arows)
def bend(m: Nat) -> Real:
    return sin(shape(patch(m), 5))

@table(arows, acols)
def sample(m: Nat, n: Nat) -> Real:
    s = atv(n) if 1 < patch(m) else asinh(narrow(m, 0) * atv(n)) / narrow(m, 1)
    y = s if 0 < patch(m) else sin(shape(0, 5) * s) / bend(m)
    return rnd(clenshaw(pcols(patch(m)) - 1, m, rnd(4 * y ** 2 - 2, coarse - 64), 0, 0), coarse)

@table(arows, acols // 2, 2)
def B2(m: Nat, n: Nat, e: Nat) -> Real:
    return sample(m, n) + sample(m, acols - 1 - n) if e == 0 else sample(m, n) - sample(m, acols - 1 - n)

@table(arows, cols)
def B3(m: Nat, j: Nat) -> Real:
    return rnd(sum(B2(m, n, j % 2) * ac2(g * j * (2 * n + 1) % (4 * g * acols)) for n in range(acols // 2)) * (1 if j == 0 else 2) / acols, coarse)

@table(cols, 2, arows // 2)
def B4(j: Nat, e: Nat, m: Nat) -> Real:
    return B3(m, j) + B3(arows - 1 - m, j) if e == 0 else B3(m, j) - B3(arows - 1 - m, j)

def magnitude(s: Nat, e: Nat, x: Real) -> Nat:
    return e + 1 if s == 0 else magnitude(s - 1, e if x < two(e + 2 ** (s - 1)) else e + 2 ** (s - 1), x)

@table(cols, rows)
def coef(j: Nat, i: Nat) -> Real:
    x = 0.5 if length(j) <= i else sum(B4(j, i % 2, m) * ac1(i * (2 * m + 1) % (4 * arows)) for m in range(arows // 2)) * (1 if i == 0 else 2) / arows * two(size(8) + 4) + 0.5
    e = magnitude(11, 0, abs(x))
    return (whole(e + 1, x + two(e), 0) - two(e)) / two(size(8) + 4)

# ---- The auxiliary function W, for which apoly is nearly (f b^5)^(-1/2).  The proof holds for any values. ----
@table(arows, acols)
def A3(m: Nat, n: Nat) -> Real:
    F = sample(m, n)
    u = aq(m) * atv(n)
    X = fpoly(-1, atv(n), u, F, alpha, beta) * bpoly(-1, atv(n), u, 1 / (1 + aq(m))) ** 5
    return rnd((1 / sqrt(X) - apoly(-1, aq(m), u, 0)) / (1 - u ** 2), coarse)

@table(arows, acols // 2, 2)
def A4(m: Nat, n: Nat, e: Nat) -> Real:
    return A3(m, n) + A3(m, acols - 1 - n) if e == 0 else A3(m, n) - A3(m, acols - 1 - n)

@table(arows, acols)
def A5(m: Nat, j: Nat) -> Real:
    return rnd(sum(A4(m, n, j % 2) * ac2(g * j * (2 * n + 1) % (4 * g * acols)) for n in range(acols // 2)) * (1 if j == 0 else 2) / acols, coarse)

@table(acols, 2, arows // 2)
def A6(j: Nat, e: Nat, m: Nat) -> Real:
    return A5(m, j) + A5(arows - 1 - m, j) if e == 0 else A5(m, j) - A5(arows - 1 - m, j)

@table(acols, arows)
def aux(j: Nat, i: Nat) -> Real:
    return 0 if auxlen(j) <= i else rnd(sum(A6(j, i % 2, m) * ac1(i * (2 * m + 1) % (4 * arows)) for m in range(arows // 2)) * (1 if i == 0 else 2) / arows, coarse)

# ---- Weighted Chebyshev norms. ----
@table(2, top)
def ch(d: Nat, j: Nat) -> Real:
    return (exp(j * rate(d)) + exp(-(j * rate(d)))) / 2

# Approximate reciprocals of 1 + q and of the maps' derivatives.  The proof holds for any values.
@table(4 * invlen(3))
def ic(i: Nat) -> Real:
    return cos(i * pi / (2 * invlen(3)))

@table(3, invlen(3))
def iv(c: Nat, i: Nat) -> Real:
    return 1 / (1 + P(0, 0, ic(2 * i + 1)) ** k) if c == 0 else 1 / P(c - 1, 1, ic(2 * i + 1))

@table(3, invlen(3))
def invc(c: Nat, j: Nat) -> Real:
    return 0 if invlen(c) <= j else sum(iv(c, i) * ic(j * (2 * i + 1) % (4 * invlen(3))) for i in range(invlen(3))) * (1 if j == 0 else 2) / invlen(3)

# The norm of B = o + P^e if c = 3, and otherwise of 1 - B times its approximate reciprocal.
def nrm(d: Nat, a: Nat, e: Nat, o: Real, c: Nat) -> Real:
    n = degree(d) * e + (0 if c == 3 else invlen(c)) + 1
    @table(4 * n)
    def ct(i: Nat) -> Real:
        return cos(i * pi / (2 * n))
    @table(n)
    def v(i: Nat) -> Real:
        B = o + P(d, a, cos((2 * i + 1) / (2 * n) * pi)) ** e
        return B if c == 3 else 1 - B * sum(invc(c, j) * ct(j * (2 * i + 1) % (4 * n)) for j in range(invlen(c)))
    return sum(abs(sum(v(i) * ct(j * (2 * i + 1) % (4 * n)) for i in range(n))) * (real(1) if j == 0 else 2) / n * ch(d, min(j, 2 * (2 * half(d)))) for j in range(n))

def invnorm(d: Nat, c: Nat) -> Real:
    return 1.2 * sum(abs(invc(c, j)) * ch(d, j) for j in range(invlen(c)))

assert nrm(0, 0, k, 1, 0) <= 0.1 and nrm(0, 1, 1, 0, 1) <= 0.1 and nrm(1, 1, 1, 0, 2) <= 0.1

def normF(a: Nat, b: Nat) -> Real:
    return sum(abs(coef(j, i)) * ((real(i) ** 2) ** a * (real(g * j) ** 2) ** b * max(ch(0, i), ch(1, g * j))) for j in range(cols) for i in range(length(j)))

nW = show(sum(abs(aux(j, i)) * max(ch(0, i), ch(1, g * j)) for j in range(acols) for i in range(auxlen(j))))
supW = sum(abs(aux(j, i)) for j in range(acols) for i in range(auxlen(j)))
nq = nrm(0, 0, k, 0, 3)
nt = nrm(1, 0, 1, 0, 3)
nio = invnorm(0, 0)
nF = normF(0, 0)
ns = chain(1, abs(z2 - z1), abs(alpha), abs(beta), nq, nt, nrm(0, 0, 1, 0, 3), invnorm(0, 1), nrm(0, 2, 1, 0, 3), invnorm(1, 2), nrm(1, 2, 1, 0, 3), nF, normF(1, 0), normF(0, 1), normF(2, 0), normF(1, 1), normF(0, 2))
nH = npoly(1, nq, fpoly(1, nt, nq * nt + 2, nF, abs(alpha), abs(beta)), bpoly(1, nt, nq * nt + 2, nio), apoly(1, nq, nq * nt + 2, nW)) + 8 * (e1 + e2) * nq * ((nq * nt + 2) ** 9 * (3 + (nq * nt + 2) ** 8))
nE = show(k * nrm(0, 0, k - 1, 0, 3) * nrm(0, 1, 1, 0, 3) * nrm(1, 1, 1, 0, 3) * epoly(1, nq, nq * nt, nio, nH, ns, upoly(1, nq, nq * nt, nF, abs(z2 - z1), abs(alpha), abs(beta))))
nR = show(rpoly(1, nq, fpoly(1, nt, nq * nt, nF, abs(alpha), abs(beta)), bpoly(1, nt, nq * nt, nio), apoly(1, nq, nq * nt, nW), ns))

# ---- Gauss-Legendre rules: nodes 0 to M1 - 1 for the first variable, then M2 more for the second. ----
@table(top)
def central(i: Nat) -> Real:
    return choose(2 * i, i) / real(4) ** i

def legendre(h: Nat, x: Real, a: Nat) -> Real:
    @table(2, 32)
    def baby(e: Nat, i: Nat) -> Real:
        return cos(2 * i * x) if e == 0 else sin(2 * i * x)
    def part(e: Nat, j: Nat) -> Real:
        return sum(central(h - (32 * j + i)) * central(h + 32 * j + i) * baby(e, i) * (4 * (32 * j + i) if a == 1 else 1 if i + j == 0 else 2) for i in range(min(32, h + 1 - 32 * j)))
    return sum(cos(64 * j * x) * part(a, j) + (real(2 * a) - 1) * sin(64 * j * x) * part(1 - a, j) for j in range(h // 32 + 1))

def newton(s: Nat, h: Nat, x: Real) -> Real:
    return x if s == 0 else newton(s - 1, h, x + legendre(h, x, 0) / legendre(h, x, 1))

@table(half(0) + half(1))
def root(n: Nat) -> Real:
    return newton(size(9), half(0 if n < half(0) else 1), guess(n))

@table(half(0) + half(1))
def weight(n: Nat) -> Real:
    return 2 / legendre(half(0 if n < half(0) else 1), root(n), 1) ** 2

def theta(n: Nat) -> Real:
    return root(n // 2) if n % 2 == 0 else pi - root(n // 2)

@table(M1 + M2, 2, 64)
def near(n: Nat, e: Nat, i: Nat) -> Real:
    return cos(i * theta(n)) if e == 0 else sin(i * theta(n))

@table(M1 + M2, 2, top // 64 + 1)
def far(n: Nat, e: Nat, i: Nat) -> Real:
    return cos(64 * i * theta(n)) if e == 0 else sin(64 * i * theta(n))

def cs(n: Nat, i: Nat) -> Real:
    return far(n, 0, i // 64) * near(n, 0, i % 64) - far(n, 1, i // 64) * near(n, 1, i % 64)

def sn(n: Nat, i: Nat) -> Real:
    return far(n, 1, i // 64) * near(n, 0, i % 64) + far(n, 0, i // 64) * near(n, 1, i % 64)

assert all(0 < 2 * half(d) and all(0 <= weight((d * M1 + i) // 2) for i in range(2 * half(d))) and sum(weight((d * M1 + i) // 2) for i in range(2 * half(d))) <= 3
    and all(abs((2 / (1 - real(j) ** 2) if j % 2 == 0 else 0) - sum(weight((d * M1 + i) // 2) * cs(d * M1 + i, j) for i in range(2 * half(d)))) <= ch(d, j) / ch(d, 2 * (2 * half(d)))
        for j in range(2 * (2 * half(d)))) for d in range(2))

# ---- The values at the nodes. ----
def tder(a: Nat, n: Nat, i: Nat) -> Real:
    return cs(n, i) if a == 0 else i * sn(n, i) / near(n, 1, 1) if a == 1 else (near(n, 0, 1) * (i * sn(n, i) / near(n, 1, 1)) - real(i) ** 2 * cs(n, i)) / near(n, 1, 1) ** 2

# Index 3 stands for the auxiliary function, which needs only half the precision.
@table(4, half(0), arows)
def T1(a: Nat, m: Nat, i: Nat) -> Real:
    return rnd(tder(a % 3, 2 * m, i), (coarse if a == 3 else fine) + drop(0, i) - 64)

def T2(b: Nat, n: Nat, j: Nat) -> Real:
    return rnd(tder(b % 3, M1 + g * n, g * j), (coarse if b == 3 else fine) + drop(1, j) - 64)

def colsof(a: Nat) -> Nat:
    return acols if a == 3 else cols

@table(4, half(0), acols, 2)
def S0(a: Nat, m: Nat, j: Nat, e: Nat) -> Real:
    return (rnd(sum(aux(j, 2 * i + e) * T1(a, m, 2 * i + e) for i in range((auxlen(j) + 1 - e) // 2)), coarse) if a == 3 else
        rnd(sum(coef(j, 2 * i + e) * T1(a, m, 2 * i + e) for i in range((length(j) + 1 - e) // 2)), fine))

def S1(a: Nat, m: Nat, j: Nat) -> Real:
    return S0(a, m // 2, j, 0) + S0(a, m // 2, j, 1) if m % 2 == 0 else (-1) ** (a % 3) * (S0(a, m // 2, j, 0) - S0(a, m // 2, j, 1))

# val is the inner product of S1 and T2.  Winograd's identity halves its multiplications, once the sizes are balanced.
@table(4, M1, acols)
def S2(a: Nat, m: Nat, j: Nat) -> Real:
    return rnd(S1(a, m, j), fine + slack(m)) * two(drop(1, j) // 2)

@table(4, M2 // g, acols)
def T3(b: Nat, n: Nat, j: Nat) -> Real:
    return T2(b, n, j) / two(drop(1, j) // 2)

@table(3, M1)
def SS(a: Nat, m: Nat) -> Real:
    return sum(S2(a, m, 2 * j) * S2(a, m, 2 * j + 1) for j in range(cols // 2))

@table(3, M2 // g)
def TT(b: Nat, n: Nat) -> Real:
    return sum(T3(b, n, 2 * j) * T3(b, n, 2 * j + 1) for j in range(cols // 2))

def val(a: Nat, b: Nat, m: Nat, n: Nat) -> Real:
    return (sum(S2(a, m, j) * T3(b, n, j) for j in range(colsof(a))) if a == 3 or 200 < slack(m) else
        sum((S2(a, m, 2 * j) + T3(b, n, 2 * j + 1)) * (S2(a, m, 2 * j + 1) + T3(b, n, 2 * j)) for j in range(cols // 2)) - SS(a, m) - TT(b, n))

@table(2, 3, M1 + M2)
def Pv(d: Nat, a: Nat, n: Nat) -> Real:
    return P(d, a, cos(theta(n)))

@table(M1)
def qv(m: Nat) -> Real:
    return Pv(0, 0, m) ** k

@table(M1)
def dq(m: Nat) -> Real:
    return k * Pv(0, 0, m) ** (k - 1) * Pv(0, 1, m)

@table(M1, M2 // g)
def Fv(m: Nat, n: Nat) -> Real:
    return val(0, 0, m, n)

@table(M1, M2 // g)
def Wv(m: Nat, n: Nat) -> Real:
    return val(3, 3, m, n)

@table(M1, M2 // g)
def Sv(m: Nat, n: Nat) -> Real:
    return chain(-1, z2 - z1, alpha, beta, qv(m), Pv(1, 0, M1 + g * n), Pv(0, 0, m), 1 / Pv(0, 1, m), Pv(0, 2, m), 1 / Pv(1, 1, M1 + g * n), Pv(1, 2, M1 + g * n),
        Fv(m, n), val(1, 0, m, n), val(0, 1, m, n), val(2, 0, m, n), val(1, 1, m, n), val(0, 2, m, n))

def resid(q: Real, t: Real, F: Real, W: Real, s: Real) -> Real:
    return rpoly(-1, q, fpoly(-1, t, q * t, F, alpha, beta), bpoly(-1, t, q * t, 1 / (1 + q)), apoly(-1, q, q * t, W), s)

def square(q: Real, t: Real, F: Real) -> Real:
    return fpoly(-1, t, q * t, F, alpha, beta) * bpoly(-1, t, q * t, 1 / (1 + q)) ** 5

# Here npoly is written so that the ball's radius is of second order in that of W.
def energy(q: Real, t: Real, F: Real, W: Real, s: Real) -> Real:
    r = sqrt(square(q, t, F))
    v = r * apoly(-1, q, q * t, W)
    N = q ** 6 * fpoly(-1, t, q * t, F, alpha, beta) ** 3 / r * (1 - (1 - v) ** 2 * (2 + v) / 2)
    H = (N - 16 * q * (e2 * (1 + q * t) + e1 * (1 - q * t))) / (1 - (q * t) ** 2)
    return epoly(-1, q, q * t, 1 / (1 + q), H, s, upoly(-1, q, q * t, F, z2 - z1, alpha, beta))

assert all(0 < near(n, 1, 1) for n in range(M1 + M2)) and all(0 < square(qv(m), Pv(1, 0, M1 + g * n), Fv(m, n)) and 0 < 1 - (qv(m) * Pv(1, 0, M1 + g * n)) ** 2 for m in range(M1) for n in range(M2 // g))

sumR = show(sum(weight(m // 2) * (g * sum(weight((M1 + g * n) // 2) * resid(qv(m), Pv(1, 0, M1 + g * n), Fv(m, n), Wv(m, n), Sv(m, n)) for n in range(M2 // g))) for m in range(M1)))
sumE = show(sum(weight(m // 2) * (g * sum(weight((M1 + g * n) // 2) * (dq(m) * Pv(1, 1, M1 + g * n) * energy(qv(m), Pv(1, 0, M1 + g * n), Fv(m, n), Wv(m, n), Sv(m, n))) for n in range(M2 // g))) for m in range(M1)))

# ---- The largest residual, the density's largest relative error, the quadrature's error, and the two bounds. ----
eps = sqrt((4 * real(M1) * M2) ** 2 * (sumR + 24 * (nR / ch(0, 2 * M1) + nR / ch(1, 2 * M2))))
rel = show(eps * (1 + 2 * (2 * (c1 + c2) + supW) ** 3 / lam))
err = show(15 * (nE / ch(0, 2 * M1) + nE / ch(1, 2 * M2)))
lowest = show(z1 * z2 / R - (1 + 3 * rel ** 2) * ((6.4 * lam * (e1 + e2) + sumE + err) / R))
highest = show(z1 * z2 / R - (1 - 3 * rel ** 2) * ((6.4 * lam * (e1 + e2) + sumE - err) / R))
assert rel <= 0.1 and lo < lowest and highest < hi
```

The certificate's arrays, by value or by size: stride = 2; power = 360; degree = [12, 15]; mapc: 2 × 16; half = [1054, 494]; rate = [0.4991800683044876, 1.0667968325805415]; guess: 1548; invlen = [93, 109, 137, 294]; length: 454; auxlen: 454; drop: 2 × 1950; start: 4 × 473; nbytes: 369698; payload: 19917647; size = [1945, 449, 1950, 454, 408, 1677, 4262, 3200, 1399, 7, 369698, 897]; patch: 1950; shape: 4 × 9; pcols = [450, 144, 63, 19]; slack: 2108.

The calls to `show` printed:

```text
[875.0304891459138146312780 +/- 5.03e-19]
[1.328465099251788483177557e+103 +/- 2.28e+82]
[5.374276922641861064693173e+79 +/- 1.23e+59]
[1.038770094527035202730378e-827 +/- 1.76e-840]
[0.1252109213352335909067235 +/- 1.41e-26]
[1.863002998920682036681150e-403 +/- 1.58e-416]
[4.193671550484273364206207e-810 +/- 7.19e-831]
[-0.2147414665979436405470089 +/- 2.41e-26]
[-0.2147414665979436405470089 +/- 2.41e-26]
```

## Proof

Comments that start with `-->` or `/->` are Lean's own output: what is new in the first goal and its hypotheses before the next tactic, apart from very long entries. In them, … is a subterm that hasn't changed since that goal or hypothesis was last shown.

```lean
set_option maxHeartbeats 1000000

section
open MeasureTheory Real Filter Topology Set
open scoped ENNReal ContDiff RealInnerProductSpace
noncomputable section

/-! ## Calculus of value, gradient and Laplacian at a point -/

def pd (k : Fin 3) (f : Space → ℝ) (x : Space) : ℝ := fderiv ℝ f x (EuclideanSpace.single k 1)
def lap (f : Space → ℝ) (x : Space) : ℝ := ∑ k, pd k (pd k f) x

lemma pd_add {f g : Space → ℝ} {x} (k) (hf : DifferentiableAt ℝ f x) (hg : DifferentiableAt ℝ g x) :
    pd k (fun y => f y + g y) x = pd k f x + pd k g x := by
  simp [pd, fderiv_fun_add hf hg]
lemma pd_mul {f g : Space → ℝ} {x} (k) (hf : DifferentiableAt ℝ f x) (hg : DifferentiableAt ℝ g x) :
    pd k (fun y => f y * g y) x = f x * pd k g x + g x * pd k f x := by
  simp [pd, fderiv_fun_mul hf hg]
lemma pd_comp {f : Space → ℝ} {h : ℝ → ℝ} {x d} (k) (hf : DifferentiableAt ℝ f x)
    (hh : HasDerivAt h d (f x)) : pd k (fun y => h (f y)) x = d * pd k f x := by
  have := (hh.comp_hasFDerivAt x hf.hasFDerivAt).fderiv
  --> this : fderiv ℝ (h ∘ f) x = d • fderiv ℝ f x
  simp only [Function.comp_def] at this
  --> this : fderiv ℝ (fun x => h (f x)) x = d • fderiv ℝ f x
  simp [pd, this]
lemma pd_congr {f g : Space → ℝ} {x} (k) (h : f =ᶠ[𝓝 x] g) : pd k f x = pd k g x := by
  simp [pd, h.fderiv_eq]
lemma lap_congr {f g : Space → ℝ} {x} (h : f =ᶠ[𝓝 x] g) : lap f x = lap g x :=
  Finset.sum_congr rfl fun k _ => pd_congr k (h.eventually_nhds.mono fun _ hy => pd_congr k hy)
lemma pd_cd {f : Space → ℝ} {x} (k) (h : ContDiffAt ℝ 2 f x) : ContDiffAt ℝ 1 (pd k f) x :=
  (h.fderiv_right (m := 1) (by norm_num)).clm_apply contDiffAt_const
lemma pd_diff {f : Space → ℝ} {x} (k) (h : ContDiffAt ℝ 2 f x) : DifferentiableAt ℝ (pd k f) x :=
  (pd_cd k h).differentiableAt (by simp)
lemma pd_cont {f : Space → ℝ} (k) (h : ContDiff ℝ ∞ f) : Continuous (pd k f) :=
  (h.continuous_fderiv (by simp)).clm_apply continuous_const
lemma pd_supp {f : Space → ℝ} (k) (h : HasCompactSupport f) : HasCompactSupport (pd k f) :=
  h.fderiv_apply ℝ _
lemma ev_diff {E} [NormedAddCommGroup E] [NormedSpace ℝ E] {f : E → ℝ} {x} (h : ContDiffAt ℝ 2 f x) :
    ∀ᶠ y in 𝓝 x, DifferentiableAt ℝ f y :=
  (h.eventually (by simp)).mono fun _ hy => hy.differentiableAt (by simp)
lemma inner3 (a b : Space) : ⟪a, b⟫ = ∑ k, a k * b k := by
  simp [PiLp.inner_apply, mul_comm]
lemma norm3 (a : Space) : ‖a‖ ^ 2 = ∑ k, a k ^ 2 := by
  rw [← real_inner_self_eq_norm_sq, inner3]; simp [sq]

structure Jet (x : Space) (f : Space → ℝ) (g : Space) (l : ℝ) : Prop where
  cd : ContDiffAt ℝ 2 f x
  gr : ∀ k, pd k f x = g k
  la : lap f x = l

structure J1 (h : ℝ → ℝ) (v a b : ℝ) : Prop where
  cd : ContDiffAt ℝ 2 h v
  d1 : deriv h v = a
  d2 : deriv (deriv h) v = b

namespace Jet
variable {x : Space} {f f' : Space → ℝ} {g g' : Space} {l l' : ℝ}
lemma const (c : ℝ) : Jet x (fun _ => c) 0 0 := by
  have : ∀ k, pd k (fun _ => c) = fun _ => 0 := fun k => by ext; /-> k : Fin 3  ⊢ pd k (fun x => c) x✝ = 0 -/ simp [pd]
  --> this : ∀ (k : Fin 3), (pd k fun x => c) = fun x => 0
  exact ⟨contDiffAt_const, by simp [this], by simp only [lap, this]; /-> ⊢ ∑ x_1, pd x_1 (fun x => 0) x = 0 -/ simp [pd]⟩
lemma df (h : Jet x f g l) : DifferentiableAt ℝ f x := (ev_diff h.cd).self_of_nhds
lemma congr (h : Jet x f g l) (e : f' =ᶠ[𝓝 x] f) (hg : g = g') (hl : l = l') : Jet x f' g' l' :=
  ⟨h.cd.congr_of_eventuallyEq e, fun k => by rw [pd_congr k e, h.gr, hg], by rw [lap_congr e, h.la, hl]⟩
lemma add (h : Jet x f g l) (h' : Jet x f' g' l') : Jet x (fun y => f y + f' y) (g + g') (l + l') := by
  refine ⟨h.cd.add h'.cd, fun k => by simp [pd_add k h.df h'.df, h.gr, h'.gr], ?_⟩
  --> ⊢ lap (fun y => f y + f' y) x = l + l'
  rw [← h.la, ← h'.la, lap, lap, lap, ← Finset.sum_add_distrib]
  --> ⊢ ∑ k, pd k (pd k fun y => f y + f' y) x = ∑ x_1, (pd x_1 (pd x_1 f) x + pd x_1 (pd x_1 f') x)
  refine Finset.sum_congr rfl fun k _ => ?_
  --> k : Fin 3;  x✝ : k ∈ Finset.univ
  --> ⊢ pd k (pd k fun y => f y + f' y) x = pd k (pd k f) x + pd k (pd k f') x
  rw [← pd_add k (pd_diff k h.cd) (pd_diff k h'.cd)]
  --> ⊢ pd k (pd k fun y => f y + f' y) x = pd k (fun y => pd k f y + pd k f' y) x
  apply pd_congr
  --> ⊢ (pd k fun y => f y + f' y) =ᶠ[𝓝 x] fun y => pd k f y + pd k f' y
  filter_upwards [ev_diff h.cd, ev_diff h'.cd] with y a b using pd_add k a b
lemma mul (h : Jet x f g l) (h' : Jet x f' g' l') :
    Jet x (fun y => f y * f' y) (f x • g' + f' x • g) (f x * l' + f' x * l + 2 * ⟪g, g'⟫) := by
  refine ⟨h.cd.mul h'.cd, fun k => by simp [pd_mul k h.df h'.df, h.gr, h'.gr], ?_⟩
  --> ⊢ lap (fun y => f y * f' y) x = f x * l' + f' x * l + 2 * ⟪g, g'⟫
  simp only [← h.la, ← h'.la, lap, inner3, Finset.mul_sum, ← Finset.sum_add_distrib]
  --> ⊢ ∑ k, pd k (pd k fun y => f y * f' y) x = ∑ x_1, (f x * pd x_1 (pd x_1 f') x + f' x * pd x_1 (pd x_1 f) x + 2 * (g.ofLp x_1 * g'.ofLp x_1))
  refine Finset.sum_congr rfl fun k _ => ?_
  --> k : Fin 3;  x✝ : k ∈ Finset.univ
  --> ⊢ pd k (pd k fun y => f y * f' y) x = f x * pd k (pd k f') x + f' x * pd k (pd k f) x + 2 * (g.ofLp k * g'.ofLp k)
  have a := pd_diff k h.cd; have b := pd_diff k h'.cd
  --> a : DifferentiableAt ℝ (pd k f) x;  b : DifferentiableAt ℝ (pd k f') x
  rw [pd_congr k (g := fun y => f y * pd k f' y + f' y * pd k f y), pd_add k (h.df.fun_mul b) (h'.df.fun_mul a),
    pd_mul k h.df b, pd_mul k h'.df a, h.gr, h'.gr]
  --> ⊢ f x * pd k (pd k f') x + g'.ofLp k * g.ofLp k + (f' x * pd k (pd k f) x + g.ofLp k * g'.ofLp k) = …
  · ring
  --> ⊢ (pd k fun y => f y * f' y) =ᶠ[𝓝 x] fun y => f y * pd k f' y + f' y * pd k f y
  filter_upwards [ev_diff h.cd, ev_diff h'.cd] with y a b using pd_mul k a b
lemma comp {p : ℝ → ℝ} {a b} (h : Jet x f g l) (H : J1 p (f x) a b) :
    Jet x (fun y => p (f y)) (a • g) (a * l + b * ⟪g, g⟫) := by
  have d := ev_diff H.cd
  --> d : ∀ᶠ (y : ℝ) in 𝓝 (f x), DifferentiableAt ℝ p y
  refine ⟨H.cd.comp x h.cd, fun k => by simp [pd_comp k h.df d.self_of_nhds.hasDerivAt, h.gr, H.d1], ?_⟩
  --> ⊢ lap (fun y => p (f y)) x = a * l + b * ⟪g, g⟫
  simp only [← h.la, lap, inner3, Finset.mul_sum, ← Finset.sum_add_distrib]
  --> ⊢ ∑ k, pd k (pd k fun y => p (f y)) x = ∑ x_1, (a * pd x_1 (pd x_1 f) x + b * (g.ofLp x_1 * g.ofLp x_1))
  refine Finset.sum_congr rfl fun k _ => ?_
  --> k : Fin 3;  x✝ : k ∈ Finset.univ
  --> ⊢ pd k (pd k fun y => p (f y)) x = a * pd k (pd k f) x + b * (g.ofLp k * g.ofLp k)
  have e : DifferentiableAt ℝ (deriv p) (f x) :=
    ((H.cd.fderiv_right (m := 1) (by norm_num)).clm_apply contDiffAt_const).differentiableAt (by simp)
  rw [pd_congr k (g := fun y => deriv p (f y) * pd k f y),
    pd_mul k (f := fun y => deriv p (f y)) (e.comp x h.df) (pd_diff k h.cd),
    pd_comp k h.df e.hasDerivAt, h.gr, H.d1, H.d2]
  --> ⊢ a * pd k (pd k f) x + g.ofLp k * (b * g.ofLp k) = a * pd k (pd k f) x + b * (g.ofLp k * g.ofLp k)
  · ring
  --> ⊢ (pd k fun y => p (f y)) =ᶠ[𝓝 x] fun y => deriv p (f y) * pd k f y
  filter_upwards [ev_diff h.cd, h.df.continuousAt.eventually d] with y a b using pd_comp k a b.hasDerivAt
end Jet

lemma pd_coord (k j : Fin 3) (c : ℝ) (x : Space) :
    pd k (fun y => y j - c) x = if j = k then 1 else 0 := by
  have := ((EuclideanSpace.proj (𝕜 := ℝ) j).hasFDerivAt (x := x)).sub_const c
  --> this : HasFDerivAt (fun x => (EuclideanSpace.proj j) x - c) (EuclideanSpace.proj j) x
  rw [pd]; erw [this.fderiv]; /-> ⊢ (EuclideanSpace.proj j) (EuclideanSpace.single k 1) = if j = k then 1 else 0 -/ simp

lemma jet_sq (c x : Space) : Jet x (fun y => ‖y - c‖ ^ 2) ((2:ℝ) • (x - c)) 6 := by
  have h (j : Fin 3) : Jet x (fun y => y j - c j) (EuclideanSpace.single j 1) 0 := by
    refine ⟨by fun_prop, fun k => by simp [pd_coord, eq_comm], ?_⟩
    --> ⊢ lap (fun y => y.ofLp j - c.ofLp j) x = 0
    simp only [lap, funext (pd_coord _ _ _)]; /-> ⊢ ∑ x_1, pd x_1 (fun x => if j = x_1 then 1 else 0) x = 0 -/ simp [pd]
  refine ((((h 0).mul (h 0)).add ((h 1).mul (h 1))).add ((h 2).mul (h 2))).congr (.of_forall fun y => ?_) ?_ ?_
  --> y : Space
  --> ⊢ (fun y => ‖y - c‖ ^ 2) y = (fun y => (y.ofLp 0 - c.ofLp 0) * (y.ofLp 0 - c.ofLp 0) + (y.ofLp 1 - c.ofLp 1) * (y.ofLp 1 - c.ofLp 1) + (y.ofLp 2 - c.ofLp 2) * (y.ofLp 2 - c.ofLp 2)) y
  · simp only [norm3]; /-> ⊢ ∑ x, (y - c).ofLp x ^ 2 = … -/ simp [Fin.sum_univ_three, sq]
  --> ⊢ (x.ofLp 0 - c.ofLp 0) • EuclideanSpace.single 0 1 + (x.ofLp 0 - c.ofLp 0) • EuclideanSpace.single 0 1 + ((x.ofLp 1 - c.ofLp 1) • EuclideanSpace.single 1 1 + (x.ofLp 1 - c.ofLp 1) • EuclideanSpace.single 1 1) + ((x.ofLp 2 - c.ofLp 2) • EuclideanSpace.single 2 1 + (x.ofLp 2 - c.ofLp 2) • EuclideanSpace.single 2 1) = 2 • (x - c)
  · ext k; /-> k : Fin 3  ⊢ (… + …).ofLp k = (2 • (x - c)).ofLp k -/ fin_cases k <;> simp <;> ring
  --> ⊢ (x.ofLp 0 - c.ofLp 0) * 0 + (x.ofLp 0 - c.ofLp 0) * 0 + 2 * ⟪EuclideanSpace.single 0 1, EuclideanSpace.single 0 1⟫ + ((x.ofLp 1 - c.ofLp 1) * 0 + (x.ofLp 1 - c.ofLp 1) * 0 + 2 * ⟪EuclideanSpace.single 1 1, EuclideanSpace.single 1 1⟫) + ((x.ofLp 2 - c.ofLp 2) * 0 + (x.ofLp 2 - c.ofLp 2) * 0 + 2 * ⟪EuclideanSpace.single 2 1, EuclideanSpace.single 2 1⟫) = 6
  · norm_num

lemma J1.rpow {v : ℝ} (p : ℝ) (h : 0 < v) :
    J1 (fun x => x ^ p) v (p * v ^ p / v) (p * (p - 1) * v ^ p / v ^ 2) := by
  refine ⟨contDiffAt_rpow_const_of_ne h.ne', ?_, ?_⟩
  --> ⊢ deriv (fun x => x ^ p) v = p * v ^ p / v
  · rw [Real.deriv_rpow_const, rpow_sub_one h.ne']; /-> ⊢ p * (v ^ p / v) = p * v ^ p / v -/ ring
  --> ⊢ deriv (deriv fun x => x ^ p) v = p * (p - 1) * v ^ p / v ^ 2
  · rw [Real.deriv_rpow_const', deriv_const_mul_field, Real.deriv_rpow_const, rpow_sub_one h.ne', rpow_sub_one h.ne']; /-> ⊢ p * ((p - 1) * (v ^ p / v / v)) = p * (p - 1) * v ^ p / v ^ 2 -/ ring

lemma jet_rpow (c x : Space) (a p : ℝ) (h : 0 < ‖x - c‖ ^ 2 + a) :
    Jet x (fun y => (‖y - c‖ ^ 2 + a) ^ p) ((2 * p * (‖x - c‖ ^ 2 + a) ^ p / (‖x - c‖ ^ 2 + a)) • (x - c))
      ((‖x - c‖ ^ 2 + a) ^ p * p * ((4 * p + 2) * ‖x - c‖ ^ 2 + 6 * a) / (‖x - c‖ ^ 2 + a) ^ 2) := by
  refine (((jet_sq c x).add (Jet.const a)).comp (J1.rpow p h)).congr .rfl (by module) ?_
  --> ⊢ p * (‖x - c‖ ^ 2 + a) ^ p / (‖x - c‖ ^ 2 + a) * (6 + 0) + p * (p - 1) * (‖x - c‖ ^ 2 + a) ^ p / (‖x - c‖ ^ 2 + a) ^ 2 * ⟪2 • (x - c) + 0, 2 • (x - c) + 0⟫ = … / (‖x - c‖ ^ 2 + a) ^ 2
  simp only [add_zero, real_inner_smul_left, real_inner_smul_right]
  --> ⊢ … * 6 + … * (2 * (2 * ⟪x - c, x - c⟫)) = …
  rw [real_inner_self_eq_norm_sq]
  --> ⊢ … + … * (2 * (2 * ‖x - c‖ ^ 2)) = …
  field_simp; /-> ⊢ p * ((‖x - c‖ ^ 2 + a) * 6 + ‖x - c‖ ^ 2 * (p - 1) * 2 ^ 2) = p * (‖x - c‖ ^ 2 * (p * 4 + 2) + a * 6) -/ ring

lemma integral_pd {f : Space → ℝ} (k) (h : ContDiff ℝ 1 f) (c : HasCompactSupport f) :
    Integrable (pd k f) ∧ ∫ x, pd k f x = 0 := by
  have i : Integrable (pd k f) :=
    ((h.continuous_fderiv (by simp)).clm_apply continuous_const).integrable_of_hasCompactSupport (pd_supp k c)
  refine ⟨i, ?_⟩
  --> ⊢ ∫ (x : Space), pd k f x = 0
  simpa [pd] using integral_mul_fderiv_eq_neg_fderiv_mul_of_integrable (μ := volume) (f := fun _ : Space => (1:ℝ)) (g := f)
    (v := EuclideanSpace.single k 1) (by simp) (by simp only [one_mul]; /-> ⊢ Integrable (fun x => (fderiv ℝ f x) (EuclideanSpace.single k 1)) volume -/ exact i)
    (by simpa using h.continuous.integrable_of_hasCompactSupport c) (by simp)
    (fun x _ => h.differentiable (by simp) x)

/-! ## The softened Coulomb kernel and its source -/

lemma radial (f : ℝ → ℝ) : ∫ x : Space, f ‖x‖ = 4 * π * ∫ r in Ioi 0, r ^ 2 * f r := by
  rw [integral_fun_norm_addHaar]
  simp [Measure.real, ENNReal.toReal_ofReal (show 0 ≤ π * 4 / 3 by positivity)]; ring

lemma radial_ball (f : ℝ → ℝ) {R : ℝ} (h : 0 ≤ R) :
    ∫ x : Space in Metric.closedBall 0 R, f ‖x‖ = 4 * π * ∫ r in 0..R, r ^ 2 * f r := by
  rw [intervalIntegral.integral_of_le h, ← Ioi_inter_Iic, ← setIntegral_indicator measurableSet_Iic,
    ← integral_indicator measurableSet_closedBall]
  simpa [indicator] using radial ((Iic R).indicator f)

def wa (a : ℝ) (x : Space) : ℝ := 1 / √(‖x‖ ^ 2 + a ^ 2)
def ka (a : ℝ) (x : Space) : ℝ := 3 * a ^ 2 / (4 * π) * wa a x ^ 5
lemma wa_nn (a x) : 0 ≤ wa a x := by unfold wa; /-> ⊢ 0 ≤ 1 / √(‖x‖ ^ 2 + a ^ 2) -/ positivity
lemma ka_nn (a x) : 0 ≤ ka a x := by unfold ka wa; /-> ⊢ 0 ≤ 3 * a ^ 2 / (4 * π) * (1 / √(‖x‖ ^ 2 + a ^ 2)) ^ 5 -/ positivity
@[fun_prop] lemma wa_meas (a) : Measurable (wa a) := by unfold wa; /-> ⊢ Measurable fun x => 1 / √(‖x‖ ^ 2 + a ^ 2) -/ fun_prop
@[fun_prop] lemma ka_meas (a) : Measurable (ka a) := by unfold ka; /-> ⊢ Measurable fun x => 3 * a ^ 2 / (4 * π) * wa a x ^ 5 -/ fun_prop
lemma wa_zero (x) : wa 0 x = 1 / ‖x‖ := by simp [wa]
lemma wa_symm (a x y) : wa a (x - y) = wa a (y - x) := by simp [wa, norm_sub_rev]
lemma ka_symm (a x y) : ka a (x - y) = ka a (y - x) := by simp [ka, wa_symm a x]
lemma wa_le {a} (h : 0 < a) (x) : wa a x ≤ 1 / a :=
  one_div_le_one_div_of_le h (le_sqrt_of_sq_le (by nlinarith [sq_nonneg ‖x‖]))
lemma wa_le' (a) {x} (h : x ≠ 0) : wa a x ≤ 1 / ‖x‖ :=
  one_div_le_one_div_of_le (by positivity) (le_sqrt_of_sq_le (by nlinarith [sq_nonneg a]))
lemma wa_rpow (a x) : wa a x = (‖x‖ ^ 2 + a ^ 2) ^ (-(1 / 2) : ℝ) := by
  rw [wa, rpow_neg (by positivity), sqrt_eq_rpow, one_div]
lemma wa_scale {a} (h : 0 < a) (x) : wa a (a • x) = wa 1 x / a := by
  rw [wa, wa, norm_smul, norm_of_nonneg h.le, show (a * ‖x‖) ^ 2 + a ^ 2 = a ^ 2 * (‖x‖ ^ 2 + 1 ^ 2) by ring,
    sqrt_mul (by positivity), sqrt_sq h.le]; /-> ⊢ 1 / (a * √(‖x‖ ^ 2 + 1 ^ 2)) = 1 / √(‖x‖ ^ 2 + 1 ^ 2) / a -/ ring

lemma ka_scale {a} (h : 0 < a) (u : Space → ℝ) (y) :
    ∫ x, u x * ka a (x - y) = ∫ x, u (a • x + y) * ka 1 x := by
  rw [← integral_add_right_eq_self _ y]
  --> ⊢ ∫ (x : Space), u (x + y) * ka a (x + y - y) ∂volume = ∫ (x : Space), u (a • x + y) * ka 1 x
  have := Measure.integral_comp_smul_of_nonneg volume (fun x => u (x + y) * ka a x) a (hR := h.le)
  --> this : ∫ (x : Space), u (a • x + y) * ka a (a • x) = (a ^ Module.finrank ℝ Space)⁻¹ • ∫ (x : Space), u (x + y) * ka a x
  simp only [finrank_euclideanSpace, Fintype.card_fin, smul_eq_mul] at this
  --> this : ∫ (x : Space), u (a • x + y) * ka a (a • x) = (a ^ 3)⁻¹ * ∫ (x : Space), u (x + y) * ka a x
  rw [eq_inv_mul_iff_mul_eq₀ (by positivity), ← integral_const_mul] at this
  --> this : ∫ (a_1 : Space), a ^ 3 * (u (a • a_1 + y) * ka a (a • a_1)) = ∫ (x : Space), u (x + y) * ka a x
  simp only [add_sub_cancel_right, ← this]
  --> ⊢ ∫ (a_1 : Space), a ^ 3 * (u (a • a_1 + y) * ka a (a • a_1)) = ∫ (x : Space), u (a • x + y) * ka 1 x
  congr 1; ext x; simp only [ka, wa_scale h]; /-> x : Space  ⊢ a ^ 3 * (u (a • x + y) * (3 * a ^ 2 / (4 * π) * (wa 1 x / a) ^ 5)) = u (a • x + y) * (3 * 1 ^ 2 / (4 * π) * wa 1 x ^ 5) -/ field_simp

lemma tend_inv_sqrt : Tendsto (fun r : ℝ => 1 / √(r ^ 2 + 1)) atTop (𝓝 0) :=
  tendsto_const_nhds.div_atTop (tendsto_sqrt_atTop.comp
    (tendsto_atTop_add_const_right _ _ (tendsto_pow_atTop (by simp))))
lemma tend_div_sqrt (c : ℝ) : Tendsto (fun r : ℝ => r / √(r ^ 2 + c)) atTop (𝓝 1) := by
  have : ContinuousAt (fun s : ℝ => 1 / √(1 + c * s ^ 2)) 0 := by fun_prop (disch := simp)
  have := this.tendsto.comp tendsto_inv_atTop_zero
  --> this : Tendsto ((fun s => 1 / √(1 + c * s ^ 2)) ∘ fun r => r⁻¹) atTop (𝓝 (1 / √(1 + c * 0 ^ 2)))
  rw [show 1 / √(1 + c * (0:ℝ) ^ 2) = 1 by simp] at this
  --> this : Tendsto ((fun s => 1 / √(1 + c * s ^ 2)) ∘ fun r => r⁻¹) atTop (𝓝 1)
  refine this.congr' ((eventually_gt_atTop 0).mono fun r hr => ?_)
  --> r : ℝ;  hr : 0 < r
  --> ⊢ ((fun s => 1 / √(1 + c * s ^ 2)) ∘ fun r => r⁻¹) r = (fun r => r / √(r ^ 2 + c)) r
  simp only [Function.comp]
  --> ⊢ 1 / √(1 + c * r⁻¹ ^ 2) = r / √(r ^ 2 + c)
  rw [show r ^ 2 + c = r ^ 2 * (1 + c * r⁻¹ ^ 2) by field_simp, sqrt_mul (by positivity), sqrt_sq hr.le,
    ← div_div, div_self hr.ne']
lemma der_sqrt (r : ℝ) : HasDerivAt (fun r : ℝ => √(r ^ 2 + 1)) (r / √(r ^ 2 + 1)) r :=
  (((hasDerivAt_pow 2 r).add_const 1).sqrt (by positivity)).congr_deriv (by simp; /-> ⊢ 2 * r / (2 * √(r ^ 2 + 1)) = r / √(r ^ 2 + 1) -/ ring)

lemma ka_one : ∫ x, ka 1 x = 1 := by
  have := integral_Ioi_of_hasDerivAt_of_nonneg' (a := 0) (g' := fun r => 4 * π * (r ^ 2 * (3 / (4 * π) * (1 / √(r ^ 2 + 1)) ^ 5)))
    (fun r _ => (((hasDerivAt_id' r).fun_div (der_sqrt r) (by positivity)).fun_pow 3).congr_deriv (by
      --> r : ℝ;  x✝ : r ∈ Ici 0
      --> ⊢ ↑3 * (r / √(r ^ 2 + 1)) ^ (3 - 1) * ((1 * √(r ^ 2 + 1) - r * (r / √(r ^ 2 + 1))) / √(r ^ 2 + 1) ^ 2) = 4 * π * (r ^ 2 * (3 / (4 * π) * (1 / √(r ^ 2 + 1)) ^ 5))
      have : 0 < √(r ^ 2 + 1) := by positivity
      norm_num; field_simp; rw [sq_sqrt (by positivity)]; ring)) (fun r _ => by positivity) ((tend_div_sqrt 1).pow 3)
  --> this : ∫ (x : ℝ) in Ioi 0, 4 * π * (x ^ 2 * (3 / (4 * π) * (1 / √(x ^ 2 + 1)) ^ 5)) = 1 ^ 3 - (0 / √(0 ^ 2 + 1)) ^ 3
  rw [integral_const_mul, ← radial] at this
  --> this : ∫ (x : Space), 3 / (4 * π) * (1 / √(‖x‖ ^ 2 + 1)) ^ 5 = 1 ^ 3 - (0 / √(0 ^ 2 + 1)) ^ 3
  simpa [ka, wa] using this

lemma ka_inv : ∫ x, 1 / ‖x‖ * ka 1 x = 1 := by
  have := integral_Ioi_of_hasDerivAt_of_nonneg' (a := 0) (g' := fun r => 4 * π * (r ^ 2 * (1 / r * (3 / (4 * π) * (1 / √(r ^ 2 + 1)) ^ 5))))
    (fun r _ => (((hasDerivAt_const r (1:ℝ)).fun_div (der_sqrt r) (by positivity)).fun_pow 3).fun_neg.congr_deriv (by
      --> r : ℝ;  x✝ : r ∈ Ici 0
      --> ⊢ -(↑3 * (1 / √(r ^ 2 + 1)) ^ (3 - 1) * ((0 * √(r ^ 2 + 1) - 1 * (r / √(r ^ 2 + 1))) / √(r ^ 2 + 1) ^ 2)) = 4 * π * (r ^ 2 * (1 / r * (3 / (4 * π) * (1 / √(r ^ 2 + 1)) ^ 5)))
      have : 0 < √(r ^ 2 + 1) := by positivity
      norm_num; field_simp)) (fun r (hr : 0 < r) => by positivity) (tend_inv_sqrt.pow 3).neg
  --> this : ∫ (x : ℝ) in Ioi 0, 4 * π * (x ^ 2 * (1 / x * (3 / (4 * π) * (1 / √(x ^ 2 + 1)) ^ 5))) = -0 ^ 3 - -(1 / √(0 ^ 2 + 1)) ^ 3
  rw [integral_const_mul, ← radial] at this
  --> this : ∫ (x : Space), 1 / ‖x‖ * (3 / (4 * π) * (1 / √(‖x‖ ^ 2 + 1)) ^ 5) = -0 ^ 3 - -(1 / √(0 ^ 2 + 1)) ^ 3
  simpa [ka, wa] using this

lemma ka_integral {a} (h : 0 < a) (y) : ∫ x, ka a (x - y) = 1 := by
  simpa [ka_one] using ka_scale h (fun _ => 1) y
lemma ka_int {a} (h : 0 < a) (y) : Integrable fun x => ka a (x - y) :=
  integrable_of_integral_eq_one (ka_integral h y)
lemma ka_lint {a} (h : 0 < a) (y) : ∫⁻ x, .ofReal (ka a (x - y)) = 1 := by
  rw [← ofReal_integral_eq_lintegral_ofReal (ka_int h y) (.of_forall fun _ => ka_nn _ _), ka_integral h]; /-> ⊢ ENNReal.ofReal 1 = 1 -/ simp

lemma ka_approx {u : Space → ℝ} (hu : Continuous u) {B} (hB : ∀ x, |u x| ≤ B) (y) :
    Tendsto (fun a => ∫ x, u x * ka a (x - y)) (𝓝[>] 0) (𝓝 (u y)) := by
  have : Continuous fun a : ℝ => ∫ x, u (a • x + y) * ka 1 x := by
    refine continuous_of_dominated (bound := fun x => B * ka 1 x) (fun a => Measurable.aestronglyMeasurable (by fun_prop))
      (fun a => .of_forall fun x => ?_) ((integrable_of_integral_eq_one ka_one).const_mul B) (.of_forall fun x => by fun_prop)
    --> a : ℝ;  x : Space  ⊢ ‖u (a • x + y) * ka 1 x‖ ≤ B * ka 1 x
    rw [norm_mul, norm_of_nonneg (ka_nn _ _)]; /-> ⊢ ‖u (a • x + y)‖ * ka 1 x ≤ B * ka 1 x -/ exact mul_le_mul_of_nonneg_right (hB _) (ka_nn _ _)
  have := (this.tendsto 0).mono_left (nhdsWithin_le_nhds (s := Ioi 0))
  --> this : Tendsto (fun a => ∫ (x : Space), u (a • x + y) * ka 1 x) (𝓝[>] 0) (𝓝 (∫ (x : Space), u (0 • x + y) * ka 1 x))
  simp only [zero_smul, zero_add, integral_const_mul, ka_one, mul_one] at this
  --> this : Tendsto (fun a => ∫ (x : Space), u (a • x + y) * ka 1 x) (𝓝[>] 0) (𝓝 (u y))
  exact this.congr' (eventually_nhdsWithin_of_forall fun a h => (ka_scale h u y).symm)

/-! ## The kernel is a superposition of squares -/

def GK (z : ℝ × Space) (x : Space) : ℝ := exp (-2 * z.1 ^ 2 * ‖x - z.2‖ ^ 2)
def GW (a : ℝ) (z : ℝ × Space) : ℝ := exp (-a ^ 2 * z.1 ^ 2) / √π / (π / (4 * z.1 ^ 2)) ^ (3 / 2 : ℝ)
def GM (a : ℝ) : Measure (ℝ × Space) := volume.withDensity fun z => .ofReal (GW a z)
instance (a) : SFinite (GM a) := by unfold GM; /-> ⊢ SFinite (volume.withDensity fun z => ENNReal.ofReal (GW a z)) -/ infer_instance
lemma GK_nn (z x) : 0 ≤ GK z x := (exp_pos _).le
@[fun_prop] lemma GK_cont : Continuous fun p : (ℝ × Space) × Space => GK p.1 p.2 := by unfold GK; /-> ⊢ Continuous fun p => rexp (-2 * p.1.1 ^ 2 * ‖p.2 - p.1.2‖ ^ 2) -/ fun_prop

lemma wa_rep (a : ℝ) (x y : Space) (h : 0 < ‖x - y‖ ^ 2 + a ^ 2) :
    .ofReal (wa a (x - y)) = ∫⁻ z, .ofReal (GK z x) * .ofReal (GK z y) ∂GM a := by
  have li {X} [MeasureSpace X] {f : X → ℝ} {c} (h0 : ∀ x, 0 ≤ f x) (h : ∫ x, f x = c) (hc : 0 < c) :
      ∫⁻ x, .ofReal (f x) = .ofReal c := by
    rw [← ofReal_integral_eq_lintegral_ofReal (.of_integral_ne_zero (h ▸ hc.ne')) (.of_forall h0), h]
  rw [GM, lintegral_withDensity_eq_lintegral_mul _ (by unfold GW; fun_prop) (by unfold GK; fun_prop), Measure.volume_eq_prod,
    lintegral_prod _ (by unfold GW GK; /-> ⊢ AEMeasurable ((fun z => ENNReal.ofReal (rexp (-a ^ 2 * z.1 ^ 2) / √π / (π / (4 * z.1 ^ 2)) ^ (3 / 2))) * fun z => ENNReal.ofReal (rexp (-2 * z.1 ^ 2 * ‖x - z.2‖ ^ 2)) * ENNReal.ofReal (rexp (-2 * z.1 ^ 2 * ‖y - z.2‖ ^ 2))) (volume.prod volume) -/ fun_prop),
    ← li (f := fun t : ℝ => exp (-(‖x - y‖ ^ 2 + a ^ 2) * t ^ 2) / √π) (fun _ => by positivity) ?_ (by unfold wa; /-> li : ∀ {X : Type} [inst : MeasureSpace X] {f : X → ℝ} {c : ℝ}, …  ⊢ 0 < 1 / √(‖x - y‖ ^ 2 + a ^ 2) -/ positivity)]
  --> li : ∀ {X : Type} [inst : MeasureSpace X] {f : X → ℝ} {c : ℝ}, …
  --> ⊢ ∫⁻ (x_1 : ℝ), ENNReal.ofReal (rexp (-(‖x - y‖ ^ 2 + a ^ 2) * x_1 ^ 2) / √π) = ∫⁻ (x_1 : ℝ) (y_1 : Space), ((fun z => ENNReal.ofReal (GW a z)) * fun z => …) (x_1, y_1)
  · refine lintegral_congr_ae ((Measure.ae_ne volume 0).mono fun t ht => ?_)
    --> t : ℝ;  ht : t ≠ 0  ⊢ (fun x_1 => …) t = (fun x_1 => ∫⁻ (y_1 : Space), …) t
    simp only [Pi.mul_apply, ← ENNReal.ofReal_mul (GK_nn _ _), ← ENNReal.ofReal_mul' (mul_nonneg (GK_nn _ _) (GK_nn _ _))]
    --> ⊢ ENNReal.ofReal (rexp (-(‖x - y‖ ^ 2 + a ^ 2) * t ^ 2) / √π) = ∫⁻ (y_1 : Space), ENNReal.ofReal (GW a (t, y_1) * (GK (t, y_1) x * GK (t, y_1) y))
    refine (li (fun _ => by unfold GW GK; positivity) ?_ (by positivity)).symm
    --> ⊢ ∫ (x_1 : Space), GW a (t, x_1) * (GK (t, x_1) x * GK (t, x_1) y) = rexp (-(‖x - y‖ ^ 2 + a ^ 2) * t ^ 2) / √π
    have e (z : Space) : GK (t, z) x * GK (t, z) y = exp (-‖x - y‖ ^ 2 * t ^ 2) * exp (-(4 * t ^ 2) * ‖z - (1 / 2 : ℝ) • (x + y)‖ ^ 2) := by
      simp only [GK, ← exp_add, norm3, Fin.sum_univ_three]; simp; ring
    simp only [e, GW, integral_const_mul]
    --> ⊢ rexp (-a ^ 2 * t ^ 2) / √π / (π / (4 * t ^ 2)) ^ (3 / 2) * (rexp (-‖x - y‖ ^ 2 * t ^ 2) * ∫ (a : Space), rexp (-(4 * t ^ 2) * ‖a - (1 / 2) • (x + y)‖ ^ 2)) = …
    rw [integral_sub_right_eq_self (fun z : Space => exp (-(4 * t ^ 2) * ‖z‖ ^ 2)),
      GaussianFourier.integral_rexp_neg_mul_sq_norm (by positivity), neg_add, add_mul, exp_add]
    --> ⊢ … * (rexp (-‖x - y‖ ^ 2 * t ^ 2) * (π / (4 * t ^ 2)) ^ (↑(Module.finrank ℝ Space) / 2)) = rexp (-‖x - y‖ ^ 2 * t ^ 2) * rexp (-a ^ 2 * t ^ 2) / √π
    have : 0 < (π / (4 * t ^ 2)) ^ (3 / 2 : ℝ) := by positivity
    simp; /-> ⊢ rexp (-(a ^ 2 * t ^ 2)) / √π / (π / (4 * t ^ 2)) ^ (3 / 2) * (rexp (-(‖x - y‖ ^ 2 * t ^ 2)) * (π / (4 * t ^ 2)) ^ (3 / 2)) = rexp (-(‖x - y‖ ^ 2 * t ^ 2)) * rexp (-(a ^ 2 * t ^ 2)) / √π -/ field_simp
  --> li : ∀ {X : Type} [inst : MeasureSpace X] {f : X → ℝ} {c : ℝ}, …
  --> ⊢ ∫ (x_1 : ℝ), rexp (-(‖x - y‖ ^ 2 + a ^ 2) * x_1 ^ 2) / √π = wa a (x - y)
  · rw [integral_div, integral_gaussian, sqrt_div pi_pos.le, wa]; /-> ⊢ √π / √(‖x - y‖ ^ 2 + a ^ 2) / √π = 1 / √(‖x - y‖ ^ 2 + a ^ 2) -/ field_simp

lemma energy_rep (a : ℝ) (μ ν : Measure Space) [SFinite μ] [SFinite ν] (h : ∀ x, ∀ᵐ y ∂ν, 0 < ‖x - y‖ ^ 2 + a ^ 2) :
    ∫⁻ x, ∫⁻ y, .ofReal (wa a (x - y)) ∂ν ∂μ = ∫⁻ z, (∫⁻ x, .ofReal (GK z x) ∂μ) * ∫⁻ x, .ofReal (GK z x) ∂ν ∂GM a := by
  have this (x) : ∫⁻ y, .ofReal (wa a (x - y)) ∂ν = ∫⁻ z, .ofReal (GK z x) * ∫⁻ x, .ofReal (GK z x) ∂ν ∂GM a := by
    rw [lintegral_congr_ae ((h x).mono fun y => wa_rep a x y), lintegral_lintegral_swap (by unfold GK; /-> ⊢ AEMeasurable (Function.uncurry fun a z => ENNReal.ofReal (rexp (-2 * z.1 ^ 2 * ‖x - z.2‖ ^ 2)) * ENNReal.ofReal (rexp (-2 * z.1 ^ 2 * ‖a - z.2‖ ^ 2))) (ν.prod (GM a)) -/ fun_prop)]
    --> ⊢ ∫⁻ (y : ℝ × Space), ∫⁻ (x_1 : Space), ENNReal.ofReal (GK y x) * ENNReal.ofReal (GK y x_1) ∂ν ∂GM a = …
    simp [lintegral_const_mul']
  simp only [this]
  --> ⊢ ∫⁻ (x : Space), ∫⁻ (z : ℝ × Space), ENNReal.ofReal (GK z x) * … ∂GM a ∂μ = ∫⁻ (z : ℝ × Space), (∫⁻ (x : Space), ENNReal.ofReal (GK z x) ∂μ) * ∫⁻ (x : Space), ENNReal.ofReal (GK z x) ∂ν ∂GM a
  rw [lintegral_lintegral_swap (by unfold GK; /-> ⊢ AEMeasurable (Function.uncurry fun x z => ENNReal.ofReal (rexp (-2 * z.1 ^ 2 * ‖x - z.2‖ ^ 2)) * ∫⁻ (x : Space), ENNReal.ofReal (rexp (-2 * z.1 ^ 2 * ‖x - z.2‖ ^ 2)) ∂ν) (μ.prod (GM a)) -/ fun_prop)]
  --> ⊢ ∫⁻ (y : ℝ × Space), ∫⁻ (x : Space), ENNReal.ofReal (GK y x) * ∫⁻ (x : Space), ENNReal.ofReal (GK y x) ∂ν ∂μ ∂GM a = …
  exact lintegral_congr fun z => lintegral_mul_const _ (by unfold GK; /-> z : ℝ × Space  ⊢ Measurable fun x => ENNReal.ofReal (rexp (-2 * z.1 ^ 2 * ‖x - z.2‖ ^ 2)) -/ fun_prop)

lemma inv_pow_loc (n : ℕ) (hn : n < 3) (R : ℝ) : IntegrableOn (fun x : Space => 1 / ‖x‖ ^ n) (Metric.ball 0 R) :=
  integrableOn_ball_of_norm_le_rpow (C := 1) (α := n) (by simp) (by simpa using hn)
    (.of_forall fun x => by simp [rpow_neg]) (Measurable.aestronglyMeasurable (by fun_prop))
end
end

section
open MeasureTheory Real Filter Topology Set
open scoped ENNReal ContDiff RealInnerProductSpace
noncomputable section

/-! ## One-particle inequalities -/

def tau (f : Space → ℝ) (x : Space) : ℝ := ∑ k, pd k f x ^ 2 / 2
lemma tau_nn (f x) : 0 ≤ tau f x := by unfold tau; positivity

structure Test {E} [NormedAddCommGroup E] [NormedSpace ℝ E] (f : E → ℝ) : Prop where
  cd : ContDiff ℝ ∞ f
  cs : HasCompactSupport f

namespace Test
variable {E : Type} [NormedAddCommGroup E] [NormedSpace ℝ E] {f g : E → ℝ}
lemma ct (h : Test f) : Continuous f := h.cd.continuous
lemma df (h : Test f) (x) : DifferentiableAt ℝ f x := h.cd.differentiable (by simp) x
lemma der (h : Test f) (v) : Test fun x => fderiv ℝ f x v :=
  ⟨(h.cd.fderiv_right (by simp)).clm_apply contDiff_const, h.cs.fderiv_apply ℝ v⟩
lemma mul (h : Test f) (hg : ContDiff ℝ ∞ g) : Test fun x => g x * f x := ⟨hg.mul h.cd, h.cs.mul_left⟩
variable [MeasurableSpace E] [OpensMeasurableSpace E] {μ : Measure E} [IsFiniteMeasureOnCompacts μ]
lemma int (h : Test f) (hg : Continuous g) : Integrable (fun x => g x * f x) μ :=
  (hg.mul h.ct).integrable_of_hasCompactSupport h.cs.mul_left
lemma int2 (h : Test f) (hg : Continuous g) : Integrable (fun x => g x * f x ^ 2) μ := by
  simpa [sq, mul_assoc] using h.int (μ := μ) (hg.mul h.ct)
lemma sq (h : Test f) : Integrable (fun x => f x ^ 2) μ := by
  simpa [_root_.sq] using h.int (μ := μ) h.ct
end Test
lemma Test.pd {f} (h : Test f) (k) : Test (pd k f) := h.der _
lemma Test.tau {f} (h : Test f) : Integrable (tau f) :=
  integrable_finset_sum _ fun k _ => (h.pd k).sq.div_const 2

lemma lint_eq {X} [MeasurableSpace X] {μ : Measure X} {f : X → ℝ} (h : Integrable f μ) (h0 : ∀ x, 0 ≤ f x) :
    ∫⁻ x, .ofReal (f x) ∂μ = .ofReal (∫ x, f x ∂μ) := (ofReal_integral_eq_lintegral_ofReal h (.of_forall h0)).symm

lemma hardy {f : Space → ℝ} (h : Test f) (c : Space) {r : ℝ} (hr : 0 < r) :
    ∫⁻ x, .ofReal (1 / (8 * (‖x - c‖ ^ 2 + r ^ 2))) * .ofReal (f x ^ 2) ≤ ∫⁻ x, .ofReal (tau f x) := by
  have cd : ContDiff ℝ ∞ fun x : Space => (‖x - c‖ ^ 2 + r ^ 2) ^ (-1 : ℝ) :=
    (((contDiff_id.sub contDiff_const).norm_sq ℝ).add contDiff_const).rpow_const_of_ne fun x => by positivity
  have i := h.int2 (μ := volume) (g := fun x => 1 / (8 * (‖x - c‖ ^ 2 + r ^ 2))) (by fun_prop (disch := intros; /-> ⊢ 8 * (‖x✝ - c‖ ^ 2 + r ^ 2) ≠ 0 -/ positivity))
  --> i : Integrable (fun x => 1 / (8 * (‖x - c‖ ^ 2 + r ^ 2)) * f x ^ 2) volume
  simp only [← ENNReal.ofReal_mul' (sq_nonneg _)]
  --> ⊢ ∫⁻ (x : Space), ENNReal.ofReal (1 / (8 * (‖x - c‖ ^ 2 + r ^ 2)) * f x ^ 2) ≤ …
  rw [lint_eq i fun x => by positivity, lint_eq h.tau (tau_nn f)]
  --> ⊢ ENNReal.ofReal (∫ (x : Space), 1 / (8 * (‖x - c‖ ^ 2 + r ^ 2)) * f x ^ 2) ≤ ENNReal.ofReal (∫ (x : Space), tau f x)
  apply ENNReal.ofReal_le_ofReal
  --> ⊢ ∫ (x : Space), 1 / (8 * (‖x - c‖ ^ 2 + r ^ 2)) * f x ^ 2 ≤ ∫ (x : Space), tau f x
  have T (k) : Test fun x : Space => (x k - c k) * ((‖x - c‖ ^ 2 + r ^ 2) ^ (-1 : ℝ) * (f x * f x)) := ((h.mul h.cd).mul cd).mul (by fun_prop)
  have Z (k) := integral_pd k ((T k).cd.of_le (by simp)) (T k).cs
  --> Z : ∀ (k : Fin 3), Integrable (pd k fun x => (x.ofLp k - c.ofLp k) * ((‖x - c‖ ^ 2 + r ^ 2) ^ (-1) * (f x * f x))) volume ∧ ∫ (x : Space), pd k (fun x => (x.ofLp k - c.ofLp k) * ((‖x - c‖ ^ 2 + r ^ 2) ^ (-1) * (f x * f x))) x = 0
  have I := (integrable_finset_sum Finset.univ fun k _ => (Z k).1).div_const 4
  --> I : Integrable (fun x => (∑ i, pd i (fun x => (x.ofLp i - c.ofLp i) * ((‖x - c‖ ^ 2 + r ^ 2) ^ (-1) * (f x * f x))) x) / 4) volume
  refine (integral_mono i (h.tau.add I) fun x => ?_).trans ?_
  --> x : Space
  --> ⊢ … ≤ (tau f + fun x => (∑ i, pd i (fun x => (x.ofLp i - c.ofLp i) * ((‖x - c‖ ^ 2 + r ^ 2) ^ (-1) * (f x * f x))) x) / 4) x
  · have j := jet_rpow c x (r ^ 2) (-1) (by positivity)
    --> j : Jet x (fun y => (‖y - c‖ ^ 2 + r ^ 2) ^ (-1)) ((2 * -1 * (‖x - c‖ ^ 2 + r ^ 2) ^ (-1) / (‖x - c‖ ^ 2 + r ^ 2)) • (x - c)) ((‖x - c‖ ^ 2 + r ^ 2) ^ (-1) * -1 * ((4 * -1 + 2) * ‖x - c‖ ^ 2 + 6 * r ^ 2) / (‖x - c‖ ^ 2 + r ^ 2) ^ 2)
    have d := h.df x
    --> d : DifferentiableAt ℝ f x
    simp only [Pi.add_apply, fun k => pd_mul (f := fun x => x k - c k) k (by fun_prop) (j.df.fun_mul (d.fun_mul d)),
      pd_mul _ j.df (d.fun_mul d), pd_mul _ d d, j.gr]
    --> ⊢ … ≤ tau f x + (∑ x_1, ((x.ofLp x_1 - c.ofLp x_1) * ((‖x - c‖ ^ 2 + r ^ 2) ^ (-1) * (f x * pd x_1 f x + f x * pd x_1 f x) + f x * f x * ((2 * -1 * (‖x - c‖ ^ 2 + r ^ 2) ^ (-1) / (‖x - c‖ ^ 2 + r ^ 2)) • (x - c)).ofLp x_1) + (‖x - c‖ ^ 2 + r ^ 2) ^ (-1) * (f x * f x) * pd x_1 (fun x => x.ofLp x_1 - c.ofLp x_1) x)) / 4
    simp only [pd_coord, rpow_neg_one, if_true, tau, PiLp.smul_apply, PiLp.sub_apply, smul_eq_mul]
    --> ⊢ … ≤ ∑ k, pd k f x ^ 2 / 2 + (∑ x_1, ((x.ofLp x_1 - c.ofLp x_1) * ((‖x - c‖ ^ 2 + r ^ 2)⁻¹ * … + f x * f x * (2 * -1 * (‖x - c‖ ^ 2 + r ^ 2)⁻¹ / (‖x - c‖ ^ 2 + r ^ 2) * (x.ofLp x_1 - c.ofLp x_1))) + (‖x - c‖ ^ 2 + r ^ 2)⁻¹ * (f x * f x) * 1)) / 4
    have n := norm3 (x - c)
    --> n : ‖x - c‖ ^ 2 = ∑ k, (x - c).ofLp k ^ 2
    have e : (‖x - c‖ ^ 2 + r ^ 2)⁻¹ * (‖x - c‖ ^ 2 + r ^ 2) = 1 := inv_mul_cancel₀ (by positivity)
    simp only [div_eq_mul_inv, mul_inv]
    --> ⊢ 1 * (8⁻¹ * (‖x - c‖ ^ 2 + r ^ 2)⁻¹) * f x ^ 2 ≤ ∑ x_1, pd x_1 f x ^ 2 * 2⁻¹ + (∑ x_1, ((x.ofLp x_1 - c.ofLp x_1) * (… + f x * f x * (2 * -1 * (‖x - c‖ ^ 2 + r ^ 2)⁻¹ * (‖x - c‖ ^ 2 + r ^ 2)⁻¹ * (x.ofLp x_1 - c.ofLp x_1))) + …)) * 4⁻¹
    generalize (‖x - c‖ ^ 2 + r ^ 2)⁻¹ = w at e ⊢
    --> w : ℝ;  e : w * (‖x - c‖ ^ 2 + r ^ 2) = 1
    --> ⊢ 1 * (8⁻¹ * w) * f x ^ 2 ≤ ∑ x_1, pd x_1 f x ^ 2 * 2⁻¹ + (∑ x_1, ((x.ofLp x_1 - c.ofLp x_1) * (w * … + f x * f x * (2 * -1 * w * w * (x.ofLp x_1 - c.ofLp x_1))) + w * (f x * f x) * 1)) * 4⁻¹
    have : 0 ≤ ∑ k, (pd k f x + w * (x k - c k) * f x / 2) ^ 2 := by positivity
    simp only [n, Fin.sum_univ_three, PiLp.sub_apply] at e this ⊢
    --> e : w * ((x.ofLp 0 - c.ofLp 0) ^ 2 + (x.ofLp 1 - c.ofLp 1) ^ 2 + (x.ofLp 2 - c.ofLp 2) ^ 2 + r ^ 2) = 1
    --> this : 0 ≤ (pd 0 f x + w * (x.ofLp 0 - c.ofLp 0) * f x / 2) ^ 2 + (pd 1 f x + w * (x.ofLp 1 - c.ofLp 1) * f x / 2) ^ 2 + (pd 2 f x + w * (x.ofLp 2 - c.ofLp 2) * f x / 2) ^ 2
    --> ⊢ (long)
    linear_combination (1 / 2) * this + (5 / 8) * sq_nonneg (w * r * f x) + 5 / 8 * w * f x ^ 2 * e
  --> ⊢ ∫ (x : Space), (tau f + fun x => (∑ i, pd i (fun x => (x.ofLp i - c.ofLp i) * ((‖x - c‖ ^ 2 + r ^ 2) ^ (-1) * (f x * f x))) x) / 4) x ≤ ∫ (x : Space), tau f x
  · rw [integral_add' h.tau I, integral_div, integral_finset_sum _ fun k _ => (Z k).1]
    --> ⊢ (∫ (a : Space), tau f a) + (∑ i, ∫ (a : Space), pd i … a) / 4 ≤ ∫ (x : Space), tau f x
    simp only [(Z _).2]; /-> ⊢ (∫ (a : Space), tau f a) + (∑ x, 0) / 4 ≤ ∫ (a : Space), tau f a -/ simp

def wave (b : Fin 2) (p x : Space) : ℝ := ![cos (-2 * π * ⟪x, p⟫), sin (-2 * π * ⟪x, p⟫)] b
@[fun_prop] lemma wave_cont {X} [TopologicalSpace X] (b) {f g : X → Space} (hf : Continuous f) (hg : Continuous g) :
    Continuous fun x => wave b (f x) (g x) := by fin_cases b <;> simp [wave] <;> fun_prop
lemma wave_sq (p x) : ∑ b, wave b p x ^ 2 = 1 := by simp [wave]

open FourierTransform LineDeriv in
lemma fermi_sea {f : Space → ℝ} (h : Test f) (m : ℝ) :
    .ofReal m * ∫⁻ x, .ofReal (f x ^ 2) ≤ (∫⁻ x, .ofReal (tau f x)) +
      ∫⁻ p : Space, .ofReal (m - 2 * π ^ 2 * ‖p‖ ^ 2) * ∑ b, .ofReal ((∫ x, wave b p x * f x) ^ 2) := by
  let F : SchwartzMap Space ℂ := (h.cs.comp_left (g := Complex.ofReal) rfl).toSchwartzMap (Complex.ofRealCLM.contDiff.comp h.cd)
  have pl (G : SchwartzMap Space ℂ) : ∫⁻ p, .ofReal (‖𝓕 G p‖ ^ 2) = ∫⁻ x, .ofReal (‖G x‖ ^ 2) := by
    have i (G : SchwartzMap Space ℂ) : Integrable fun x => ‖G x‖ ^ 2 := (G.memLp 2).integrable_norm_pow (by simp)
    rw [lint_eq (i _) fun _ => sq_nonneg _, lint_eq (i _) fun _ => sq_nonneg _, SchwartzMap.integral_norm_sq_fourier]
  have e1 (p) : ∑ b, ENNReal.ofReal ((∫ x, wave b p x * f x) ^ 2) = .ofReal (‖𝓕 F p‖ ^ 2) := by
    rw [← ENNReal.ofReal_sum_of_nonneg fun _ _ => sq_nonneg _, SchwartzMap.fourier_coe, Real.fourier_eq', Complex.sq_norm, Complex.normSq_apply]
    --> ⊢ ENNReal.ofReal (∑ i, (∫ (x : Space), wave i p x * f x) ^ 2) = ENNReal.ofReal ((∫ (v : Space), Complex.exp (↑(-2 * π * ⟪v, p⟫) * Complex.I) • F v).re * (∫ (v : Space), Complex.exp (↑(-2 * π * ⟪v, p⟫) * Complex.I) • F v).re + (∫ (v : Space), Complex.exp (↑(-2 * π * ⟪v, p⟫) * Complex.I) • F v).im * (∫ (v : Space), Complex.exp (↑(-2 * π * ⟪v, p⟫) * Complex.I) • F v).im)
    have i : Integrable fun v : Space => Complex.exp (↑(-2 * π * ⟪v, p⟫) * Complex.I) • F v :=
      Continuous.integrable_of_hasCompactSupport (by fun_prop) (h.cs.comp_left (g := Complex.ofReal) rfl).mul_left
    have a := integral_re i; have b := integral_im i
    --> a : ∫ (x : Space), RCLike.re (Complex.exp (↑(-2 * π * ⟪x, p⟫) * Complex.I) • F x) = RCLike.re (∫ (x : Space), Complex.exp (↑(-2 * π * ⟪x, p⟫) * Complex.I) • F x)
    --> b : ∫ (x : Space), RCLike.im (Complex.exp (↑(-2 * π * ⟪x, p⟫) * Complex.I) • F x) = RCLike.im (∫ (x : Space), Complex.exp (↑(-2 * π * ⟪x, p⟫) * Complex.I) • F x)
    simp only [RCLike.re_to_complex, RCLike.im_to_complex] at a b
    --> a : ∫ (x : Space), ….re = ….re;  b : ∫ (x : Space), ….im = ….im
    rw [← a, ← b]
    --> ⊢ … = ENNReal.ofReal (((∫ (x : Space), (Complex.exp (↑(-2 * π * ⟪x, p⟫) * Complex.I) • F x).re) * ∫ (x : Space), (Complex.exp (↑(-2 * π * ⟪x, p⟫) * Complex.I) • F x).re) + (∫ (x : Space), (Complex.exp (↑(-2 * π * ⟪x, p⟫) * Complex.I) • F x).im) * ∫ (x : Space), (Complex.exp (↑(-2 * π * ⟪x, p⟫) * Complex.I) • F x).im)
    simp only [show ∀ v, F v = f v from fun _ => rfl, smul_eq_mul, Complex.re_mul_ofReal, Complex.im_mul_ofReal,
      Complex.exp_ofReal_mul_I_re, Complex.exp_ofReal_mul_I_im, Fin.sum_univ_two, sq]; /-> ⊢ ENNReal.ofReal (((∫ (x : Space), wave 0 p x * f x) * ∫ (x : Space), wave 0 p x * f x) + (∫ (x : Space), wave 1 p x * f x) * ∫ (x : Space), wave 1 p x * f x) = ENNReal.ofReal (((∫ (x : Space), cos (-2 * π * ⟪x, p⟫) * f x) * ∫ (x : Space), cos (-2 * π * ⟪x, p⟫) * f x) + (∫ (x : Space), sin (-2 * π * ⟪x, p⟫) * f x) * ∫ (x : Space), sin (-2 * π * ⟪x, p⟫) * f x) -/ rfl
  have e2 (k) : ∫⁻ x, .ofReal (pd k f x ^ 2) = ∫⁻ p, .ofReal ((2 * π * p k) ^ 2 * ‖𝓕 F p‖ ^ 2) := by
    convert (pl (∂_{(EuclideanSpace.single k 1 : Space)} F)).symm using 4 with x p
    --> x : Space  ⊢ pd k f x ^ 2 = ‖(∂_{EuclideanSpace.single k 1} F) x‖ ^ 2
    · have := (Complex.ofRealCLM.hasFDerivAt.comp x (h.df x).hasFDerivAt).fderiv
      --> this : fderiv ℝ (⇑Complex.ofRealCLM ∘ f) x = Complex.ofRealCLM ∘SL fderiv ℝ f x
      rw [SchwartzMap.lineDerivOp_apply_eq_fderiv]; erw [this]; /-> ⊢ pd k f x ^ 2 = ‖(Complex.ofRealCLM ∘SL fderiv ℝ f x) (EuclideanSpace.single k 1)‖ ^ 2 -/ simp [pd]
    --> p : Space  ⊢ (2 * π * p.ofLp k) ^ 2 * ‖(𝓕 F) p‖ ^ 2 = ‖(𝓕 (∂_{EuclideanSpace.single k 1} F)) p‖ ^ 2
    · have : (inner ℝ · (EuclideanSpace.single k 1 : Space)).HasTemperateGrowth := ((innerSL ℝ).flip _).hasTemperateGrowth
      rw [SchwartzMap.fourier_lineDerivOp_eq, SchwartzMap.smul_apply, SchwartzMap.smulLeftCLM_apply_apply this]
      --> ⊢ (2 * π * p.ofLp k) ^ 2 * ‖(𝓕 F) p‖ ^ 2 = ‖(2 * ↑π * Complex.I) • ⟪p, EuclideanSpace.single k 1⟫ • (𝓕 F) p‖ ^ 2
      simp [EuclideanSpace.inner_single_right, mul_pow, mul_assoc]
  have e3 : ∫⁻ x, .ofReal (tau f x) = ∫⁻ p, .ofReal (2 * π ^ 2 * ‖p‖ ^ 2) * .ofReal (‖𝓕 F p‖ ^ 2) := by
    have s (g : Fin 3 → Space → ℝ) (c : ∀ k, Continuous (g k)) (n : ∀ k x, 0 ≤ g k x) :
        ∫⁻ x, .ofReal (∑ k, g k x / 2) = ∑ k, (∫⁻ x, .ofReal (g k x)) * .ofReal 2⁻¹ := by
      simp only [ENNReal.ofReal_sum_of_nonneg fun k _ => div_nonneg (n k _) zero_le_two]
      --> ⊢ ∫⁻ (x : Space), ∑ i, ENNReal.ofReal (g i x / 2) = …
      rw [lintegral_finset_sum _ fun k _ => by fun_prop]
      --> ⊢ ∑ b, ∫⁻ (a : Space), ENNReal.ofReal (g b a / 2) = …
      simp only [div_eq_mul_inv, ENNReal.ofReal_mul (n _ _), lintegral_mul_const' _ _ ENNReal.ofReal_ne_top]
    unfold tau
    --> ⊢ ∫⁻ (x : Space), ENNReal.ofReal (∑ k, pd k f x ^ 2 / 2) = …
    rw [s (fun k x => pd k f x ^ 2) (fun k => (h.pd k).ct.pow 2) fun _ _ => sq_nonneg _]
    --> ⊢ ∑ k, (∫⁻ (x : Space), ENNReal.ofReal (pd k f x ^ 2)) * ENNReal.ofReal 2⁻¹ = …
    simp only [e2]
    --> ⊢ ∑ x, (∫⁻ (p : Space), ENNReal.ofReal ((2 * π * p.ofLp x) ^ 2 * ‖(𝓕 F) p‖ ^ 2)) * ENNReal.ofReal 2⁻¹ = …
    rw [← s _ (fun k => by fun_prop) fun _ _ => by positivity]
    --> ⊢ ∫⁻ (x : Space), ENNReal.ofReal (∑ k, (2 * π * x.ofLp k) ^ 2 * ‖(𝓕 F) x‖ ^ 2 / 2) = …
    refine lintegral_congr fun p => ?_
    --> p : Space  ⊢ ENNReal.ofReal (∑ k, (2 * π * p.ofLp k) ^ 2 * ‖(𝓕 F) p‖ ^ 2 / 2) = …
    rw [← ENNReal.ofReal_mul' (sq_nonneg _), norm3]; simp only [Fin.sum_univ_three]; congr 1; /-> ⊢ (2 * π * p.ofLp 0) ^ 2 * ‖(𝓕 F) p‖ ^ 2 / 2 + (2 * π * p.ofLp 1) ^ 2 * ‖(𝓕 F) p‖ ^ 2 / 2 + (2 * π * p.ofLp 2) ^ 2 * ‖(𝓕 F) p‖ ^ 2 / 2 = 2 * π ^ 2 * (p.ofLp 0 ^ 2 + p.ofLp 1 ^ 2 + p.ofLp 2 ^ 2) * ‖(𝓕 F) p‖ ^ 2 -/ ring
  have e4 : ∫⁻ x, .ofReal (f x ^ 2) = ∫⁻ p, .ofReal (‖𝓕 F p‖ ^ 2) := by
    rw [pl]; /-> ⊢ ∫⁻ (x : Space), ENNReal.ofReal (f x ^ 2) = ∫⁻ (x : Space), ENNReal.ofReal (‖F x‖ ^ 2) -/ simp [show ∀ v, F v = f v from fun _ => rfl]
  simp only [e1, e3, e4]
  --> ⊢ ENNReal.ofReal m * ∫⁻ (p : Space), ENNReal.ofReal (‖(𝓕 F) p‖ ^ 2) ≤ (∫⁻ (p : Space), ENNReal.ofReal (2 * π ^ 2 * ‖p‖ ^ 2) * ENNReal.ofReal (‖(𝓕 F) p‖ ^ 2)) + ∫⁻ (p : Space), … * ENNReal.ofReal (‖(𝓕 F) p‖ ^ 2)
  rw [← lintegral_const_mul' _ _ (by simp), ← lintegral_add_left (by fun_prop)]
  --> ⊢ ∫⁻ (a : Space), ENNReal.ofReal m * ENNReal.ofReal (‖(𝓕 F) a‖ ^ 2) ≤ ∫⁻ (a : Space), ENNReal.ofReal (2 * π ^ 2 * ‖a‖ ^ 2) * ENNReal.ofReal (‖(𝓕 F) a‖ ^ 2) + ENNReal.ofReal (m - 2 * π ^ 2 * ‖a‖ ^ 2) * ENNReal.ofReal (‖(𝓕 F) a‖ ^ 2)
  refine lintegral_mono fun p => ?_
  --> p : Space
  --> ⊢ ENNReal.ofReal m * ENNReal.ofReal (‖(𝓕 F) p‖ ^ 2) ≤ ENNReal.ofReal (2 * π ^ 2 * ‖p‖ ^ 2) * ENNReal.ofReal (‖(𝓕 F) p‖ ^ 2) + ENNReal.ofReal (m - 2 * π ^ 2 * ‖p‖ ^ 2) * ENNReal.ofReal (‖(𝓕 F) p‖ ^ 2)
  rw [← add_mul]; gcongr
  --> ⊢ ENNReal.ofReal m ≤ ENNReal.ofReal (2 * π ^ 2 * ‖p‖ ^ 2) + ENNReal.ofReal (m - 2 * π ^ 2 * ‖p‖ ^ 2)
  exact le_trans (by simp) ENNReal.ofReal_add_le

lemma sea_int {P : ℝ} (h : 0 ≤ P) :
    ∫⁻ p : Space, .ofReal (P ^ 2 / 2 - 2 * π ^ 2 * ‖p‖ ^ 2) = .ofReal (P ^ 5 / (30 * π ^ 2)) := by
  obtain ⟨R, hR, rfl⟩ : ∃ R, 0 ≤ R ∧ P = 2 * π * R := ⟨P / (2 * π), by positivity, by field_simp⟩
  --> ⊢ ∫⁻ (p : Space), ENNReal.ofReal ((2 * π * R) ^ 2 / 2 - 2 * π ^ 2 * ‖p‖ ^ 2) = ENNReal.ofReal ((2 * π * R) ^ 5 / (30 * π ^ 2))
  have e (r : ℝ) : (2 * π * R) ^ 2 / 2 - 2 * π ^ 2 * r ^ 2 = 2 * π ^ 2 * (R ^ 2 - r ^ 2) := by ring
  simp only [e]
  --> ⊢ ∫⁻ (p : Space), ENNReal.ofReal (2 * π ^ 2 * (R ^ 2 - ‖p‖ ^ 2)) = …
  rw [← setLIntegral_eq_of_support_subset (s := Metric.closedBall 0 R), ← ofReal_integral_eq_lintegral_ofReal,
    radial_ball (fun r => 2 * π ^ 2 * (R ^ 2 - r ^ 2)) hR]
  --> ⊢ ENNReal.ofReal (4 * π * ∫ (r : ℝ) in 0..R, r ^ 2 * (2 * π ^ 2 * (R ^ 2 - r ^ 2))) = …
  · simp only [show ∀ r : ℝ, r ^ 2 * (2 * π ^ 2 * (R ^ 2 - r ^ 2)) = 2 * π ^ 2 * (R ^ 2 * r ^ 2 - r ^ 4) by intro r; /-> r : ℝ -/ ring]
    --> ⊢ ENNReal.ofReal (4 * π * ∫ (r : ℝ) in 0..R, 2 * π ^ 2 * (R ^ 2 * r ^ 2 - r ^ 4)) = …
    rw [intervalIntegral.integral_const_mul, intervalIntegral.integral_sub (Continuous.intervalIntegrable (by fun_prop) _ _) (by simp)]
    --> ⊢ ENNReal.ofReal (4 * π * (2 * π ^ 2 * ((∫ (x : ℝ) in 0..R, R ^ 2 * x ^ 2) - ∫ (x : ℝ) in 0..R, x ^ 4))) = …
    congr 1; simp; field_simp; /-> ⊢ 4 * R ^ 5 * (4 + 1 - (2 + 1)) * 30 = 2 ^ 4 * R ^ 5 * (2 + 1) * (4 + 1) -/ ring
  --> ⊢ Integrable (fun x => 2 * π ^ 2 * (R ^ 2 - ‖x‖ ^ 2)) (volume.restrict (Metric.closedBall 0 R))
  · exact ContinuousOn.integrableOn_compact (isCompact_closedBall _ _) (by fun_prop)
  --> ⊢ 0 ≤ᵐ[volume.restrict (Metric.closedBall 0 R)] fun x => 2 * π ^ 2 * (R ^ 2 - ‖x‖ ^ 2)
  · refine ae_restrict_of_forall_mem measurableSet_closedBall fun x hx => ?_
    --> x : Space;  hx : x ∈ Metric.closedBall 0 R  ⊢ 0 x ≤ (fun x => 2 * π ^ 2 * (R ^ 2 - ‖x‖ ^ 2)) x
    exact mul_nonneg (by positivity) (sub_nonneg.2 (by gcongr; /-> ⊢ ‖x‖ ≤ R -/ simpa using hx))
  --> ⊢ (Function.support fun p => ENNReal.ofReal (2 * π ^ 2 * (R ^ 2 - ‖p‖ ^ 2))) ⊆ Metric.closedBall 0 R
  · intro x hx; contrapose! hx
    --> x : Space;  hx : x ∉ Metric.closedBall 0 R
    --> ⊢ x ∉ Function.support fun p => ENNReal.ofReal (2 * π ^ 2 * (R ^ 2 - ‖p‖ ^ 2))
    simp only [Function.mem_support, not_not, ENNReal.ofReal_eq_zero, mem_closedBall_zero_iff, not_le] at hx ⊢
    --> hx : R < ‖x‖  ⊢ 2 * π ^ 2 * (R ^ 2 - ‖x‖ ^ 2) ≤ 0
    exact mul_nonpos_of_nonneg_of_nonpos (by positivity) (sub_nonpos.2 (by gcongr))

lemma sq_add_le {e : ℝ} (h : 0 < e) (a b : ℝ) : (a + b) ^ 2 ≤ (1 + e) * a ^ 2 + (1 + 1 / e) * b ^ 2 := by
  have : (1 + e) * a ^ 2 + (1 + 1 / e) * b ^ 2 = (a + b) ^ 2 + (e * a - b) ^ 2 / e := by field_simp; ring
  rw [this]; exact le_add_of_nonneg_right (by positivity)

lemma localizer {a : ℝ} (ha : 0 < a) (c : Space) : ∃ g : Space → ℝ, ContDiff ℝ ∞ g ∧ (∀ x, g x ^ 2 = ka a (x - c)) ∧
    ∀ x, tau g x ≤ 4 / a ^ 2 * g x ^ 2 := by
  refine ⟨fun x => √(3 * a ^ 2 / (4 * π)) * (‖x - c‖ ^ 2 + a ^ 2) ^ (-5 / 4 : ℝ), contDiff_const.mul
    ((((contDiff_id.sub contDiff_const).norm_sq ℝ).add contDiff_const).rpow_const_of_ne fun x => by positivity), fun x => ?_, fun x => ?_⟩
  --> x : Space
  --> ⊢ (fun x => √(3 * a ^ 2 / (4 * π)) * (‖x - c‖ ^ 2 + a ^ 2) ^ (-5 / 4)) x ^ 2 = ka a (x - c)
  · rw [mul_pow, sq_sqrt (by positivity), ka, wa_rpow, ← rpow_mul_natCast (by positivity), ← rpow_mul_natCast (by positivity)]; /-> ⊢ 3 * a ^ 2 / (4 * π) * (‖x - c‖ ^ 2 + a ^ 2) ^ (-5 / 4 * ↑2) = 3 * a ^ 2 / (4 * π) * (‖x - c‖ ^ 2 + a ^ 2) ^ (-(1 / 2) * ↑5) -/ norm_num
  --> x : Space
  --> ⊢ tau (fun x => √(3 * a ^ 2 / (4 * π)) * (‖x - c‖ ^ 2 + a ^ 2) ^ (-5 / 4)) x ≤ 4 / a ^ 2 * (fun x => √(3 * a ^ 2 / (4 * π)) * (‖x - c‖ ^ 2 + a ^ 2) ^ (-5 / 4)) x ^ 2
  · have j := (Jet.const √(3 * a ^ 2 / (4 * π))).mul (jet_rpow c x (a ^ 2) (-5 / 4) (by positivity))
    simp only [tau, j.gr, ← Finset.sum_div, ← norm3, smul_zero, add_zero, norm_smul, mul_pow, norm_eq_abs, sq_abs]
    --> ⊢ √(3 * a ^ 2 / (4 * π)) ^ 2 * ((2 * (-5 / 4) * (‖x - c‖ ^ 2 + a ^ 2) ^ (-5 / 4) / (‖x - c‖ ^ 2 + a ^ 2)) ^ 2 * ‖x - c‖ ^ 2) / 2 ≤ 4 / a ^ 2 * (√(3 * a ^ 2 / (4 * π)) ^ 2 * ((‖x - c‖ ^ 2 + a ^ 2) ^ (-5 / 4)) ^ 2)
    have : 0 < (‖x - c‖ ^ 2 + a ^ 2) ^ (-5 / 4 : ℝ) := by positivity
    generalize (‖x - c‖ ^ 2 + a ^ 2) ^ (-5 / 4 : ℝ) = w at *
    --> w : ℝ
    --> j : Jet x (fun y => √(3 * a ^ 2 / (4 * π)) * (‖y - c‖ ^ 2 + a ^ 2) ^ (-5 / 4)) (√(3 * a ^ 2 / (4 * π)) • (2 * (-5 / 4) * w / (‖x - c‖ ^ 2 + a ^ 2)) • (x - c) + w • 0) (√(3 * a ^ 2 / (4 * π)) * (w * (-5 / 4) * ((4 * (-5 / 4) + 2) * ‖x - c‖ ^ 2 + 6 * a ^ 2) / (‖x - c‖ ^ 2 + a ^ 2) ^ 2) + w * 0 + 2 * ⟪0, (2 * (-5 / 4) * w / (‖x - c‖ ^ 2 + a ^ 2)) • (x - c)⟫)
    --> this : 0 < w
    --> ⊢ √(3 * a ^ 2 / (4 * π)) ^ 2 * ((2 * (-5 / 4) * w / (‖x - c‖ ^ 2 + a ^ 2)) ^ 2 * ‖x - c‖ ^ 2) / 2 ≤ 4 / a ^ 2 * (√(3 * a ^ 2 / (4 * π)) ^ 2 * w ^ 2)
    field_simp; /-> ⊢ a ^ 2 * 2 * 5 ^ 2 * ‖x - c‖ ^ 2 ≤ 4 ^ 3 * (‖x - c‖ ^ 2 + a ^ 2) ^ 2 -/ nlinarith [sq_nonneg (‖x - c‖ ^ 2), sq_nonneg (a ^ 2), sq_nonneg (‖x - c‖ * a)]

lemma tau_mul {f g : Space → ℝ} {x} {e : ℝ} (he : 0 < e) (hf : DifferentiableAt ℝ f x) (hg : DifferentiableAt ℝ g x) :
    tau (fun x => g x * f x) x ≤ (1 + e) * (g x ^ 2 * tau f x) + (1 + 1 / e) * (tau g x * f x ^ 2) := by
  have s (k) := sq_add_le he (g x * pd k f x) (f x * pd k g x)
  --> s : ∀ (k : Fin 3), (g x * pd k f x + f x * pd k g x) ^ 2 ≤ (1 + e) * (g x * pd k f x) ^ 2 + (1 + 1 / e) * (f x * pd k g x) ^ 2
  simp only [tau, pd_mul _ hg hf, Fin.sum_univ_three]; /-> ⊢ (g x * pd 0 f x + f x * pd 0 g x) ^ 2 / 2 + (g x * pd 1 f x + f x * pd 1 g x) ^ 2 / 2 + (g x * pd 2 f x + f x * pd 2 g x) ^ 2 / 2 ≤ (1 + e) * (g x ^ 2 * (pd 0 f x ^ 2 / 2 + pd 1 f x ^ 2 / 2 + pd 2 f x ^ 2 / 2)) + (1 + 1 / e) * ((pd 0 g x ^ 2 / 2 + pd 1 g x ^ 2 / 2 + pd 2 g x ^ 2 / 2) * f x ^ 2) -/ linarith [s 0, s 1, s 2]

/-! ## Slices of many-particle states, and the Pauli principle -/

abbrev Cfg (N : ℕ) := Fin N → Space
open Function
variable {N up : ℕ}

def SM (i : Fin N) : Measure (Cfg N) := Measure.pi fun j => if j = i then Measure.dirac 0 else volume
instance (i j : Fin N) : SigmaFinite (if j = i then Measure.dirac (0 : Space) else volume) := by
  split_ifs <;> infer_instance
instance (i : Fin N) : SigmaFinite (SM i) := by unfold SM; infer_instance

lemma upd_mp (i : Fin N) : MeasurePreserving (fun p : Cfg N × Space => update p.1 i p.2) ((SM i).prod volume) volume := …  -- left out, as it's proved elsewhere

lemma slice (i : Fin N) {F : Cfg N → ℝ≥0∞} (h : Measurable F) : ∫⁻ x, F x = ∫⁻ x, (∫⁻ y, F (update x i y)) ∂SM i := by
  rw [← (upd_mp i).lintegral_comp h, lintegral_prod]; exact (h.comp measurable_update').aemeasurable

def Sw (i : Fin N) (p : Cfg N × Space) : Cfg N × Space := (update p.1 i p.2, p.1 i)
lemma Sw_Sw (i : Fin N) (p) : Sw i (Sw i p) = p := by simp [Sw]
lemma Sw_meas (i : Fin N) : Measurable (Sw i) := measurable_update'.prodMk (by fun_prop)
lemma Sw_mp (i : Fin N) : MeasurePreserving (Sw i) := by
  have a := ((upd_mp i).prod (.id (volume : Measure Space))).comp (measurePreserving_prodAssoc _ _ _).symm
  --> a : MeasurePreserving (Prod.map (fun p => update p.1 i p.2) id ∘ ⇑MeasurableEquiv.prodAssoc.symm) ((SM i).prod (volume.prod volume)) (volume.prod volume)
  exact a.of_semiconj ((MeasurePreserving.id (SM i)).prod Measure.measurePreserving_swap)
    (fun p => by simp [Sw, MeasurableEquiv.prodAssoc]) (Sw_meas i)

def Anti (up : ℕ) (ψ : Cfg N → ℝ) : Prop :=
  ∀ i j : Fin N, i ≠ j → (i.val < up ↔ j.val < up) → ∀ x, ψ (x ∘ Equiv.swap i j) = -ψ x

variable {ψ : Cfg N → ℝ}
lemma pauli (h : Test ψ) (an : Anti up ψ) {u : Space → ℝ} (hu : MemLp u 2) :
    ∑ i, ∫⁻ x, .ofReal ((∫ y, u y * ψ (update x i y)) ^ 2) ∂SM i ≤ .ofReal (2 * ((∫ x, ψ x ^ 2) * ∫ y, u y ^ 2)) := by
  let F (p : Cfg N × Space) := ψ p.1 * u p.2
  have F2 : MemLp F 2 := (memLp_two_iff_integrable_sq (h.ct.aestronglyMeasurable.comp_fst.mul hu.1.comp_snd)).2
    (by simp only [Pi.mul_apply, mul_pow]; /-> ⊢ Integrable (fun x => ψ x.1 ^ 2 * u x.2 ^ 2) (volume.prod volume) -/ exact h.sq.mul_prod hu.integrable_sq)
  have G2 (i) : MemLp (fun p => F (Sw i p)) 2 := F2.comp_measurePreserving (Sw_mp i)
  have im {f g : Cfg N × Space → ℝ} (a : MemLp f 2) (b : MemLp g 2) : Integrable fun p => f p * g p := a.integrable_mul b
  have key (S : Finset (Fin N)) (hS : ∀ i ∈ S, ∀ j ∈ S, (i.val < up ↔ j.val < up)) :
      ∑ i ∈ S, ∫ p, F (Sw i p) * F p ≤ ∫ p, F p * F p := by
    let A (p) := F p - ∑ i ∈ S, F (Sw i p)
    have A2 : MemLp A 2 := F2.sub (memLp_finset_sum _ fun i _ => G2 i)
    have ex {g} (hg : MemLp g 2) : ∫ p, A p * g p = (∫ p, F p * g p) - ∑ i ∈ S, ∫ p, F (Sw i p) * g p := by
      simp only [A, sub_mul, Finset.sum_mul]
      --> ⊢ ∫ (p : Cfg N × Space), F p * g p - ∑ i ∈ S, F (Sw i p) * g p = …
      rw [integral_sub (im F2 hg) (integrable_finset_sum _ fun i _ => im (G2 i) hg), integral_finset_sum _ fun i _ => im (G2 i) hg]
    have e (i) (hi : i ∈ S) : ∫ p, F (Sw i p) * A p = -∫ p, F p * A p := by
      rw [← (Sw_mp i).integral_comp (MeasurableEquiv.ofInvolutive (Sw i) (Sw_Sw i) (Sw_meas i)).measurableEmbedding, ← integral_neg]
      --> ⊢ ∫ (x : Cfg N × Space), F (Sw i (Sw i x)) * A (Sw i x) ∂volume = ∫ (a : Cfg N × Space), -(F a * A a)
      congr 1; ext p
      --> p : Cfg N × Space  ⊢ F (Sw i (Sw i p)) * A (Sw i p) = -(F p * A p)
      have : ∀ j ∈ S.erase i, F (Sw j (Sw i p)) = -F (Sw j p) := fun j hj => by
        --> j : Fin N;  hj : j ∈ S.erase i  ⊢ F (Sw j (Sw i p)) = -F (Sw j p)
        obtain ⟨n, hj⟩ := Finset.mem_erase.1 hj
        --> n : j ≠ i;  hj : j ∈ S
        simp only [F, Sw, ← neg_mul, ← an j i n (hS j hj i hi), update_of_ne n]
        --> ⊢ ψ (update (update p.1 i p.2) j (p.1 i)) * u (p.1 j) = ψ (update p.1 j p.2 ∘ ⇑(Equiv.swap j i)) * u (p.1 j)
        congr 2; funext k; simp only [comp, update_apply, Equiv.swap_apply_def]; /-> k : Fin N  ⊢ (if k = j then p.1 i else if k = i then p.2 else p.1 k) = if (if k = j then i else if k = i then j else k) = j then p.2 else p.1 (if k = j then i else if k = i then j else k) -/ grind
      simp only [A, ← Finset.add_sum_erase S _ hi, Sw_Sw, Finset.sum_congr rfl this, Finset.sum_neg_distrib]; /-> ⊢ F p * (F (Sw i p) - (F p + -∑ x ∈ S.erase i, F (Sw x p))) = -(F p * (F p - (F (Sw i p) + ∑ x ∈ S.erase i, F (Sw x p)))) -/ ring
    have a := ex A2; have b := ex F2
    --> a : ∫ (p : Cfg N × Space), A p * A p = (∫ (p : Cfg N × Space), F p * A p) - ∑ i ∈ S, ∫ (p : Cfg N × Space), F (Sw i p) * A p
    --> b : ∫ (p : Cfg N × Space), A p * F p = (∫ (p : Cfg N × Space), F p * F p) - ∑ i ∈ S, ∫ (p : Cfg N × Space), F (Sw i p) * F p
    rw [Finset.sum_congr rfl e, Finset.sum_const, nsmul_eq_mul] at a
    --> a : ∫ (p : Cfg N × Space), A p * A p = (∫ (p : Cfg N × Space), F p * A p) - ↑S.card * -∫ (p : Cfg N × Space), F p * A p
    simp only [mul_comm (A _) (F _)] at b
    --> b : ∫ (p : Cfg N × Space), F p * A p = …
    have : 0 ≤ ∫ p, A p * A p := integral_nonneg fun _ => mul_self_nonneg _
    have : 0 ≤ ∫ p, F p * A p := nonneg_of_mul_nonneg_right (a := (S.card : ℝ) + 1) (by linear_combination this + a) (by positivity)
    linarith
  have e (i) : Integrable (fun x => (∫ y, u y * ψ (update x i y)) ^ 2) (SM i) ∧
      ∫ x, (∫ y, u y * ψ (update x i y)) ^ 2 ∂SM i = ∫ p, F (Sw i p) * F p := by
    have a : MeasurePreserving (fun p : Cfg N × Space × Space => (update p.1 i p.2.1, p.2.2)) ((SM i).prod volume) volume :=
      ((upd_mp i).prod (.id (volume : Measure Space))).comp (measurePreserving_prodAssoc _ _ _).symm
    have I := a.integrable_comp_of_integrable (im (G2 i) F2)
    --> I : Integrable ((fun p => F (Sw i p) * F p) ∘ fun p => (update p.1 i p.2.1, p.2.2)) ((SM i).prod volume)
    have s (x) : (∫ y, u y * ψ (update x i y)) ^ 2 = ∫ p : Space × Space, F (Sw i (update x i p.1, p.2)) * F (update x i p.1, p.2) := by
      rw [sq, ← integral_prod_mul]; congr 1; ext p; simp [F, Sw]; /-> p : Space × Space  ⊢ u p.1 * ψ (update x i p.1) * (u p.2 * ψ (update x i p.2)) = ψ (update x i p.2) * u p.1 * (ψ (update x i p.1) * u p.2) -/ ring
    simp only [s]
    --> ⊢ Integrable (fun x => ∫ (p : Space × Space), F (Sw i (update x i p.1, p.2)) * F (update x i p.1, p.2)) (SM i) ∧ ∫ (x : Cfg N), ∫ (p : Space × Space), F (Sw i (update x i p.1, p.2)) * F (update x i p.1, p.2) ∂SM i = …
    refine ⟨I.integral_prod_left, (integral_prod _ I).symm.trans ?_⟩
    --> ⊢ ∫ (z : Cfg N × Space × Space), ((fun p => F (Sw i p) * F p) ∘ fun p => (update p.1 i p.2.1, p.2.2)) z ∂(SM i).prod volume = …
    rw [← a.map_eq, integral_map a.aemeasurable]; /-> ⊢ … = ∫ (x : Cfg N × Space × Space), F (Sw i (update x.1 i x.2.1, x.2.2)) * F (update x.1 i x.2.1, x.2.2) ∂(SM i).prod volume -/ rfl
    --> ⊢ AEStronglyMeasurable (fun p => F (Sw i p) * F p) (Measure.map (fun p => (update p.1 i p.2.1, p.2.2)) ((SM i).prod volume))
    rw [a.map_eq]; /-> ⊢ AEStronglyMeasurable (fun p => F (Sw i p) * F p) volume -/ exact (im (G2 i) F2).1
  simp only [lint_eq (e _).1 fun _ => sq_nonneg _]
  --> ⊢ ∑ x, ENNReal.ofReal (∫ (x_1 : Fin N → Space), (∫ (y : Space), u y * ψ (update x_1 x y)) ^ 2 ∂SM x) ≤ …
  rw [← ENNReal.ofReal_sum_of_nonneg fun _ _ => integral_nonneg fun _ => sq_nonneg _]
  --> ⊢ ENNReal.ofReal (∑ i, ∫ (x : Cfg N), (∫ (y : Space), u y * ψ (update x i y)) ^ 2 ∂SM i) ≤ …
  apply ENNReal.ofReal_le_ofReal
  --> ⊢ ∑ i, … ≤ 2 * …
  simp only [(e _).2]
  --> ⊢ ∑ x, ∫ (p : Cfg N × Space), F (Sw x p) * F p ≤ 2 * ((∫ (x : Cfg N), ψ x ^ 2) * ∫ (y : Space), u y ^ 2)
  rw [← Finset.sum_filter_add_sum_filter_not _ fun i : Fin N => i.val < up, two_mul,
    show (∫ x, ψ x ^ 2) * ∫ y, u y ^ 2 = ∫ p, F p * F p by rw [← integral_prod_mul]; congr 1; ext p; simp only [F]; /-> p : Cfg N × Space  ⊢ ψ p.1 ^ 2 * u p.2 ^ 2 = ψ p.1 * u p.2 * (ψ p.1 * u p.2) -/ ring]
  --> ⊢ (∑ x with ↑x < up, …) + ∑ x with ¬↑x < up, ∫ (p : Cfg N × Space), F (Sw x p) * F p ≤ (∫ (p : Cfg N × Space), F p * F p) + ∫ (p : Cfg N × Space), F p * F p
  apply add_le_add <;> apply key <;> grind

lemma Test.slice (h : Test ψ) (x i) : Test fun y => ψ (update x i y) :=
  ⟨h.cd.comp (contDiff_update _ x i), h.cs.comp_isClosedEmbedding (isClosedEmbedding_update x i)⟩

def kin (ψ : Cfg N → ℝ) (i : Fin N) (x : Cfg N) : ℝ := ∑ k, fderiv ℝ ψ x (Pi.single i (EuclideanSpace.single k 1)) ^ 2 / 2
lemma kin_nn (i x) : 0 ≤ kin ψ i x := by unfold kin; /-> ⊢ 0 ≤ ∑ k, (fderiv ℝ ψ x) (Pi.single i (EuclideanSpace.single k 1)) ^ 2 / 2 -/ positivity
lemma kinetic_nn (x) : 0 ≤ kinetic ψ x := by unfold kinetic; /-> ⊢ 0 ≤ ∑ i, ∑ k, (fderiv ℝ ψ x) (Pi.single i (EuclideanSpace.single k 1)) ^ 2 / 2 -/ positivity
lemma Test.kin_ct (h : Test ψ) (i) : Continuous (kin ψ i) :=
  continuous_finset_sum _ fun _ _ => ((h.der _).ct.pow 2).div_const 2
lemma Test.kin (h : Test ψ) (i) : Integrable (kin ψ i) := integrable_finset_sum _ fun _ _ => (h.der _).sq.div_const 2
lemma Test.kinetic (h : Test ψ) : Integrable (kinetic ψ) := integrable_finset_sum _ fun i _ => h.kin i
lemma pd_slice (h : ∀ x, DifferentiableAt ℝ ψ x) (x i y k) :
    pd k (fun y => ψ (update x i y)) y = fderiv ℝ ψ (update x i y) (Pi.single i (EuclideanSpace.single k 1)) := by
  rw [pd]; erw [((h _).hasFDerivAt.comp y (hasFDerivAt_update x (i := i) y)).fderiv]
  --> ⊢ (fderiv ℝ ψ (update x i y) ∘SL ContinuousLinearMap.pi (Pi.single i (ContinuousLinearMap.id ℝ Space))) (EuclideanSpace.single k 1) = …
  simp only [ContinuousLinearMap.comp_apply]; congr 1; funext j
  --> j : Fin N
  --> ⊢ (ContinuousLinearMap.pi …) (EuclideanSpace.single k 1) j = Pi.single i (EuclideanSpace.single k 1) j
  by_cases e : j = i
  --> e : j = i
  · subst e; /-> ⊢ (ContinuousLinearMap.pi (Pi.single j (ContinuousLinearMap.id ℝ Space))) (EuclideanSpace.single k 1) j = Pi.single j (EuclideanSpace.single k 1) j -/ simp
  --> e : ¬j = i
  · simp [e]
lemma tau_slice (h : Test ψ) (x i y) : tau (fun y => ψ (update x i y)) y = kin ψ i (update x i y) := by
  simp only [tau, kin, pd_slice h.df]

/-- The one-particle measure of a family of densities on configurations. -/
def OM (w : Fin N → Cfg N → ℝ) : Measure Space := ∑ i, (volume.withDensity fun x => .ofReal (w i x)).map fun x => x i
lemma OM_lint {w : Fin N → Cfg N → ℝ} (h : ∀ i, Continuous (w i)) {A : Space → ℝ≥0∞} (hA : Measurable A) :
    ∫⁻ y, A y ∂OM w = ∑ i, ∫⁻ x, A (x i) * .ofReal (w i x) := by
  rw [OM, lintegral_finset_sum_measure]
  --> ⊢ ∑ i, ∫⁻ (a : Space), A a ∂Measure.map (fun x => x i) (volume.withDensity fun x => ENNReal.ofReal (w i x)) = …
  refine Finset.sum_congr rfl fun i _ => ?_
  --> i : Fin N;  x✝ : i ∈ Finset.univ
  --> ⊢ ∫⁻ (a : Space), A a ∂Measure.map (fun x => x i) (volume.withDensity fun x => ENNReal.ofReal (w i x)) = ∫⁻ (x : Cfg N), A (x i) * ENNReal.ofReal (w i x)
  rw [lintegral_map hA (by fun_prop), lintegral_withDensity_eq_lintegral_mul _ (by fun_prop) (by fun_prop)]
  --> ⊢ ∫⁻ (a : Cfg N), ((fun x => ENNReal.ofReal (w i x)) * fun a => A (a i)) a = …
  simp [mul_comm]

/-- What the lower bound needs to know about a state's density `ν`, kinetic density `τ`, and norm `m`. -/
structure Dens (ν τ : Measure Space) (m : ℝ) : Prop where
  hardy : ∀ c, ∀ r > (0:ℝ), ∫⁻ x, .ofReal (1 / (8 * (‖x - c‖ ^ 2 + r ^ 2))) ∂ν ≤ τ univ
  loc : ∀ c, ∀ a > (0:ℝ), ∀ e > (0:ℝ), ∀ P ≥ (0:ℝ), .ofReal (P ^ 2 / 2) * ∫⁻ x, .ofReal (ka a (x - c)) ∂ν ≤
    .ofReal (1 + e) * ∫⁻ x, .ofReal (ka a (x - c)) ∂τ + .ofReal ((1 + 1 / e) * (4 / a ^ 2)) * ∫⁻ x, .ofReal (ka a (x - c)) ∂ν
      + .ofReal (m * (P ^ 5 / (15 * π ^ 2)))

lemma dens (h : Test ψ) (an : Anti up ψ) : Dens (OM fun _ x => ψ x ^ 2) (OM (kin ψ)) (∫ x, ψ x ^ 2) := by
  have c1 := h.ct; have c2 := h.kin_ct
  --> c1 : Continuous ψ;  c2 : ∀ (i : Fin N), Continuous (kin ψ i)
  constructor
  --> ⊢ ∀ (c : Space), ∀ r > 0, (∫⁻ (x : Space), ENNReal.ofReal (1 / (8 * (‖x - c‖ ^ 2 + r ^ 2))) ∂OM fun x x_1 => ψ x_1 ^ 2) ≤ (OM (kin ψ)) univ
  · intro c r hr
    --> c : Space;  r : ℝ;  hr : r > 0
    rw [← lintegral_one, OM_lint (by fun_prop) (by fun_prop), OM_lint c2 (by fun_prop)]
    --> ⊢ ∑ i, ∫⁻ (x : Cfg N), ENNReal.ofReal (1 / (8 * (‖x i - c‖ ^ 2 + r ^ 2))) * ENNReal.ofReal (ψ x ^ 2) ≤ ∑ i, ∫⁻ (x : Cfg N), 1 * ENNReal.ofReal (kin ψ i x)
    refine Finset.sum_le_sum fun i _ => ?_
    --> i : Fin N;  x✝ : i ∈ Finset.univ
    --> ⊢ ∫⁻ (x : Cfg N), ENNReal.ofReal (1 / (8 * (‖x i - c‖ ^ 2 + r ^ 2))) * ENNReal.ofReal (ψ x ^ 2) ≤ ∫⁻ (x : Cfg N), 1 * ENNReal.ofReal (kin ψ i x)
    rw [slice i (by fun_prop), slice i (by fun_prop)]
    --> ⊢ ∫⁻ (x : Cfg N), ∫⁻ (y : Space), ENNReal.ofReal (1 / (8 * (‖update x i y i - c‖ ^ 2 + r ^ 2))) * ENNReal.ofReal (ψ (update x i y) ^ 2) ∂SM i ≤ ∫⁻ (x : Cfg N), ∫⁻ (y : Space), 1 * ENNReal.ofReal (kin ψ i (update x i y)) ∂SM i
    exact lintegral_mono fun x => by simpa only [update_self, one_mul, tau_slice h] using hardy (h.slice x i) c hr
  intro c a ha e he P hP
  --> c : Space;  a : ℝ;  ha : a > 0;  e : ℝ;  he : e > 0;  P : ℝ;  hP : P ≥ 0
  --> ⊢ (ENNReal.ofReal (P ^ 2 / 2) * ∫⁻ (x : Space), ENNReal.ofReal (ka a (x - c)) ∂OM fun x x_1 => ψ x_1 ^ 2) ≤ (ENNReal.ofReal (1 + e) * ∫⁻ (x : Space), ENNReal.ofReal (ka a (x - c)) ∂OM (kin ψ) + ENNReal.ofReal ((1 + 1 / e) * (4 / a ^ 2)) * ∫⁻ (x : Space), ENNReal.ofReal (ka a (x - c)) ∂OM fun x x_1 => ψ x_1 ^ 2) + ENNReal.ofReal ((∫ (x : Cfg N), ψ x ^ 2) * (P ^ 5 / (15 * π ^ 2)))
  obtain ⟨g, g1, g2, g3⟩ := localizer ha c
  --> g : Space → ℝ;  g1 : ContDiff ℝ ∞ g;  g2 : ∀ (x : Space), g x ^ 2 = ka a (x - c)
  --> g3 : ∀ (x : Space), tau g x ≤ 4 / a ^ 2 * g x ^ 2
  have gc := g1.continuous
  --> gc : Continuous g
  rw [OM_lint (by fun_prop) (by fun_prop), OM_lint c2 (by fun_prop)]
  --> ⊢ ENNReal.ofReal (P ^ 2 / 2) * ∑ i, ∫⁻ (x : Cfg N), ENNReal.ofReal (ka a (x i - c)) * ENNReal.ofReal (ψ x ^ 2) ≤ ((ENNReal.ofReal (1 + e) * ∑ i, ∫⁻ (x : Cfg N), ENNReal.ofReal (ka a (x i - c)) * ENNReal.ofReal (kin ψ i x)) + … * ∑ i, ∫⁻ (x : Cfg N), ENNReal.ofReal (ka a (x i - c)) * ENNReal.ofReal (ψ x ^ 2)) + …
  let Q (i b) (x : Cfg N) (p) := ENNReal.ofReal ((∫ y, wave b p y * g y * ψ (update x i y)) ^ 2)
  have mQ (i b) : Measurable (uncurry (Q i b)) := by
    refine (Measurable.pow_const (StronglyMeasurable.measurable ?_) 2).ennreal_ofReal
    --> ⊢ StronglyMeasurable fun x => ∫ (y : Space), wave b x.2 y * g y * ψ (update x.1 i y)
    exact StronglyMeasurable.integral_prod_right (f := fun (z : Cfg N × Space) y => wave b z.2 y * g y * ψ (update z.1 i y))
      (Continuous.stronglyMeasurable (by fun_prop))
  have mQ' (i) : Measurable (uncurry fun x (p : Space) => .ofReal (P ^ 2 / 2 - 2 * π ^ 2 * ‖p‖ ^ 2) * ∑ b, Q i b x p) :=
    Measurable.mul (by fun_prop) (Finset.measurable_sum _ fun b _ => mQ i b)
  have m0 : 0 ≤ ∫ x, ψ x ^ 2 := by positivity
  have B : ∑ i, ∫⁻ x, (∫⁻ p : Space, .ofReal (P ^ 2 / 2 - 2 * π ^ 2 * ‖p‖ ^ 2) * ∑ b, Q i b x p) ∂SM i ≤
      .ofReal ((∫ x, ψ x ^ 2) * (P ^ 5 / (15 * π ^ 2))) := by
    simp only [lintegral_lintegral_swap (mQ' _).aemeasurable]
    --> ⊢ ∑ x, ∫⁻ (y : Space), ∫⁻ (x_1 : Cfg N), ENNReal.ofReal (P ^ 2 / 2 - 2 * π ^ 2 * ‖y‖ ^ 2) * ∑ b, Q x b x_1 y ∂SM x ∂volume ≤ …
    rw [← lintegral_finset_sum _ fun i _ => (mQ' i).lintegral_prod_left,
      show (∫ x, ψ x ^ 2) * (P ^ 5 / (15 * π ^ 2)) = P ^ 5 / (30 * π ^ 2) * (2 * ∫ x, ψ x ^ 2) by ring,
      ENNReal.ofReal_mul (by positivity), ← sea_int hP, ← lintegral_mul_const' _ _ ENNReal.ofReal_ne_top]
    --> ⊢ ∫⁻ (a : Space), ∑ b, ∫⁻ (x : Cfg N), ENNReal.ofReal (P ^ 2 / 2 - 2 * π ^ 2 * ‖a‖ ^ 2) * ∑ b_1, Q b b_1 x a ∂SM b ∂volume ≤ ∫⁻ (a : Space), ENNReal.ofReal (P ^ 2 / 2 - 2 * π ^ 2 * ‖a‖ ^ 2) * ENNReal.ofReal (2 * ∫ (x : Cfg N), ψ x ^ 2)
    refine lintegral_mono fun p => ?_
    --> p : Space
    --> ⊢ ∑ b, ∫⁻ (x : Cfg N), ENNReal.ofReal (P ^ 2 / 2 - 2 * π ^ 2 * ‖p‖ ^ 2) * ∑ b_1, Q b b_1 x p ∂SM b ≤ ENNReal.ofReal (P ^ 2 / 2 - 2 * π ^ 2 * ‖p‖ ^ 2) * …
    simp only [lintegral_const_mul' _ _ ENNReal.ofReal_ne_top, ← Finset.mul_sum]
    --> ⊢ … * ∑ i, ∫⁻ (a : Cfg N), ∑ b, Q i b a p ∂SM i ≤ …
    gcongr
    --> ⊢ ∑ i, ∫⁻ (a : Cfg N), ∑ b, Q i b a p ∂SM i ≤ ENNReal.ofReal (2 * ∫ (x : Cfg N), ψ x ^ 2)
    simp only [fun i => lintegral_finset_sum (μ := SM i) Finset.univ (f := fun b x => Q i b x p) fun b _ => (mQ i b).of_uncurry_right]
    --> ⊢ ∑ x, ∑ b, ∫⁻ (a : Cfg N), Q x b a p ∂SM x ≤ ENNReal.ofReal (2 * ∫ (x : Cfg N), ψ x ^ 2)
    have I (b) : Integrable fun y => (wave b p y * g y) ^ 2 := by
      simp only [mul_pow, g2]
      --> ⊢ Integrable (fun y => wave b p y ^ 2 * ka a (y - c)) volume
      refine (ka_int ha c).bdd_mul (c := 1) (by fun_prop) (.of_forall fun y => ?_)
      --> y : Space  ⊢ ‖wave b p y ^ 2‖ ≤ 1
      rw [← wave_sq p y, norm_of_nonneg (sq_nonneg _)]
      --> ⊢ wave b p y ^ 2 ≤ ∑ b, wave b p y ^ 2
      exact Finset.single_le_sum (f := fun b => wave b p y ^ 2) (fun _ _ => sq_nonneg _) (Finset.mem_univ b)
    rw [Finset.sum_comm]
    --> ⊢ ∑ y, ∑ x, ∫⁻ (a : Cfg N), Q x y a p ∂SM x ≤ ENNReal.ofReal (2 * ∫ (x : Cfg N), ψ x ^ 2)
    refine (Finset.sum_le_sum fun b _ => pauli h an ((memLp_two_iff_integrable_sq (by fun_prop)).2 (I b))).trans ?_
    --> ⊢ ∑ i, ENNReal.ofReal (2 * ((∫ (x : Cfg N), ψ x ^ 2) * ∫ (y : Space), (wave i p y * g y) ^ 2)) ≤ …
    rw [← ENNReal.ofReal_sum_of_nonneg fun _ _ => by positivity, ← Finset.mul_sum, ← Finset.mul_sum, ← integral_finset_sum _ fun b _ => I b]
    --> ⊢ ENNReal.ofReal (2 * ((∫ (x : Cfg N), ψ x ^ 2) * ∫ (a : Space), ∑ i, (wave i p a * g a) ^ 2)) ≤ …
    simp only [mul_pow, ← Finset.sum_mul, wave_sq, one_mul, g2, ka_integral ha, mul_one, le_rfl]
  grw [← B]
  --> ⊢ … ≤ … + ∑ i, ∫⁻ (x : Cfg N), ∫⁻ (p : Space), ENNReal.ofReal (P ^ 2 / 2 - 2 * π ^ 2 * ‖p‖ ^ 2) * ∑ b, Q i b x p ∂SM i
  simp only [Finset.mul_sum (Finset.univ (α := Fin N)), ← Finset.sum_add_distrib]
  --> ⊢ ∑ i, ENNReal.ofReal (P ^ 2 / 2) * … ≤ ∑ x, (((ENNReal.ofReal (1 + e) * ∫⁻ (x_1 : Cfg N), ENNReal.ofReal (ka a (x_1 x - c)) * ENNReal.ofReal (kin ψ x x_1)) + … * ∫⁻ (x_1 : Cfg N), ENNReal.ofReal (ka a (x_1 x - c)) * ENNReal.ofReal (ψ x_1 ^ 2)) + ∫⁻ (x_1 : Cfg N), ∫⁻ (p : Space), … * ∑ b, Q x b x_1 p ∂SM x)
  refine Finset.sum_le_sum fun i _ => ?_
  --> i : Fin N;  x✝ : i ∈ Finset.univ
  --> ⊢ … ≤ ((ENNReal.ofReal (1 + e) * ∫⁻ (x : Cfg N), ENNReal.ofReal (ka a (x i - c)) * ENNReal.ofReal (kin ψ i x)) + … * ∫⁻ (x : Cfg N), ENNReal.ofReal (ka a (x i - c)) * ENNReal.ofReal (ψ x ^ 2)) + ∫⁻ (x : Cfg N), ∫⁻ (p : Space), … * ∑ b, Q i b x p ∂SM i
  have C : ∫⁻ x, (∫⁻ y, .ofReal (tau (fun y => g y * ψ (update x i y)) y)) ∂SM i ≤
      .ofReal (1 + e) * (∫⁻ x, .ofReal (ka a (x i - c)) * .ofReal (kin ψ i x)) +
      .ofReal ((1 + 1 / e) * (4 / a ^ 2)) * ∫⁻ x : Cfg N, .ofReal (ka a (x i - c)) * .ofReal (ψ x ^ 2) := by
    simp only [← lintegral_const_mul' _ _ ENNReal.ofReal_ne_top]
    --> ⊢ … ≤ (∫⁻ (a_1 : Cfg N), ENNReal.ofReal (1 + e) * (ENNReal.ofReal (ka a (a_1 i - c)) * ENNReal.ofReal (kin ψ i a_1))) + ∫⁻ (a_1 : Cfg N), … * (ENNReal.ofReal (ka a (a_1 i - c)) * ENNReal.ofReal (ψ a_1 ^ 2))
    rw [← lintegral_add_left (by fun_prop), slice i (by fun_prop)]
    --> ⊢ … ≤ ∫⁻ (x : Cfg N), ∫⁻ (y : Space), ENNReal.ofReal (1 + e) * (ENNReal.ofReal (ka a (update x i y i - c)) * ENNReal.ofReal (kin ψ i (update x i y))) + … * (ENNReal.ofReal (ka a (update x i y i - c)) * ENNReal.ofReal (ψ (update x i y) ^ 2)) ∂SM i
    refine lintegral_mono fun x => lintegral_mono fun y => ?_
    --> x : Cfg N;  y : Space
    --> ⊢ ENNReal.ofReal (tau (fun y => g y * ψ (update x i y)) y) ≤ ENNReal.ofReal (1 + e) * (ENNReal.ofReal (ka a (update x i y i - c)) * ENNReal.ofReal (kin ψ i (update x i y))) + ENNReal.ofReal ((1 + 1 / e) * (4 / a ^ 2)) * (ENNReal.ofReal (ka a (update x i y i - c)) * ENNReal.ofReal (ψ (update x i y) ^ 2))
    have := kin_nn (ψ := ψ) i (update x i y)
    --> this : 0 ≤ kin ψ i (update x i y)
    simp (disch := positivity) only [update_self, ← g2, ← ENNReal.ofReal_mul, ← ENNReal.ofReal_add]
    --> ⊢ … ≤ ENNReal.ofReal ((1 + e) * (g y ^ 2 * kin ψ i (update x i y)) + (1 + 1 / e) * (4 / a ^ 2) * (g y ^ 2 * ψ (update x i y) ^ 2))
    apply ENNReal.ofReal_le_ofReal
    --> ⊢ tau (fun y => g y * ψ (update x i y)) y ≤ … + …
    grw [tau_mul he ((h.slice x i).df y) (g1.differentiable (by simp) y), g3, tau_slice h]
    --> ⊢ … + (1 + 1 / e) * (4 / a ^ 2 * g y ^ 2 * ψ (update x i y) ^ 2) ≤ (1 + e) * (g y ^ 2 * kin ψ i (update x i y)) + …
    exact le_of_eq (by ring)
  grw [← C]
  --> ⊢ … ≤ ∫⁻ (x : Cfg N), ∫⁻ (y : Space), ENNReal.ofReal (tau (fun y => g y * ψ (update x i y)) y) ∂SM i + …
  rw [slice i (by fun_prop), ← lintegral_const_mul' _ _ ENNReal.ofReal_ne_top, ← lintegral_add_right _ (mQ' i).lintegral_prod_right]
  --> ⊢ ∫⁻ (a_1 : Cfg N), ENNReal.ofReal (P ^ 2 / 2) * ∫⁻ (y : Space), ENNReal.ofReal (ka a (update a_1 i y i - c)) * ENNReal.ofReal (ψ (update a_1 i y) ^ 2) ∂SM i ≤ ∫⁻ (a : Cfg N), (∫⁻ (y : Space), ENNReal.ofReal (tau (fun y => g y * ψ (update a i y)) y)) + ∫⁻ (y : Space), ENNReal.ofReal (P ^ 2 / 2 - 2 * π ^ 2 * ‖y‖ ^ 2) * ∑ b, Q i b a y ∂volume ∂SM i
  refine lintegral_mono fun x => ?_
  --> x : Cfg N
  --> ⊢ ENNReal.ofReal (P ^ 2 / 2) * ∫⁻ (y : Space), ENNReal.ofReal (ka a (update x i y i - c)) * ENNReal.ofReal (ψ (update x i y) ^ 2) ≤ (∫⁻ (y : Space), ENNReal.ofReal (tau (fun y => g y * ψ (update x i y)) y)) + ∫⁻ (y : Space), … * ∑ b, Q i b x y ∂volume
  simpa only [Q, update_self, mul_pow, g2, ENNReal.ofReal_mul (ka_nn _ _), mul_assoc (wave _ _ _)] using
    fermi_sea ((h.slice x i).mul g1) (P ^ 2 / 2)

lemma coul_int (h : Test ψ) (i : Fin N) {c : Cfg N → Space} (hc : Continuous c) (hi : ∀ x y, c (update x i y) = c x) :
    Integrable fun x => 1 / ‖x i - c x‖ * ψ x ^ 2 := by
  have c1 := h.ct
  --> c1 : Continuous ψ
  obtain ⟨B, hB⟩ := h.cs.exists_bound_of_continuous c1
  --> B : ℝ;  hB : ∀ (x : Cfg N), ‖ψ x‖ ≤ B
  obtain ⟨R, hR⟩ := h.cs.isCompact.exists_bound_of_continuousOn (f := fun x => (x, x i - c x)) (by fun_prop)
  --> R : ℝ;  hR : ∀ x ∈ tsupport ψ, ‖(x, x i - c x)‖ ≤ R
  refine ⟨Measurable.aestronglyMeasurable (by fun_prop), ?_⟩
  --> ⊢ HasFiniteIntegral (fun x => 1 / ‖x i - c x‖ * ψ x ^ 2) volume
  rw [hasFiniteIntegral_iff_ofReal (.of_forall fun x => by simp only [Pi.zero_apply]; positivity), slice i (by fun_prop)]
  --> ⊢ ∫⁻ (x : Cfg N), ∫⁻ (y : Space), ENNReal.ofReal (1 / ‖update x i y i - c (update x i y)‖ * ψ (update x i y) ^ 2) ∂SM i < ∞
  let S : Set (Cfg N) := univ.pi fun j => if j = i then univ else Metric.closedBall 0 R
  have mS : MeasurableSet S := .univ_pi fun j => by split_ifs <;> simp [measurableSet_closedBall]
  let k := (Metric.ball (0 : Space) (R + 1)).indicator fun y => 1 / ‖y‖ ^ 1
  have ik : Integrable fun y => k y * B ^ 2 := ((inv_pow_loc 1 (by simp) _).integrable_indicator measurableSet_ball).mul_const _
  calc _ ≤ ∫⁻ x, (∫⁻ y, S.indicator 1 x * .ofReal (k (y - c x) * B ^ 2)) ∂SM i := by
        refine lintegral_mono fun x => lintegral_mono fun y => ?_
        --> x : Cfg N;  y : Space
        --> ⊢ ENNReal.ofReal (1 / ‖update x i y i - c (update x i y)‖ * ψ (update x i y) ^ 2) ≤ S.indicator 1 x * ENNReal.ofReal (k (y - c x) * B ^ 2)
        by_cases z : ψ (update x i y) = 0
        --> z : ψ (update x i y) = 0
        · simp [z]
        --> z : ¬ψ (update x i y) = 0
        have := hR _ (subset_tsupport _ z)
        --> this : ‖(update x i y, update x i y i - c (update x i y))‖ ≤ R
        simp only [Prod.norm_mk, max_le_iff, update_self, hi, k] at this ⊢
        --> this : ‖update x i y‖ ≤ R ∧ ‖y - c x‖ ≤ R
        --> ⊢ ENNReal.ofReal (1 / ‖y - c x‖ * ψ (update x i y) ^ 2) ≤ S.indicator 1 x * ENNReal.ofReal ((Metric.ball 0 (R + 1)).indicator (fun y => 1 / ‖y‖ ^ 1) (y - c x) * B ^ 2)
        rw [indicator_of_mem, indicator_of_mem (by simp; linarith), Pi.one_apply, one_mul, pow_one, ← sq_abs (ψ _)]
        --> ⊢ ENNReal.ofReal (1 / ‖y - c x‖ * |ψ (update x i y)| ^ 2) ≤ ENNReal.ofReal (1 / ‖y - c x‖ * B ^ 2)
        · gcongr; /-> ⊢ |ψ (update x i y)| ≤ B -/ exact hB _
        --> ⊢ x ∈ S
        intro j _; dsimp only; split_ifs with e; /-> j : Fin N;  a✝ : j ∈ univ;  e : j = i  ⊢ x j ∈ univ -/ trivial
        --> j : Fin N;  a✝ : j ∈ univ;  e : ¬j = i  ⊢ x j ∈ Metric.closedBall 0 R
        simpa [e] using (norm_le_pi_norm _ j).trans this.1
    _ = SM i S * ∫⁻ y, .ofReal (k y * B ^ 2) := by
        rw [← lintegral_indicator_one mS, ← lintegral_mul_const' _ _ ik.lintegral_lt_top.ne]
        --> ⊢ … = ∫⁻ (a : Cfg N), S.indicator 1 a * ∫⁻ (x : Space), ENNReal.ofReal (k x * B ^ 2) ∂SM i
        refine lintegral_congr fun x => ?_
        --> x : Cfg N  ⊢ … = S.indicator 1 x * …
        rw [lintegral_const_mul' _ _ (by by_cases e : x ∈ S <;> simp [e]), lintegral_sub_right_eq_self fun y => .ofReal (k y * B ^ 2)]
    _ < ⊤ := by
        refine ENNReal.mul_lt_top ?_ ik.lintegral_lt_top
        --> ⊢ (SM i) S < ∞
        rw [SM, Measure.pi_pi]
        --> ⊢ ∏ i_1, (if i_1 = i then Measure.dirac 0 else volume) (if i_1 = i then univ else Metric.closedBall 0 R) < ∞
        exact ENNReal.prod_lt_top fun j _ => by split_ifs; simp; /-> j : Fin N;  x✝ : j ∈ Finset.univ;  h✝ : ¬j = i  ⊢ volume (Metric.closedBall 0 R) < ∞ -/ exact measure_closedBall_lt_top

lemma ae_off (i : Fin N) {c : Cfg N → Space} (hc : Continuous c) (hi : ∀ x y, c (update x i y) = c x) : ∀ᵐ x, x i ≠ c x := by
  have m : MeasurableSet {x | x i = c x} := (isClosed_eq (by fun_prop) hc).measurableSet
  simp only [ae_iff, not_not]
  --> ⊢ volume {a | a i = c a} = 0
  rw [← (upd_mp i).measure_preimage m.nullMeasurableSet, Measure.prod_apply (measurable_update' m)]
  --> ⊢ ∫⁻ (x : Fin N → Space), volume (Prod.mk x ⁻¹' (fun p => update p.1 i p.2) ⁻¹' {x | x i = c x}) ∂SM i = 0
  simp [hi]
end
end

section
open MeasureTheory Real Filter Topology Set
open scoped ENNReal ContDiff RealInnerProductSpace
noncomputable section

/-! ## The semiclassical lower bound -/

lemma ofReal_int_le {X} [MeasurableSpace X] (μ : Measure X) (f : X → ℝ) : .ofReal (∫ x, f x ∂μ) ≤ ∫⁻ x, .ofReal (f x) ∂μ := by
  by_cases h : Integrable f μ
  · rw [integral_eq_lintegral_pos_part_sub_lintegral_neg_part h]
    exact ENNReal.ofReal_le_of_le_toReal (sub_le_self _ ENNReal.toReal_nonneg)
  · simp [integral_undef h]

section
variable {ν τ : Measure Space} {m K : ℝ} [IsFiniteMeasure ν]
lemma Dens.ball (h : Dens ν τ m) (hK : τ univ = .ofReal K) (K0 : 0 ≤ K) (m0 : 0 ≤ m) (c) {r P : ℝ} (hr : 0 < r) (hP : 0 < P) :
    P ^ 2 * ν.real (Metric.closedBall c r) ≤ 1600 * (K + m * P ^ 5 * r ^ 3) := by
  have lo (f : Space → ℝ) (b : ℝ) (H : ∀ x, ‖x - c‖ ≤ r → b ≤ f x) : .ofReal (b * ν.real (Metric.closedBall c r)) ≤ ∫⁻ x, .ofReal (f x) ∂ν := by
    rw [ENNReal.ofReal_mul' measureReal_nonneg, ofReal_measureReal, ← setLIntegral_const]
    --> ⊢ ∫⁻ (x : Space) in Metric.closedBall c r, ENNReal.ofReal b ∂ν ≤ ∫⁻ (x : Space), ENNReal.ofReal (f x) ∂ν
    exact (setLIntegral_mono' measurableSet_closedBall fun x hx => ENNReal.ofReal_le_ofReal (H x (mem_closedBall_iff_norm.1 hx))).trans (setLIntegral_le_lintegral _ _)
  have b0 : 0 ≤ ν.real (Metric.closedBall c r) := measureReal_nonneg
  generalize ν.real (Metric.closedBall c r) = b at *
  --> b : ℝ
  --> lo : ∀ (f : Space → ℝ) (b_1 : ℝ), (∀ (x : Space), ‖x - c‖ ≤ r → b_1 ≤ f x) → ENNReal.ofReal (b_1 * b) ≤ …
  --> b0 : 0 ≤ b  ⊢ P ^ 2 * b ≤ 1600 * (K + m * P ^ 5 * r ^ 3)
  have : 0 ≤ m * P ^ 5 * r ^ 3 := by positivity
  rcases le_total (P ^ 2 * r ^ 2) 32 with H | H
  --> H : P ^ 2 * r ^ 2 ≤ 32
  · have a := (lo _ (1 / (8 * (r ^ 2 + r ^ 2))) fun x hx => by gcongr).trans (h.hardy c r hr)
    --> a : ENNReal.ofReal (1 / (8 * (r ^ 2 + r ^ 2)) * b) ≤ τ univ
    rw [hK, ENNReal.ofReal_le_ofReal_iff K0, one_div, inv_mul_le_iff₀ (by positivity)] at a
    --> a : b ≤ 8 * (r ^ 2 + r ^ 2) * K
    grw [a]; /-> ⊢ P ^ 2 * (8 * (r ^ 2 + r ^ 2) * K) ≤ 1600 * (K + m * P ^ 5 * r ^ 3) -/ nlinarith
  --> H : 32 ≤ P ^ 2 * r ^ 2
  have up (μ : Measure Space) : ∫⁻ x, .ofReal (ka r (x - c)) ∂μ ≤ .ofReal (1 / (4 * r ^ 3)) * μ univ := by
    rw [← lintegral_const]; gcongr with x
    --> x : Space  ⊢ ka r (x - c) ≤ 1 / (4 * r ^ 3)
    calc _ ≤ 3 * r ^ 2 / (4 * 3) * (1 / r) ^ 5 := by have := wa_nn r (x - c); have := wa_le hr (x - c); have := pi_gt_three.le; unfold ka; /-> this✝¹ : 0 ≤ wa r (x - c);  this✝ : wa r (x - c) ≤ 1 / r;  this : 3 ≤ π  ⊢ 3 * r ^ 2 / (4 * π) * wa r (x - c) ^ 5 ≤ 3 * r ^ 2 / (4 * 3) * (1 / r) ^ 5 -/ gcongr
      _ = _ := by field_simp
  obtain ⟨n, n0, hn⟩ : ∃ n : ℝ, 0 ≤ n ∧ ∫⁻ x, .ofReal (ka r (x - c)) ∂ν = .ofReal n :=
    ⟨_, ENNReal.toReal_nonneg, (ENNReal.ofReal_toReal (ne_top_of_le_ne_top (by finiteness) (up ν))).symm⟩
  have a := lo (fun x => ka r (x - c)) (3 * r ^ 2 / (4 * 4) * (1 / (2 * r)) ^ 5) fun x hx => by
    --> x : Space;  hx : ‖x - c‖ ≤ r  ⊢ 3 * r ^ 2 / (4 * 4) * (1 / (2 * r)) ^ 5 ≤ ka r (x - c)
    have := pi_le_four
    --> this : π ≤ 4
    unfold ka wa; gcongr; rw [sqrt_le_left (by positivity)]; /-> ⊢ ‖x - c‖ ^ 2 + r ^ 2 ≤ (2 * r) ^ 2 -/ nlinarith [norm_nonneg (x - c)]
  --> a : ENNReal.ofReal (3 * r ^ 2 / (4 * 4) * (1 / (2 * r)) ^ 5 * b) ≤ ∫⁻ (x : Space), ENNReal.ofReal (ka r (x - c)) ∂ν
  have l := h.loc c r hr 1 one_pos P hP.le
  --> l : ENNReal.ofReal (P ^ 2 / 2) * ∫⁻ (x : Space), ENNReal.ofReal (ka r (x - c)) ∂ν ≤ ENNReal.ofReal (1 + 1) * ∫⁻ (x : Space), ENNReal.ofReal (ka r (x - c)) ∂τ + ENNReal.ofReal ((1 + 1 / 1) * (4 / r ^ 2)) * ∫⁻ (x : Space), ENNReal.ofReal (ka r (x - c)) ∂ν + ENNReal.ofReal (m * (P ^ 5 / (15 * π ^ 2)))
  grw [up τ, hK, hn, div_le_self (a := P ^ 5) (by positivity) (by nlinarith [pi_gt_three])] at l
  --> l : ENNReal.ofReal (P ^ 2 / 2) * ENNReal.ofReal n ≤ ENNReal.ofReal (1 + 1) * (ENNReal.ofReal (1 / (4 * r ^ 3)) * ENNReal.ofReal K) + … * ENNReal.ofReal n + ENNReal.ofReal (m * P ^ 5)
  rw [hn] at a
  --> a : ENNReal.ofReal (3 * r ^ 2 / (4 * 4) * (1 / (2 * r)) ^ 5 * b) ≤ ENNReal.ofReal n
  simp (disch := positivity) only [← ENNReal.ofReal_mul, ← ENNReal.ofReal_add, ENNReal.ofReal_le_ofReal_iff] at l a
  --> l : P ^ 2 / 2 * n ≤ (1 + 1) * (1 / (4 * r ^ 3) * K) + (1 + 1 / 1) * (4 / r ^ 2) * n + m * P ^ 5
  --> a : 3 * r ^ 2 / (4 * 4) * (1 / (2 * r)) ^ 5 * b ≤ n
  field_simp at l a
  --> l : P ^ 2 * n * 4 * r ^ 3 ≤ 2 * ((1 + 1) * (K + n * 4 ^ 2 * r) + P ^ 5 * 4 * r ^ 3 * m)
  --> a : 3 * b ≤ 2 ^ 5 * n * 4 ^ 2 * r ^ 3
  nlinarith [mul_le_mul_of_nonneg_left a (sq_nonneg P), mul_le_mul_of_nonneg_left H (mul_nonneg n0 hr.le)]

def cut (d : ℝ) (x : Space) : ℝ := 1 / max ‖x‖ d

lemma Dens.sing (h : Dens ν τ m) (hK : τ univ = .ofReal K) (K0 : 0 ≤ K) (m0 : 0 ≤ m) (c) {s l : ℝ} (hs : 0 < s) (s1 : s ≤ 1) (hl : 0 < l) :
    ∫⁻ x, .ofReal (l ^ 2 * (1 / ‖x - c‖ - cut (s ^ 7) (x - c))) ∂ν ≤ .ofReal (409600 * s * (K + m * l ^ 5)) := by
  let t (n : ℕ) := s * (1 / 2) ^ n
  have t0 (n) : 0 < t n := by positivity
  calc _ ≤ ∫⁻ x, ∑' n, (Metric.closedBall c (t n ^ 7)).indicator (fun _ => .ofReal (l ^ 2 * (128 / t n ^ 7))) x ∂ν := by
        refine lintegral_mono fun x => ?_
        --> x : Space
        --> ⊢ ENNReal.ofReal (l ^ 2 * (1 / ‖x - c‖ - cut (s ^ 7) (x - c))) ≤ ∑' (n : ℕ), (Metric.closedBall c (t n ^ 7)).indicator (fun x => ENNReal.ofReal (l ^ 2 * (128 / t n ^ 7))) x
        rcases le_total (s ^ 7) ‖x - c‖ with H | H
        --> H : s ^ 7 ≤ ‖x - c‖
        · simp [cut, H]
        --> H : ‖x - c‖ ≤ s ^ 7
        grw [sub_le_self _ (show 0 ≤ cut (s ^ 7) (x - c) by unfold cut; /-> ⊢ 0 ≤ 1 / max ‖x - c‖ (s ^ 7) -/ positivity)]
        --> ⊢ ENNReal.ofReal (l ^ 2 * (1 / ‖x - c‖)) ≤ …
        rcases (norm_nonneg (x - c)).eq_or_lt with z | z
        --> z : 0 = ‖x - c‖
        · simp [← z]
        --> z : 0 < ‖x - c‖
        obtain ⟨n, a, b⟩ := exists_nat_pow_near_of_lt_one (x := ‖x - c‖ / s ^ 7) (y := (1 / 2) ^ 7) (by positivity)
          (by rwa [div_le_one (by positivity)]) (by norm_num) (by norm_num)
        --> n : ℕ;  a : ((1 / 2) ^ 7) ^ (n + 1) < ‖x - c‖ / s ^ 7;  b : ‖x - c‖ / s ^ 7 ≤ ((1 / 2) ^ 7) ^ n
        have e : t n ^ 7 = ((1 / 2) ^ 7) ^ n * s ^ 7 := by simp only [t]; /-> ⊢ (s * (1 / 2) ^ n) ^ 7 = ((1 / 2) ^ 7) ^ n * s ^ 7 -/ rw [mul_pow, pow_right_comm, mul_comm]
        rw [div_le_iff₀ (by positivity), ← e] at b
        --> b : ‖x - c‖ ≤ t n ^ 7
        rw [lt_div_iff₀ (by positivity), pow_succ' _ n, mul_assoc, ← e] at a
        --> a : (1 / 2) ^ 7 * t n ^ 7 < ‖x - c‖
        refine le_trans ?_ (ENNReal.le_tsum n)
        --> ⊢ ENNReal.ofReal (l ^ 2 * (1 / ‖x - c‖)) ≤ (Metric.closedBall c (t n ^ 7)).indicator (fun x => ENNReal.ofReal (l ^ 2 * (128 / t n ^ 7))) x
        rw [indicator_of_mem (mem_closedBall_iff_norm.2 b)]
        --> ⊢ ENNReal.ofReal (l ^ 2 * (1 / ‖x - c‖)) ≤ ENNReal.ofReal (l ^ 2 * (128 / t n ^ 7))
        gcongr 2; rw [div_le_div_iff₀ z (by positivity)]; /-> ⊢ 1 * t n ^ 7 ≤ 128 * ‖x - c‖ -/ linarith
    _ ≤ ∑' n : ℕ, .ofReal (204800 * s * (K + m * l ^ 5) * (1 / 2) ^ n) := by
        rw [lintegral_tsum fun n => (measurable_const.indicator measurableSet_closedBall).aemeasurable]
        --> ⊢ ∑' (i : ℕ), ∫⁻ (a : Space), (Metric.closedBall c (t i ^ 7)).indicator (fun x => ENNReal.ofReal (l ^ 2 * (128 / t i ^ 7))) a ∂ν ≤ …
        refine ENNReal.tsum_le_tsum fun n => ?_
        --> n : ℕ
        --> ⊢ ∫⁻ (a : Space), (Metric.closedBall c (t n ^ 7)).indicator (fun x => ENNReal.ofReal (l ^ 2 * (128 / t n ^ 7))) a ∂ν ≤ …
        rw [lintegral_indicator_const measurableSet_closedBall, ← ofReal_measureReal, ← ENNReal.ofReal_mul' measureReal_nonneg]
        --> ⊢ ENNReal.ofReal (l ^ 2 * (128 / t n ^ 7) * ν.real (Metric.closedBall c (t n ^ 7))) ≤ …
        apply ENNReal.ofReal_le_ofReal
        --> ⊢ l ^ 2 * (128 / t n ^ 7) * ν.real (Metric.closedBall c (t n ^ 7)) ≤ 204800 * s * (K + m * l ^ 5) * (1 / 2) ^ n
        have t1 : t n ≤ 1 := mul_le_one₀ s1 (by positivity) (pow_le_one₀ (by norm_num) (by norm_num))
        have := t0 n
        --> this : 0 < t n
        calc _ = 128 * t n * ((l / t n ^ 4) ^ 2 * ν.real (Metric.closedBall c (t n ^ 7))) := by field_simp
          _ ≤ 204800 * t n * (K + m * l ^ 5 * t n) := by
            grw [h.ball hK K0 m0 c (by positivity) (by positivity)]; apply le_of_eq; field_simp; /-> ⊢ 128 * 1600 * (K + t n * m * l ^ 5) = (K + t n * m * l ^ 5) * 204800 -/ ring
          _ ≤ 204800 * t n * (K + m * l ^ 5 * 1) := by gcongr
          _ = _ := by simp only [t]; /-> ⊢ 204800 * (s * (1 / 2) ^ n) * (K + m * l ^ 5 * 1) = 204800 * s * (K + m * l ^ 5) * (1 / 2) ^ n -/ ring
    _ = _ := by
        rw [← ENNReal.ofReal_tsum_of_nonneg (fun _ => by positivity) (summable_geometric_two.mul_left _), tsum_mul_left, tsum_geometric_two]
        --> ⊢ ENNReal.ofReal (204800 * s * (K + m * l ^ 5) * 2) = ENNReal.ofReal (409600 * s * (K + m * l ^ 5))
        congr 1; /-> ⊢ 204800 * s * (K + m * l ^ 5) * 2 = 409600 * s * (K + m * l ^ 5) -/ ring

lemma Dens.coh [SFinite τ] (h : Dens ν τ m) {a e : ℝ} (ha : 0 < a) (he : 0 < e) {P : Space → ℝ} (mP : Measurable P) (P0 : ∀ x, 0 ≤ P x) :
    ∫⁻ x, (∫⁻ c, .ofReal (P c ^ 2 / 2) * .ofReal (ka a (x - c))) ∂ν ≤
      .ofReal (1 + e) * τ univ + .ofReal ((1 + 1 / e) * (4 / a ^ 2)) * ν univ + ∫⁻ c, .ofReal (m * (P c ^ 5 / (15 * π ^ 2))) := by
  have s (μ : Measure Space) [SFinite μ] : ∫⁻ c, ∫⁻ x, .ofReal (ka a (x - c)) ∂μ = μ univ := by
    rw [lintegral_lintegral_swap (by fun_prop), ← lintegral_one]
    --> ⊢ ∫⁻ (y : Space), ∫⁻ (x : Space), ENNReal.ofReal (ka a (y - x)) ∂μ = ∫⁻ (x : Space), 1 ∂μ
    exact lintegral_congr fun x => by simp only [ka_symm a x, ka_lint ha]
  rw [lintegral_lintegral_swap (by fun_prop)]
  --> ⊢ ∫⁻ (y : Space), ∫⁻ (x : Space), ENNReal.ofReal (P y ^ 2 / 2) * ENNReal.ofReal (ka a (x - y)) ∂ν ≤ …
  simp only [lintegral_const_mul' _ _ ENNReal.ofReal_ne_top]
  --> ⊢ ∫⁻ (y : Space), ENNReal.ofReal (P y ^ 2 / 2) * ∫⁻ (a_1 : Space), ENNReal.ofReal (ka a (a_1 - y)) ∂ν ≤ …
  refine (lintegral_mono fun c => h.loc c a ha e he _ (P0 c)).trans ?_
  --> ⊢ ∫⁻ (a_1 : Space), ENNReal.ofReal (1 + e) * ∫⁻ (x : Space), ENNReal.ofReal (ka a (x - a_1)) ∂τ + … * ∫⁻ (x : Space), ENNReal.ofReal (ka a (x - a_1)) ∂ν + ENNReal.ofReal (m * (P a_1 ^ 5 / (15 * π ^ 2))) ≤ ENNReal.ofReal (1 + e) * τ univ + ENNReal.ofReal ((1 + 1 / e) * (4 / a ^ 2)) * ν univ + …
  rw [lintegral_add_right _ (by fun_prop), lintegral_add_right _ (by fun_prop)]
  --> ⊢ ((∫⁻ (a_1 : Space), …) + ∫⁻ (a_1 : Space), …) + ∫⁻ (a : Space), ENNReal.ofReal (m * (P a ^ 5 / (15 * π ^ 2))) ≤ …
  simp only [lintegral_const_mul' _ _ ENNReal.ofReal_ne_top, s, le_rfl]
end

/-- `u` is the Coulomb potential of the density `σ`. -/
structure Pot (σ u : Space → ℝ) : Prop where
  me : Measurable σ
  nn : ∀ x, 0 ≤ σ x
  int : Integrable σ
  ct : Continuous u
  bd : ∃ B, ∀ x, |u x| ≤ B
  green : ∀ a > 0, ∀ y, ∫ x, σ x * wa a (x - y) = ∫ x, u x * ka a (x - y)

namespace Pot
variable {σ u : Space → ℝ} (h : Pot σ u) {a : ℝ}
include h
lemma iw (ha : 0 < a) (y) : Integrable fun x => σ x * wa a (x - y) :=
  h.int.mul_bdd (c := 1 / a) (Measurable.aestronglyMeasurable (by fun_prop)) (.of_forall fun x => by rw [norm_of_nonneg (wa_nn _ _)]; /-> ⊢ wa a (x - y) ≤ 1 / a -/ exact wa_le ha _)
lemma iu : Integrable fun x => σ x * u x := let ⟨_, b⟩ := h.bd; h.int.mul_bdd h.ct.aestronglyMeasurable (.of_forall b)
lemma tend (y) : Tendsto (fun a => ∫ x, σ x * wa a (x - y)) (𝓝[>] 0) (𝓝 (u y)) :=
  let ⟨_, b⟩ := h.bd; (ka_approx h.ct b y).congr' (eventually_nhdsWithin_of_forall fun a ha => (h.green a ha y).symm)
lemma le (ha : 0 < a) (y) : ∫ x, σ x * wa a (x - y) ≤ u y := by
  refine ge_of_tendsto (h.tend y) ?_
  --> ⊢ ∀ᶠ (c : ℝ) in 𝓝[>] 0, ∫ (x : Space), σ x * wa a (x - y) ≤ ∫ (x : Space), σ x * wa c (x - y)
  filter_upwards [Ioo_mem_nhdsGT ha] with b ⟨b0, b1⟩
  --> b : ℝ;  b0 : 0 < b;  b1 : b < a
  --> ⊢ ∫ (x : Space), σ x * wa a (x - y) ≤ ∫ (x : Space), σ x * wa b (x - y)
  exact integral_mono (h.iw ha y) (h.iw b0 y) fun x => by have := h.nn x; simp only [wa]; /-> x : Space;  this : 0 ≤ σ x  ⊢ σ x * (1 / √(‖x - y‖ ^ 2 + a ^ 2)) ≤ σ x * (1 / √(‖x - y‖ ^ 2 + b ^ 2)) -/ gcongr
lemma u0 (y) : 0 ≤ u y := (integral_nonneg fun x => mul_nonneg (h.nn x) (wa_nn _ _)).trans (h.le one_pos y)
lemma newton (y) : ∫⁻ x, .ofReal (σ x * (1 / ‖x - y‖)) = .ofReal (u y) := by
  have t := tendsto_one_div_add_atTop_nhds_zero_nat (𝕜 := ℝ)
  --> t : Tendsto (fun n => 1 / (↑n + 1)) atTop (𝓝 0)
  have := h.me
  --> this : Measurable σ
  refine tendsto_nhds_unique (lintegral_tendsto_of_tendsto_of_monotone (f := fun (n : ℕ) x => .ofReal (σ x * wa (1 / (n + 1)) (x - y)))
    (by fun_prop) (.of_forall fun x i j ij => by have := h.nn x; simp only [wa]; gcongr) ((Measure.ae_ne volume y).mono fun x hx => ?_)) ?_
  --> x : Space;  hx : x ≠ y
  --> ⊢ Tendsto (fun n => ENNReal.ofReal (σ x * wa (1 / (↑n + 1)) (x - y))) atTop (𝓝 (ENNReal.ofReal (σ x * (1 / ‖x - y‖))))
  · have : ContinuousAt (fun a => wa a (x - y)) 0 := by unfold wa; /-> ⊢ ContinuousAt (fun a => 1 / √(‖x - y‖ ^ 2 + a ^ 2)) 0 -/ fun_prop (disch := simpa [sub_eq_zero])
    exact ENNReal.tendsto_ofReal ((wa_zero _ ▸ this.tendsto.comp t).const_mul _)
  --> ⊢ Tendsto (fun n => ∫⁻ (x : Space), ENNReal.ofReal (σ x * wa (1 / (↑n + 1)) (x - y))) atTop (𝓝 (ENNReal.ofReal (u y)))
  · refine (ENNReal.tendsto_ofReal ((h.tend y).comp (tendsto_nhdsWithin_iff.2 ⟨t, .of_forall fun n => mem_Ioi.2 (by positivity)⟩))).congr fun n => ?_
    --> n : ℕ
    --> ⊢ ENNReal.ofReal (((fun a => ∫ (x : Space), σ x * wa a (x - y)) ∘ fun n => 1 / (↑n + 1)) n) = …
    exact (lint_eq (h.iw (by positivity) y) fun x => mul_nonneg (h.nn x) (wa_nn _ _)).symm
end Pot

variable {N up : ℕ} {ψ : Cfg N → ℝ}
def Repul (x : Cfg N) : ℝ := ∑ i, ∑ j ∈ Finset.Iio i, 1 / ‖x i - x j‖

lemma sum_symm (f : Fin N → Fin N → ℝ) (h : ∀ i j, f i j = f j i) :
    ∑ i, ∑ j, f i j = 2 * ∑ i, ∑ j ∈ Finset.Iio i, f i j + ∑ i, f i i := …  -- left out, as it's proved elsewhere

lemma Pot.onsager {σ u} (h : Pot σ u) {a : ℝ} (ha : 0 < a) (x : Cfg N) (hx : ∀ i j, j < i → x i ≠ x j) :
    N * ∑ i, ∫ y, σ y * wa a (y - x i) ≤ Repul x + N * (1 / a) + N ^ 2 * (∫ y, σ y * u y) / 2 := by
  let μ : Measure Space := ∑ i, Measure.dirac (x i)
  let ν : Measure Space := volume.withDensity fun y => .ofReal (N * σ y)
  have me := h.me
  --> me : Measurable σ
  have r (μ ν : Measure Space) [SFinite μ] [SFinite ν] := energy_rep a μ ν fun x => .of_forall fun y => by positivity
  --> r : ∀ (μ ν : Measure Space) [SFinite μ] [SFinite ν], ∫⁻ (x : Space), ∫⁻ (y : Space), ENNReal.ofReal (wa a (x - y)) ∂ν ∂μ = ∫⁻ (z : ℝ × Space), (∫⁻ (x : Space), ENNReal.ofReal (GK z x) ∂μ) * ∫⁻ (x : Space), ENNReal.ofReal (GK z x) ∂ν ∂GM a
  have pd : 2 * ∫⁻ x, ∫⁻ y, .ofReal (wa a (x - y)) ∂ν ∂μ ≤ ∫⁻ x, ∫⁻ y, .ofReal (wa a (x - y)) ∂μ ∂μ + ∫⁻ x, ∫⁻ y, .ofReal (wa a (x - y)) ∂ν ∂ν := by
    rw [r, r, r, ← lintegral_const_mul' _ _ (by simp), ← lintegral_add_left (by unfold GK; /-> ⊢ Measurable fun z => (∫⁻ (x : Space), ENNReal.ofReal (rexp (-2 * z.1 ^ 2 * ‖x - z.2‖ ^ 2)) ∂μ) * ∫⁻ (x : Space), ENNReal.ofReal (rexp (-2 * z.1 ^ 2 * ‖x - z.2‖ ^ 2)) ∂μ -/ fun_prop)]
    --> ⊢ ∫⁻ (a : ℝ × Space), 2 * ((∫⁻ (x : Space), ENNReal.ofReal (GK a x) ∂μ) * ∫⁻ (x : Space), ENNReal.ofReal (GK a x) ∂ν) ∂GM a ≤ ∫⁻ (a : ℝ × Space), (∫⁻ (x : Space), ENNReal.ofReal (GK a x) ∂μ) * ∫⁻ (x : Space), ENNReal.ofReal (GK a x) ∂μ + (∫⁻ (x : Space), ENNReal.ofReal (GK a x) ∂ν) * ∫⁻ (x : Space), ENNReal.ofReal (GK a x) ∂ν ∂GM a
    refine lintegral_mono fun z => ?_
    --> z : ℝ × Space
    --> ⊢ 2 * ((∫⁻ (x : Space), ENNReal.ofReal (GK z x) ∂μ) * ∫⁻ (x : Space), ENNReal.ofReal (GK z x) ∂ν) ≤ (∫⁻ (x : Space), ENNReal.ofReal (GK z x) ∂μ) * ∫⁻ (x : Space), ENNReal.ofReal (GK z x) ∂μ + (∫⁻ (x : Space), ENNReal.ofReal (GK z x) ∂ν) * ∫⁻ (x : Space), ENNReal.ofReal (GK z x) ∂ν
    generalize ∫⁻ x, .ofReal (GK z x) ∂μ = p; generalize ∫⁻ x, .ofReal (GK z x) ∂ν = q
    --> p q : ℝ≥0∞  ⊢ 2 * (p * q) ≤ p * p + q * q
    cases p; simp; cases q; /-> x✝ : NNReal  ⊢ 2 * (↑x✝ * ∞) ≤ ↑x✝ * ↑x✝ + ∞ * ∞ -/ simp
    --> x✝¹ x✝ : NNReal  ⊢ 2 * (↑x✝¹ * ↑x✝) ≤ ↑x✝¹ * ↑x✝¹ + ↑x✝ * ↑x✝
    rename_i p q; norm_cast; rw [ENNReal.coe_le_coe, ← NNReal.coe_le_coe]; push_cast; /-> p q : NNReal  ⊢ 2 * (↑p * ↑q) ≤ ↑p * ↑p + ↑q * ↑q -/ linarith [sq_nonneg (p - q : ℝ)]
  have lμ (f : Space → ℝ) (f0 : ∀ y, 0 ≤ f y) : ∫⁻ y, .ofReal (f y) ∂μ = .ofReal (∑ i, f (x i)) := by
    simp [μ, ENNReal.ofReal_sum_of_nonneg fun i _ => f0 (x i)]
  have lν (f : Space → ℝ) (f0 : ∀ y, 0 ≤ f y) (i : Integrable fun y => σ y * f y) : ∫⁻ y, .ofReal (f y) ∂ν = .ofReal (N * ∫ y, σ y * f y) := by
    rw [lintegral_withDensity_eq_lintegral_mul_non_measurable _ (by fun_prop) (.of_forall fun _ => ENNReal.ofReal_lt_top), ← integral_const_mul,
      ← lint_eq (i.const_mul _) fun y => by have := f0 y; have := h.nn y; /-> y : Space;  this✝ : 0 ≤ f y;  this : 0 ≤ σ y  ⊢ 0 ≤ ↑N * (σ y * f y) -/ positivity]
    --> ⊢ ∫⁻ (a : Space), ((fun x => ENNReal.ofReal (↑N * σ x)) * fun y => ENNReal.ofReal (f y)) a ∂volume = ∫⁻ (x : Space), ENNReal.ofReal (↑N * (σ x * f x)) ∂volume
    simp only [Pi.mul_apply, ← ENNReal.ofReal_mul' (f0 _), mul_assoc]
  have e (z) : ∫⁻ y, .ofReal (wa a (z - y)) ∂ν = .ofReal (N * ∫ y, σ y * wa a (y - z)) := by
    simp only [wa_symm a z]; /-> ⊢ ∫⁻ (y : Space), ENNReal.ofReal (wa a (y - z)) ∂ν = ENNReal.ofReal (↑N * ∫ (y : Space), σ y * wa a (y - z)) -/ exact lν _ (fun _ => wa_nn _ _) (h.iw ha z)
  have n1 (z) : 0 ≤ ∑ j, wa a (z - x j) := Finset.sum_nonneg fun _ _ => wa_nn _ _
  have n2 : 0 ≤ ∑ i, ∑ j, wa a (x i - x j) := Finset.sum_nonneg fun _ _ => n1 _
  have n3 : 0 ≤ ∫ y, σ y * u y := integral_nonneg fun y => mul_nonneg (h.nn y) (h.u0 y)
  have b : ∫⁻ x, ∫⁻ y, .ofReal (wa a (x - y)) ∂ν ∂ν ≤ .ofReal N * ∫⁻ y, .ofReal (u y) ∂ν := by
    rw [← lintegral_const_mul' _ _ ENNReal.ofReal_ne_top]
    --> ⊢ … ≤ ∫⁻ (a : Space), ENNReal.ofReal ↑N * ENNReal.ofReal (u a) ∂ν
    exact lintegral_mono fun z => by grw [e, h.le ha, ENNReal.ofReal_mul (by simp)]
  grw [b, lν u h.u0 h.iu] at pd
  --> pd : … ≤ … + ENNReal.ofReal ↑N * ENNReal.ofReal (↑N * ∫ (y : Space), σ y * u y)
  simp only [e, fun z => lμ (fun y => wa a (z - y)) fun _ => wa_nn _ _] at pd
  --> pd : 2 * ∫⁻ (x : Space), ENNReal.ofReal (↑N * ∫ (y : Space), σ y * wa a (y - x)) ∂μ ≤ ∫⁻ (x_1 : Space), ENNReal.ofReal (∑ i, wa a (x_1 - x i)) ∂μ + …
  rw [lμ _ n1, lμ _ fun z => mul_nonneg (by simp) (integral_nonneg fun x => mul_nonneg (h.nn x) (wa_nn _ _)),
    show ∀ r : ℝ, 2 * ENNReal.ofReal r = .ofReal (2 * r) by simp] at pd
  --> pd : ENNReal.ofReal (2 * ∑ i, ↑N * ∫ (x_1 : Space), σ x_1 * wa a (x_1 - x i) ∂volume) ≤ ENNReal.ofReal (∑ i, ∑ j, wa a (x i - x j)) + …
  simp (disch := positivity) only [← ENNReal.ofReal_mul, ← ENNReal.ofReal_add, ENNReal.ofReal_le_ofReal_iff] at pd
  --> pd : 2 * ∑ x_1, ↑N * ∫ (x_2 : Space), σ x_2 * wa a (x_2 - x x_1) ∂volume ≤ ∑ i, ∑ j, wa a (x i - x j) + ↑N * (↑N * ∫ (y : Space), σ y * u y)
  rw [sum_symm _ fun _ _ => wa_symm _ _ _, ← Finset.mul_sum] at pd
  --> pd : 2 * (↑N * ∑ i, ∫ (x_1 : Space), σ x_1 * wa a (x_1 - x i) ∂volume) ≤ 2 * ∑ i, ∑ j < i, wa a (x i - x j) + ∑ i, wa a (x i - x i) + …
  have c : ∑ i, ∑ j ∈ Finset.Iio i, wa a (x i - x j) ≤ Repul x :=
    Finset.sum_le_sum fun i _ => Finset.sum_le_sum fun j hj => wa_le' _ (sub_ne_zero.2 (hx i j (by simpa using hj)))
  have d : ∑ i, wa a (x i - x i) ≤ N * (1 / a) := (Finset.sum_le_sum fun i _ => wa_le ha _).trans (by simp)
  have : 0 ≤ N * (1 / a) := by positivity
  linarith

lemma cut_nn (d x) : 0 ≤ cut d x := by unfold cut; positivity
lemma cut_le {d} (h : 0 < d) (x) : cut d x ≤ 1 / d := by unfold cut; gcongr; /-> ⊢ d ≤ max ‖x‖ d -/ simp
lemma cut_le' (d) {x} (h : x ≠ 0) : cut d x ≤ 1 / ‖x‖ := by unfold cut; gcongr; /-> ⊢ ‖x‖ ≤ max ‖x‖ d -/ simp
lemma cut_ct {d} (h : 0 < d) : Continuous (cut d) := by unfold cut; /-> ⊢ Continuous fun x => 1 / max ‖x‖ d -/ fun_prop (disch := intros; /-> x✝ : Space  ⊢ max ‖x✝‖ d ≠ 0 -/ positivity)
lemma cut_lip {d} (h : 0 < d) (x y) : cut d x ≤ cut d y + ‖x - y‖ / (d * d) := by
  have a : 0 < max ‖x‖ d := by positivity
  have b : 0 < max ‖y‖ d := by positivity
  rw [← sub_le_iff_le_add', cut, cut, div_sub_div _ _ a.ne' b.ne', one_mul, mul_one]
  --> ⊢ (max ‖y‖ d - max ‖x‖ d) / (max ‖x‖ d * max ‖y‖ d) ≤ ‖x - y‖ / (d * d)
  gcongr <;> try simp only [le_max_right]
  --> ⊢ max ‖y‖ d - max ‖x‖ d ≤ ‖x - y‖
  exact (le_abs_self _).trans ((abs_max_sub_max_le_abs _ _ _).trans (norm_sub_rev y x ▸ abs_norm_sub_norm_le _ _))

/-- Two nuclei of total charge 1, at `0` and `c`. -/
structure Mol where
  z : ℝ
  c : Space
  z0 : 0 ≤ z
  z1 : 0 ≤ 1 - z
def Mol.V (M : Mol) (x : Space) : ℝ := M.z * (1 / ‖x - 0‖) + (1 - M.z) * (1 / ‖x - M.c‖)
def Mol.W (M : Mol) (d : ℝ) (x : Space) : ℝ := M.z * cut d (x - 0) + (1 - M.z) * cut d (x - M.c)
lemma Mol.W_spec (M : Mol) {d} (h : 0 < d) : Continuous (M.W d) ∧ (∀ x, 0 ≤ M.W d x) ∧ (∀ x, M.W d x ≤ 1 / d) ∧
    (∀ x y, M.W d x ≤ M.W d y + ‖x - y‖ / (d * d)) ∧ ∀ᵐ x, M.W d x ≤ M.V x := by
  have := M.z0; have := M.z1; have := cut_ct h
  --> this✝¹ : 0 ≤ M.z;  this✝ : 0 ≤ 1 - M.z;  this : Continuous (cut d)
  unfold Mol.W Mol.V
  refine ⟨by fun_prop, fun x => by unfold cut; positivity, fun x => ?_, fun x y => ?_, ?_⟩
  --> x : Space  ⊢ M.z * cut d (x - 0) + (1 - M.z) * cut d (x - M.c) ≤ 1 / d
  · grw [cut_le h, cut_le h]; /-> ⊢ M.z * (1 / d) + (1 - M.z) * (1 / d) ≤ 1 / d -/ linarith
  --> x y : Space
  --> ⊢ M.z * cut d (x - 0) + (1 - M.z) * cut d (x - M.c) ≤ M.z * cut d (y - 0) + (1 - M.z) * cut d (y - M.c) + ‖x - y‖ / (d * d)
  · grw [cut_lip h (x - 0) (y - 0), cut_lip h (x - M.c) (y - M.c)]; simp only [sub_sub_sub_cancel_right]; /-> ⊢ M.z * (cut d (y - 0) + ‖x - y‖ / (d * d)) + (1 - M.z) * (cut d (y - M.c) + ‖x - y‖ / (d * d)) ≤ … -/ linarith
  --> ⊢ ∀ᵐ (x : Space), M.z * cut d (x - 0) + (1 - M.z) * cut d (x - M.c) ≤ M.z * (1 / ‖x - 0‖) + (1 - M.z) * (1 / ‖x - M.c‖)
  · filter_upwards [Measure.ae_ne volume 0, Measure.ae_ne volume M.c] with x a b
    --> x : Space;  a : x ≠ 0;  b : x ≠ M.c
    grw [cut_le' d (sub_ne_zero.2 a), cut_le' d (sub_ne_zero.2 b)]

lemma Test.rep (h : Test ψ) : Integrable fun x => Repul x * ψ x ^ 2 := by
  simp only [Repul, Finset.sum_mul]
  --> ⊢ Integrable (fun x => ∑ x_1, ∑ i < x_1, 1 / ‖x x_1 - x i‖ * ψ x ^ 2) volume
  exact integrable_finset_sum _ fun i _ => integrable_finset_sum _ fun j hj =>
    coul_int h i (continuous_apply j) fun x y => Function.update_of_ne (Finset.mem_Iio.1 hj).ne _ _
lemma Test.att (h : Test ψ) (M : Mol) : Integrable fun x : Cfg N => (∑ i, M.V (x i)) * ψ x ^ 2 := by
  simp only [Mol.V, Finset.sum_mul, add_mul, mul_assoc]
  --> ⊢ Integrable (fun x => ∑ x_1, (M.z * (1 / ‖x x_1 - 0‖ * ψ x ^ 2) + (1 - M.z) * (1 / ‖x x_1 - M.c‖ * ψ x ^ 2))) volume
  exact integrable_finset_sum _ fun i _ => ((coul_int h i continuous_const fun _ _ => rfl).const_mul _).add
    ((coul_int h i continuous_const fun _ _ => rfl).const_mul _)

/-- The claim after rescaling lengths by `l = Z^(1/3)`. -/
def Scaled (M : Mol) (l : ℝ) (N up : ℕ) (E : ℝ) : Prop := ∀ ψ : Cfg N → ℝ, Test ψ → Anti up ψ →
  E * l ^ 5 * ∫ x, ψ x ^ 2 ≤ (∫ x, kinetic ψ x) + (∫ x, Repul x * ψ x ^ 2) / l - l ^ 2 * ∫ x : Cfg N, (∑ i, M.V (x i)) * ψ x ^ 2

lemma small {f : ℝ → ℝ} {c : ℝ} (h : ContinuousAt f 0) (h0 : f 0 < c) : ∃ e > 0, f e < c :=
  (h.eventually (gt_mem_nhds h0)).exists_gt

theorem lower (M : Mol) {σ u P : Space → ℝ} (h : Pot σ u) (mP : Measurable P) (P0 : ∀ x, 0 ≤ P x)
    (hP : ∀ᵐ x, M.V x - u x ≤ P x ^ 2 / 2) (iP : Integrable fun x => P x ^ 5 / (15 * π ^ 2)) {E : ℝ}
    (hE : (∫ x, P x ^ 5 / (15 * π ^ 2)) + (∫ x, σ x * u x) / 2 < -E) :
    ∀ᶠ l : ℝ in atTop, ∀ N up : ℕ, N = l ^ 3 → Scaled M l N up E := by
  set I := ∫ x, P x ^ 5 / (15 * π ^ 2) with hI
  have I0 : 0 ≤ I := integral_nonneg fun x => by have := P0 x; simp only [Pi.zero_apply]; /-> x : Space;  this : 0 ≤ P x  ⊢ 0 ≤ P x ^ 5 / (15 * π ^ 2) -/ positivity
  obtain ⟨e, he, hE⟩ := small (f := fun e => (1 + e) ^ 3 * I + (∫ x, σ x * u x) / 2 + 3 * e) (c := -E) (by fun_prop) (by simpa)
  --> e : ℝ;  he : e > 0;  hE : (1 + e) ^ 3 * I + (∫ (x : Space), σ x * u x) / 2 + 3 * e < -E
  obtain ⟨s, s0, hs⟩ : ∃ s > 0, 409600 * s = e / (1 + e) := ⟨e / (1 + e) / 409600, by positivity, by ring⟩
  have s1 : s ≤ 1 := by linarith [(div_le_one (by positivity)).2 (show e ≤ 1 + e by simp)]
  have d0 : 0 < s ^ 7 := by positivity
  obtain ⟨Wc, W0, W1, W2, W3⟩ := M.W_spec d0
  --> Wc : Continuous (M.W (s ^ 7));  W0 : ∀ (x : Space), 0 ≤ M.W (s ^ 7) x
  --> W1 : ∀ (x : Space), M.W (s ^ 7) x ≤ 1 / s ^ 7
  --> W2 : ∀ (x y : Space), M.W (s ^ 7) x ≤ M.W (s ^ 7) y + ‖x - y‖ / (s ^ 7 * s ^ 7)
  --> W3 : ∀ᵐ (x : Space), M.W (s ^ 7) x ≤ M.V x
  obtain ⟨a, ha, hW⟩ : ∃ a > 0, ∀ x, .ofReal (M.W (s ^ 7) x - e - ∫ y, σ y * wa a (y - x)) ≤
      ∫⁻ c, .ofReal (P c ^ 2 / 2) * .ofReal (ka a (x - c)) := by
    generalize s ^ 7 = d at *
    --> d : ℝ;  d0 : 0 < d;  Wc : Continuous (M.W d);  W0 : ∀ (x : Space), 0 ≤ M.W d x
    --> W1 : ∀ (x : Space), M.W d x ≤ 1 / d;  W2 : ∀ (x y : Space), M.W d x ≤ M.W d y + ‖x - y‖ / (d * d)
    --> W3 : ∀ᵐ (x : Space), M.W d x ≤ M.V x
    --> ⊢ ∃ a > 0, ∀ (x : Space), ENNReal.ofReal (M.W d x - e - ∫ (y : Space), σ y * wa a (y - x)) ≤ …
    let g (y : Space) := min (1 / d) (‖y‖ / (d * d))
    have gb (y) : |g y| ≤ 1 / d := by rw [abs_of_nonneg (by positivity)]; /-> ⊢ g y ≤ 1 / d -/ exact min_le_left _ _
    obtain ⟨a, h1, ha⟩ := (((ka_approx (by fun_prop) gb 0).eventually (gt_mem_nhds (show g 0 < e by simp [g, he]))).and self_mem_nhdsWithin).exists
    --> a : ℝ;  h1 : ∫ (x : Space), g x * ka a (x - 0) < e;  ha : 0 < a
    refine ⟨a, ha, fun x => ?_⟩
    --> x : Space
    have i {f : Space → ℝ} {B} (c : Continuous f) (b : ∀ y, |f y| ≤ B) := (ka_int ha x).bdd_mul c.aestronglyMeasurable (.of_forall b)
    --> i : ∀ {f : Space → ℝ} {B : ℝ}, Continuous f → (∀ (y : Space), |f y| ≤ B) → Integrable (fun x_1 => f x_1 * ka a (x_1 - x)) volume
    obtain ⟨B, hB⟩ := h.bd
    --> B : ℝ;  hB : ∀ (x : Space), |u x| ≤ B
    have i1 := i Wc fun y => (abs_of_nonneg (W0 y)).trans_le (W1 y)
    --> i1 : Integrable (fun x_1 => M.W d x_1 * ka a (x_1 - x)) volume
    have i2 := i (f := fun y => g (y - x)) (by fun_prop) fun _ => gb _
    --> i2 : Integrable (fun x_1 => g (x_1 - x) * ka a (x_1 - x)) volume
    have := integral_mono ((ka_int ha x).const_mul (M.W d x)) (i1.add i2) fun y => by
      --> y : Space
      --> ⊢ M.W d x * ka a (y - x) ≤ ((fun x_1 => M.W d x_1 * ka a (x_1 - x)) + fun x_1 => g (x_1 - x) * ka a (x_1 - x)) y
      simp only [Pi.add_apply, ← add_mul]
      --> ⊢ M.W d x * ka a (y - x) ≤ (M.W d y + g (y - x)) * ka a (y - x)
      refine mul_le_mul_of_nonneg_right ?_ (ka_nn _ _)
      --> ⊢ M.W d x ≤ M.W d y + g (y - x)
      rw [← sub_le_iff_le_add']; /-> ⊢ M.W d x - M.W d y ≤ g (y - x) -/ exact le_min (by linarith [W0 y, W1 x]) (by rw [norm_sub_rev]; /-> ⊢ M.W d x - M.W d y ≤ ‖x - y‖ / (d * d) -/ linarith [W2 x y])
    --> this : ∫ (x_1 : Space), M.W d x * ka a (x_1 - x) ≤ ∫ (x_1 : Space), ((fun x_2 => M.W d x_2 * ka a (x_2 - x)) + fun x_2 => g (x_2 - x) * ka a (x_2 - x)) x_1
    rw [integral_add' i1 i2, integral_const_mul, ka_integral ha, integral_sub_right_eq_self fun y => g y * ka a y] at this
    --> this : M.W d x * 1 ≤ (∫ (a_1 : Space), M.W d a_1 * ka a (a_1 - x)) + ∫ (x : Space), g x * ka a x ∂volume
    simp only [sub_zero] at h1
    --> h1 : ∫ (x : Space), g x * ka a x < e
    refine le_trans (ENNReal.ofReal_le_ofReal ?_) ((ofReal_int_le volume fun y => M.W d y * ka a (y - x) - u y * ka a (y - x)).trans (lintegral_mono_ae ?_))
    --> ⊢ M.W d x - e - ∫ (y : Space), σ y * wa a (y - x) ≤ ∫ (x_1 : Space), M.W d x_1 * ka a (x_1 - x) - u x_1 * ka a (x_1 - x)
    · rw [integral_sub i1 (i h.ct hB), h.green a ha]; /-> ⊢ M.W d x - e - ∫ (x_1 : Space), u x_1 * ka a (x_1 - x) ≤ (∫ (a_1 : Space), M.W d a_1 * ka a (a_1 - x)) - ∫ (a_1 : Space), u a_1 * ka a (a_1 - x) -/ linarith
    --> ⊢ ∀ᵐ (a_1 : Space), ENNReal.ofReal (M.W d a_1 * ka a (a_1 - x) - u a_1 * ka a (a_1 - x)) ≤ ENNReal.ofReal (P a_1 ^ 2 / 2) * ENNReal.ofReal (ka a (x - a_1))
    filter_upwards [hP, W3] with y a b
    --> ha : 0 < a✝
    --> i : ∀ {f : Space → ℝ} {B : ℝ}, Continuous f → (∀ (y : Space), |f y| ≤ B) → Integrable (fun x_1 => f x_1 * ka a✝ (x_1 - x)) volume
    --> i1 : Integrable (fun x_1 => M.W d x_1 * ka a✝ (x_1 - x)) volume
    --> i2 : Integrable (fun x_1 => g (x_1 - x) * ka a✝ (x_1 - x)) volume
    --> this : M.W d x * 1 ≤ (∫ (a : Space), M.W d a * ka a✝ (a - x)) + ∫ (x : Space), g x * ka a✝ x ∂volume
    --> h1 : ∫ (x : Space), g x * ka a✝ x < e;  y : Space;  a : M.V y - u y ≤ P y ^ 2 / 2
    --> b : M.W d y ≤ M.V y
    --> ⊢ ENNReal.ofReal (M.W d y * ka a✝ (y - x) - u y * ka a✝ (y - x)) ≤ ENNReal.ofReal (P y ^ 2 / 2) * ENNReal.ofReal (ka a✝ (x - y))
    rw [← sub_mul, ENNReal.ofReal_mul' (ka_nn _ _), ka_symm]; gcongr; /-> ⊢ M.W d y - u y ≤ P y ^ 2 / 2 -/ linarith
  obtain ⟨C, C0, hC⟩ : ∃ C > 0, (1 + 1 / e) * (4 / a ^ 2) = (1 + e) ^ 2 * C := ⟨(1 + 1 / e) * (4 / a ^ 2) / (1 + e) ^ 2, by positivity, by field_simp⟩
  filter_upwards [eventually_ge_atTop 1, eventually_ge_atTop ((C + 1 / a) / e)] with l l1 l2 N up hN ψ t an
  --> l : ℝ;  l1 : 1 ≤ l;  l2 : (C + 1 / a) / e ≤ l;  N up : ℕ;  hN : ↑N = l ^ 3;  ψ : Cfg N → ℝ
  --> t : Test ψ;  an : Anti up ψ
  --> ⊢ E * l ^ 5 * ∫ (x : Cfg N), ψ x ^ 2 ≤ (∫ (x : Fin N → Space), kinetic ψ x) + (∫ (x : Cfg N), Repul x * ψ x ^ 2) / l - l ^ 2 * ∫ (x : Cfg N), (∑ i, M.V (x i)) * ψ x ^ 2
  have l0 : 0 < l := by linarith
  have D := dens t an
  --> D : Dens (OM fun x x_1 => ψ x_1 ^ 2) (OM (kin ψ)) (∫ (x : Cfg N), ψ x ^ 2)
  have ct := t.ct; have := h.me; have z0 := M.z0; have z1 := M.z1
  --> ct : Continuous ψ;  this : Measurable σ;  z0 : 0 ≤ M.z;  z1 : 0 ≤ 1 - M.z
  have m0 : 0 ≤ ∫ x, ψ x ^ 2 := by positivity
  have K0 : 0 ≤ ∫ x, kinetic ψ x := integral_nonneg kinetic_nn
  have hν : OM (fun _ x => ψ x ^ 2) univ = .ofReal (N * ∫ x, ψ x ^ 2) := by
    rw [← lintegral_one, OM_lint (by fun_prop) (by fun_prop)]; /-> ⊢ ∑ i, ∫⁻ (x : Cfg N), 1 * ENNReal.ofReal (ψ x ^ 2) = ENNReal.ofReal (↑N * ∫ (x : Cfg N), ψ x ^ 2) -/ simp [lint_eq t.sq fun _ => sq_nonneg _]
  --> hν : (OM fun x x_1 => ψ x_1 ^ 2) univ = ENNReal.ofReal (↑N * ∫ (x : Cfg N), ψ x ^ 2)
  have hτ : OM (kin ψ) univ = .ofReal (∫ x, kinetic ψ x) := by
    rw [← lintegral_one, OM_lint t.kin_ct (by fun_prop)]; simp only [one_mul, lint_eq (t.kin _) (kin_nn _)]
    --> ⊢ ∑ x, ENNReal.ofReal (∫ (x_1 : Cfg N), kin ψ x x_1) = ENNReal.ofReal (∫ (x : Fin N → Space), kinetic ψ x)
    rw [← ENNReal.ofReal_sum_of_nonneg fun i _ => integral_nonneg (kin_nn i), ← integral_finset_sum _ fun i _ => t.kin i]; /-> ⊢ ENNReal.ofReal (∫ (a : Cfg N), ∑ i, kin ψ i a) = ENNReal.ofReal (∫ (x : Fin N → Space), kinetic ψ x) -/ rfl
  have : IsFiniteMeasure (OM fun _ x => ψ x ^ 2) := ⟨hν ▸ ENNReal.ofReal_lt_top⟩
  --> this : IsFiniteMeasure (OM fun x x_1 => ψ x_1 ^ 2)
  have : IsFiniteMeasure (OM (kin ψ)) := ⟨hτ ▸ ENNReal.ofReal_lt_top⟩
  let U (x) := ∫ y, σ y * wa a (y - x)
  have mU : Measurable U := (StronglyMeasurable.integral_prod_right (f := fun x y => σ y * wa a (y - x)) (Measurable.stronglyMeasurable (by fun_prop))).measurable
  set m := ∫ x, ψ x ^ 2; set K := ∫ x, kinetic ψ x
  --> ⊢ E * l ^ 5 * m ≤ K + (∫ (x : Cfg N), Repul x * ψ x ^ 2) / l - l ^ 2 * ∫ (x : Cfg N), (∑ i, M.V (x i)) * ψ x ^ 2
  have A : ∫⁻ x, .ofReal (l ^ 2 * (M.W (s ^ 7) x - e - U x)) ∂OM (fun _ x => ψ x ^ 2) ≤ .ofReal (K / (1 + e) + C * N * m + m * l ^ 5 * (1 + e) ^ 3 * I) := by
    have c := D.coh ha he (P := fun x => (1 + e) * l * P x) (by fun_prop) fun x => by have := P0 x; /-> x : Space;  this : 0 ≤ P x  ⊢ 0 ≤ (1 + e) * l * P x -/ positivity
    --> c : (∫⁻ (x : Space), ∫⁻ (c : Space), ENNReal.ofReal (((1 + e) * l * P c) ^ 2 / 2) * ENNReal.ofReal (ka a (x - c)) ∂OM fun x x_1 => ψ x_1 ^ 2) ≤ ENNReal.ofReal (1 + e) * (OM (kin ψ)) univ + ENNReal.ofReal ((1 + 1 / e) * (4 / a ^ 2)) * (OM fun x x_1 => ψ x_1 ^ 2) univ + ∫⁻ (c : Space), ENNReal.ofReal (m * (((1 + e) * l * P c) ^ 5 / (15 * π ^ 2)))
    rw [← ENNReal.mul_le_mul_iff_right (a := .ofReal ((1 + e) ^ 2)) (by positivity) ENNReal.ofReal_ne_top, ← lintegral_const_mul' _ _ ENNReal.ofReal_ne_top]
    --> ⊢ (∫⁻ (a : Space), ENNReal.ofReal ((1 + e) ^ 2) * ENNReal.ofReal (l ^ 2 * (M.W (s ^ 7) a - e - U a)) ∂OM fun x x_1 => ψ x_1 ^ 2) ≤ ENNReal.ofReal ((1 + e) ^ 2) * …
    refine le_trans (lintegral_mono fun x => ?_) (c.trans_eq ?_)
    --> x : Space
    --> ⊢ ENNReal.ofReal ((1 + e) ^ 2) * ENNReal.ofReal (l ^ 2 * (M.W (s ^ 7) x - e - U x)) ≤ ∫⁻ (c : Space), ENNReal.ofReal (((1 + e) * l * P c) ^ 2 / 2) * ENNReal.ofReal (ka a (x - c))
    · simp only [mul_pow, mul_div_assoc, mul_assoc, ENNReal.ofReal_mul (sq_nonneg _), lintegral_const_mul' _ _ ENNReal.ofReal_ne_top]
      --> ⊢ ENNReal.ofReal ((1 + e) ^ 2) * (ENNReal.ofReal (l ^ 2) * ENNReal.ofReal (M.W (s ^ 7) x - e - U x)) ≤ ENNReal.ofReal ((1 + e) ^ 2) * (ENNReal.ofReal (l ^ 2) * ∫⁻ (a_1 : Space), ENNReal.ofReal (P a_1 ^ 2 / 2) * ENNReal.ofReal (ka a (x - a_1)))
      gcongr; /-> ⊢ ENNReal.ofReal (M.W (s ^ 7) x - e - U x) ≤ ∫⁻ (a_1 : Space), ENNReal.ofReal (P a_1 ^ 2 / 2) * ENNReal.ofReal (ka a (x - a_1)) -/ exact hW x
    --> ⊢ ENNReal.ofReal (1 + e) * (OM (kin ψ)) univ + ENNReal.ofReal ((1 + 1 / e) * (4 / a ^ 2)) * (OM fun x x_1 => ψ x_1 ^ 2) univ + ∫⁻ (c : Space), ENNReal.ofReal (m * (((1 + e) * l * P c) ^ 5 / (15 * π ^ 2))) = …
    simp only [mul_pow _ (P _), mul_div_assoc]
    --> ⊢ … + ∫⁻ (c : Space), ENNReal.ofReal (m * (((1 + e) * l) ^ 5 * (P c ^ 5 / (15 * π ^ 2)))) = …
    rw [hν, hτ, hC, lint_eq ((iP.const_mul _).const_mul _) fun x => by have := P0 x; positivity, integral_const_mul, integral_const_mul, ← hI]
    --> ⊢ ENNReal.ofReal (1 + e) * ENNReal.ofReal K + ENNReal.ofReal ((1 + e) ^ 2 * C) * ENNReal.ofReal (↑N * m) + ENNReal.ofReal (m * (((1 + e) * l) ^ 5 * I)) = …
    simp (disch := positivity) only [← ENNReal.ofReal_mul, ← ENNReal.ofReal_add]
    --> ⊢ ENNReal.ofReal ((1 + e) * K + (1 + e) ^ 2 * C * (↑N * m) + m * (((1 + e) * l) ^ 5 * I)) = ENNReal.ofReal ((1 + e) ^ 2 * …)
    congr 1; /-> ⊢ … + m * (((1 + e) * l) ^ 5 * I) = (1 + e) ^ 2 * … -/ field_simp
  --> A : (∫⁻ (x : Space), ENNReal.ofReal (l ^ 2 * (M.W (s ^ 7) x - e - U x)) ∂OM fun x x_1 => ψ x_1 ^ 2) ≤ ENNReal.ofReal (K / (1 + e) + C * ↑N * m + m * l ^ 5 * (1 + e) ^ 3 * I)
  have B : ∫⁻ x, .ofReal (l ^ 2 * (M.V x - e - U x)) ∂OM (fun _ x => ψ x ^ 2) ≤ .ofReal (K + C * N * m + m * l ^ 5 * ((1 + e) ^ 3 * I + e / (1 + e))) := by
    have (x : Space) : ENNReal.ofReal (l ^ 2 * (M.V x - e - U x)) ≤ .ofReal (l ^ 2 * (M.W (s ^ 7) x - e - U x)) +
        .ofReal M.z * .ofReal (l ^ 2 * (1 / ‖x - 0‖ - cut (s ^ 7) (x - 0))) + .ofReal (1 - M.z) * .ofReal (l ^ 2 * (1 / ‖x - M.c‖ - cut (s ^ 7) (x - M.c))) := by
      grw [← ENNReal.ofReal_mul z0, ← ENNReal.ofReal_mul z1, ← ENNReal.ofReal_add_le, ← ENNReal.ofReal_add_le]
      --> ⊢ … ≤ ENNReal.ofReal (l ^ 2 * (M.W (s ^ 7) x - e - U x) + M.z * … + (1 - M.z) * …)
      apply le_of_eq; congr 1; unfold Mol.V Mol.W; /-> ⊢ l ^ 2 * (M.z * (1 / ‖x - 0‖) + (1 - M.z) * (1 / ‖x - M.c‖) - e - U x) = l ^ 2 * (M.z * cut (s ^ 7) (x - 0) + (1 - M.z) * cut (s ^ 7) (x - M.c) - e - U x) + … + … -/ ring
    have c := cut_ct d0
    --> c : Continuous (cut (s ^ 7))
    refine (lintegral_mono this).trans ?_
    --> ⊢ (∫⁻ (a : Space), ENNReal.ofReal (l ^ 2 * (M.W (s ^ 7) a - e - U a)) + ENNReal.ofReal M.z * ENNReal.ofReal (l ^ 2 * (1 / ‖a - 0‖ - cut (s ^ 7) (a - 0))) + ENNReal.ofReal (1 - M.z) * ENNReal.ofReal (l ^ 2 * (1 / ‖a - M.c‖ - cut (s ^ 7) (a - M.c))) ∂OM fun x x_1 => ψ x_1 ^ 2) ≤ …
    rw [lintegral_add_right _ (by fun_prop), lintegral_add_right _ (by fun_prop)]
    --> ⊢ (((∫⁻ (a : Space), … ∂OM fun x x_1 => ψ x_1 ^ 2) + ∫⁻ (a : Space), … ∂OM fun x x_1 => ψ x_1 ^ 2) + ∫⁻ (a : Space), … ∂OM fun x x_1 => ψ x_1 ^ 2) ≤ …
    simp only [lintegral_const_mul' _ _ ENNReal.ofReal_ne_top]
    --> ⊢ ((… + ENNReal.ofReal M.z * ∫⁻ (a : Space), … ∂OM fun x x_1 => ψ x_1 ^ 2) + ENNReal.ofReal (1 - M.z) * ∫⁻ (a : Space), … ∂OM fun x x_1 => ψ x_1 ^ 2) ≤ …
    grw [A, D.sing hτ K0 m0 _ s0 s1 l0, D.sing hτ K0 m0 _ s0 s1 l0, hs]
    --> ⊢ ENNReal.ofReal (K / (1 + e) + C * ↑N * m + m * l ^ 5 * (1 + e) ^ 3 * I) + ENNReal.ofReal M.z * ENNReal.ofReal (e / (1 + e) * (K + m * l ^ 5)) + ENNReal.ofReal (1 - M.z) * ENNReal.ofReal (e / (1 + e) * (K + m * l ^ 5)) ≤ …
    simp (disch := positivity) only [← ENNReal.ofReal_mul, ← ENNReal.ofReal_add]
    --> ⊢ ENNReal.ofReal (K / (1 + e) + C * ↑N * m + m * l ^ 5 * (1 + e) ^ 3 * I + M.z * (e / (1 + e) * (K + m * l ^ 5)) + (1 - M.z) * (e / (1 + e) * (K + m * l ^ 5))) ≤ …
    apply le_of_eq; congr 1; field_simp; /-> ⊢ K + (1 + e) * C * ↑N * m + (1 + e) ^ 4 * m * l ^ 5 * I + e * M.z * (K + m * l ^ 5) + e * (K + m * l ^ 5) * (1 - M.z) = (1 + e) * (K + C * ↑N * m) + m * l ^ 5 * ((1 + e) ^ 4 * I + e) -/ ring
  --> B : (∫⁻ (x : Space), ENNReal.ofReal (l ^ 2 * (M.V x - e - U x)) ∂OM fun x x_1 => ψ x_1 ^ 2) ≤ ENNReal.ofReal (K + C * ↑N * m + m * l ^ 5 * ((1 + e) ^ 3 * I + e / (1 + e)))
  set c := l ^ 2 * (1 / a) + l ^ 5 * ((∫ y, σ y * u y) / 2 + e) with hc
  have F : .ofReal (∫ x : Cfg N, l ^ 2 * ((∑ i, M.V (x i)) * ψ x ^ 2) - Repul x * ψ x ^ 2 / l - c * ψ x ^ 2) ≤
      ∫⁻ x, .ofReal (l ^ 2 * (M.V x - e - U x)) ∂OM (fun _ x => ψ x ^ 2) := by
    rw [OM_lint (by fun_prop) (by unfold Mol.V; fun_prop), ← lintegral_finset_sum _ fun i _ => by unfold Mol.V; /-> i : Fin N;  x✝ : i ∈ Finset.univ  ⊢ Measurable fun x => ENNReal.ofReal (l ^ 2 * (M.z * (1 / ‖x i - 0‖) + (1 - M.z) * (1 / ‖x i - M.c‖) - e - U (x i))) * ENNReal.ofReal (ψ x ^ 2) -/ fun_prop]
    --> ⊢ … ≤ ∫⁻ (a : Cfg N), ∑ b, ENNReal.ofReal (l ^ 2 * (M.V (a b) - e - U (a b))) * ENNReal.ofReal (ψ a ^ 2)
    refine (ofReal_int_le _ _).trans (lintegral_mono_ae ?_)
    --> ⊢ ∀ᵐ (a : Cfg N), ENNReal.ofReal (l ^ 2 * ((∑ i, M.V (a i)) * ψ a ^ 2) - Repul a * ψ a ^ 2 / l - c * ψ a ^ 2) ≤ …
    have : ∀ᵐ x : Cfg N, ∀ i j, j < i → x i ≠ x j := by
      simp only [ae_all_iff]; /-> ⊢ ∀ (i i_1 : Fin N), i_1 < i → ∀ᵐ (a : Cfg N), a i ≠ a i_1 -/ exact fun i j ij => ae_off i (continuous_apply j) fun x y => Function.update_of_ne ij.ne _ _
    filter_upwards [this] with x hx
    --> x : Cfg N;  hx : ∀ (i j : Fin N), j < i → x i ≠ x j
    --> ⊢ ENNReal.ofReal (l ^ 2 * ((∑ i, M.V (x i)) * ψ x ^ 2) - Repul x * ψ x ^ 2 / l - c * ψ x ^ 2) ≤ ∑ b, ENNReal.ofReal (l ^ 2 * (M.V (x b) - e - U (x b))) * ENNReal.ofReal (ψ x ^ 2)
    simp only [← ENNReal.ofReal_mul' (sq_nonneg _)]
    --> ⊢ … ≤ ∑ x_1, ENNReal.ofReal (l ^ 2 * (M.V (x x_1) - e - U (x x_1)) * ψ x ^ 2)
    refine le_trans (ENNReal.ofReal_le_ofReal ?_) (Finset.le_sum_of_subadditive ENNReal.ofReal (by simp) (fun _ _ => ENNReal.ofReal_add_le) _ _)
    --> ⊢ … - c * ψ x ^ 2 ≤ ∑ i, l ^ 2 * (M.V (x i) - e - U (x i)) * ψ x ^ 2
    have o : l ^ 2 * ∑ i, U (x i) + l ^ 5 * e - c ≤ Repul x / l := by
      have := h.onsager ha x hx
      --> this : ↑N * ∑ i, ∫ (y : Space), σ y * wa a (y - x i) ≤ Repul x + ↑N * (1 / a) + (↑N ^ 2 * ∫ (y : Space), σ y * u y) / 2
      rw [hN] at this; rw [le_div_iff₀ l0, hc]; /-> this : l ^ 3 * … ≤ Repul x + l ^ 3 * (1 / a) + ((l ^ 3) ^ 2 * ∫ (y : Space), σ y * u y) / 2  ⊢ (l ^ 2 * ∑ i, U (x i) + l ^ 5 * e - (l ^ 2 * (1 / a) + l ^ 5 * ((∫ (y : Space), σ y * u y) / 2 + e))) * l ≤ Repul x -/ linarith
    simp only [← Finset.sum_mul, ← Finset.mul_sum, Finset.sum_sub_distrib, Finset.sum_const, Finset.card_univ, Fintype.card_fin, nsmul_eq_mul, hN]
    --> ⊢ … ≤ l ^ 2 * (∑ i, M.V (x i) - l ^ 3 * e - ∑ x_1, U (x x_1)) * ψ x ^ 2
    linear_combination ψ x ^ 2 * o
  --> F : ENNReal.ofReal (∫ (x : Cfg N), l ^ 2 * ((∑ i, M.V (x i)) * ψ x ^ 2) - Repul x * ψ x ^ 2 / l - c * ψ x ^ 2) ≤ ∫⁻ (x : Space), ENNReal.ofReal (l ^ 2 * (M.V x - e - U x)) ∂OM fun x x_1 => ψ x_1 ^ 2
  have G := (ENNReal.ofReal_le_ofReal_iff (by positivity)).1 (F.trans B)
  --> G : ∫ (x : Cfg N), l ^ 2 * ((∑ i, M.V (x i)) * ψ x ^ 2) - Repul x * ψ x ^ 2 / l - c * ψ x ^ 2 ≤ K + C * ↑N * m + m * l ^ 5 * ((1 + e) ^ 3 * I + e / (1 + e))
  rw [integral_sub (by exact ((t.att M).const_mul _).sub (t.rep.div_const _)) (t.sq.const_mul _), integral_sub ((t.att M).const_mul _) (t.rep.div_const _),
    integral_const_mul, integral_const_mul, integral_div, hN, hc] at G
  --> G : (l ^ 2 * ∫ (a : Cfg N), (∑ i, M.V (a i)) * ψ a ^ 2) - (∫ (a : Cfg N), Repul a * ψ a ^ 2) / l - (l ^ 2 * (1 / a) + l ^ 5 * ((∫ (y : Space), σ y * u y) / 2 + e)) * ∫ (a : Cfg N), ψ a ^ 2 ∂volume ≤ K + C * l ^ 3 * m + …
  grw [div_le_self he.le (by linarith)] at G
  --> G : … ≤ K + C * l ^ 3 * m + m * l ^ 5 * ((1 + e) ^ 3 * I + e)
  have H : C * l ^ 3 + l ^ 2 * (1 / a) ≤ l ^ 5 * e := by
    rw [div_le_iff₀ he] at l2
    --> l2 : C + 1 / a ≤ l * e
    grw [pow_le_pow_right₀ l1 (show 3 ≤ 4 by simp), pow_le_pow_right₀ l1 (show 2 ≤ 4 by simp)]
    --> ⊢ C * l ^ 4 + l ^ 4 * (1 / a) ≤ l ^ 5 * e
    linear_combination l ^ 4 * l2
  linear_combination G + m * H + m * l ^ 5 * hE.le

lemma scaled_iff (M : Mol) {l : ℝ} (hl : 0 < l) (E : ℝ) :
    EnergyAtLeast N up [(M.z * l ^ 3, 0), ((1 - M.z) * l ^ 3, l⁻¹ • M.c)] (E * l ^ 7) ↔ Scaled M l N up E := by
  have T {ψ : Cfg N → ℝ} (h : Test ψ) {s : ℝ} (hs : 0 < s) : Test fun x => ψ (s • x) := ⟨h.cd.comp (by fun_prop), h.cs.comp_smul hs.ne'⟩
  have A {ψ : Cfg N → ℝ} (h : Anti up ψ) (s : ℝ) : Anti up fun x => ψ (s • x) := fun i j a b x => h i j a b (s • x)
  have key {ψ : Cfg N → ℝ} (t : Test ψ) : (E * l ^ 7 * ∫ x, ψ (l • x) ^ 2 ≤
      ∫ x, (kinetic (fun x => ψ (l • x)) x + potential [(M.z * l ^ 3, 0), ((1 - M.z) * l ^ 3, l⁻¹ • M.c)] x * ψ (l • x) ^ 2)) ↔
      E * l ^ 5 * ∫ x, ψ x ^ 2 ≤ (∫ x, kinetic ψ x) + (∫ x, Repul x * ψ x ^ 2) / l - l ^ 2 * ∫ x : Cfg N, (∑ i, M.V (x i)) * ψ x ^ 2 := by
    let F (x : Cfg N) := kinetic ψ x + Repul x * ψ x ^ 2 / l - l ^ 2 * ((∑ i, M.V (x i)) * ψ x ^ 2)
    have n (x y : Space) : ‖l • x - y‖ = l * ‖x - l⁻¹ • y‖ := by
      rw [← norm_smul_of_nonneg hl.le, smul_sub, smul_inv_smul₀ hl.ne']
    have e (x) : kinetic (fun x => ψ (l • x)) x + potential [(M.z * l ^ 3, 0), ((1 - M.z) * l ^ 3, l⁻¹ • M.c)] x * ψ (l • x) ^ 2 = l ^ 2 * F (l • x) := by
      have a : kinetic (fun x => ψ (l • x)) x = l ^ 2 * kinetic ψ (l • x) := by
        simp [kinetic, fderiv_comp_smul, Finset.mul_sum, mul_pow, mul_div_assoc]
      have b : potential [(M.z * l ^ 3, 0), ((1 - M.z) * l ^ 3, l⁻¹ • M.c)] x = l * Repul (l • x) - l ^ 4 * ∑ i, M.V ((l • x) i) := by
        simp only [potential, Repul, Finset.mul_sum, Finset.sum_sub_distrib, Mol.V, Pi.smul_apply, n, inv_smul_smul₀ hl.ne']
        --> ⊢ ∑ x_1, ∑ j < x_1, 1 / ‖x x_1 - x j‖ - ∑ x_1, (List.map (fun n => n.1 / ‖x x_1 - n.2‖) …).sum = ∑ x_1, ∑ i < x_1, l * (1 / (l * ‖x x_1 - x i‖)) - ∑ i, l ^ 4 * (M.z * (1 / (l * ‖x i - l⁻¹ • 0‖)) + (1 - M.z) * (1 / (l * ‖x i - l⁻¹ • M.c‖)))
        congr 1 <;> refine Finset.sum_congr rfl fun i _ => ?_
        --> i : Fin N;  x✝ : i ∈ Finset.univ
        --> ⊢ ∑ j < i, 1 / ‖x i - x j‖ = ∑ i_1 < i, l * (1 / (l * ‖x i - x i_1‖))
        · exact Finset.sum_congr rfl fun j _ => by field_simp
        --> i : Fin N;  x✝ : i ∈ Finset.univ  ⊢ (List.map (fun n => n.1 / ‖x i - n.2‖) …).sum = …
        · simp; /-> ⊢ M.z * l ^ 3 / ‖x i‖ + (1 - M.z) * l ^ 3 / ‖x i - l⁻¹ • M.c‖ = l ^ 4 * (M.z * (‖x i‖⁻¹ * l⁻¹) + (1 - M.z) * (‖x i - l⁻¹ • M.c‖⁻¹ * l⁻¹)) -/ field_simp
      rw [a, b]; simp only [F]; field_simp; /-> ⊢ l * kinetic ψ (l • x) + (Repul (l • x) - l ^ 3 * ∑ i, M.V ((l • x) i)) * ψ (l • x) ^ 2 = l * kinetic ψ (l • x) + Repul (l • x) * ψ (l • x) ^ 2 - (l ^ 3 * ∑ i, M.V ((l • x) i)) * ψ (l • x) ^ 2 -/ ring
    simp only [e]
    --> ⊢ … ≤ ∫ (x : Fin N → Space), l ^ 2 * F (l • x) ↔ …
    rw [integral_const_mul, Measure.integral_comp_smul volume F, Measure.integral_comp_smul volume fun x => ψ x ^ 2,
      integral_sub (by exact t.kinetic.add (t.rep.div_const _)) ((t.att M).const_mul _), integral_add t.kinetic (t.rep.div_const _),
      integral_div, integral_const_mul, smul_eq_mul, smul_eq_mul, ← mul_assoc (l ^ 2), ← div_le_iff₀' (by positivity)]
    --> ⊢ E * l ^ 7 * (|(l ^ Module.finrank ℝ (Cfg N))⁻¹| * ∫ (x : Cfg N), ψ x ^ 2) / (l ^ 2 * |(l ^ Module.finrank ℝ (Cfg N))⁻¹|) ≤ (∫ (a : Fin N → Space), kinetic ψ a) + (∫ (a : Fin N → Space), Repul a * ψ a ^ 2) / l - l ^ 2 * ∫ (a : Cfg N), (∑ i, M.V (a i)) * ψ a ^ 2 ↔ …
    apply iff_of_eq; congr 1; /-> ⊢ … = E * l ^ 5 * ∫ (x : Cfg N), ψ x ^ 2 -/ field_simp
  refine ⟨fun h ψ t a => (key t).1 (h _ (T t hl).cd (T t hl).cs (A a l)), fun h ψ c s a => ?_⟩
  --> h : Scaled M l N up E;  ψ : (Fin N → Space) → ℝ;  c : ContDiff ℝ ∞ ψ;  s : HasCompactSupport ψ
  --> a : ∀ (i j : Fin N), i ≠ j → (↑i < up ↔ ↑j < up) → ∀ (x : Fin N → Space), ψ (x ∘ ⇑(Equiv.swap i j)) = -ψ x
  --> ⊢ E * l ^ 7 * ∫ (x : Fin N → Space), ψ x ^ 2 ≤ ∫ (x : Fin N → Space), kinetic ψ x + potential … x * ψ x ^ 2
  have t := T ⟨c, s⟩ (inv_pos.2 hl)
  --> t : Test fun x => ψ (l⁻¹ • x)
  simpa only [inv_smul_smul₀ hl.ne'] using (key t).2 (h _ t (A a _))
end
end

section
open MeasureTheory Real Filter Topology Set
open scoped ENNReal ContDiff RealInnerProductSpace
noncomputable section

/-! ## Slater determinants -/

variable {N up : ℕ}
def SG (N up : ℕ) : Finset (Equiv.Perm (Fin N)) := Finset.univ.filter fun p => ∀ a, ((p a).val < up ↔ a.val < up)
def sg (p : Equiv.Perm (Fin N)) : ℝ := ((Equiv.Perm.sign p : ℤ) : ℝ)
lemma sg_sq (p : Equiv.Perm (Fin N)) : sg p * sg p = 1 := by unfold sg; norm_cast; simp
lemma sg_swap (p : Equiv.Perm (Fin N)) {i j} (h : i ≠ j) : sg (p * Equiv.swap i j) = -sg p := by simp [sg, h]
def Sl (up : ℕ) (g : Fin N → Fin N → Space → ℝ) (x : Cfg N) : ℝ := ∑ p ∈ SG N up, sg p * ∏ l, g l (p l) (x l)

lemma sl_int (g h : Fin N → Fin N → Space → ℝ) (i : ∀ l a b, Integrable fun y => g l a y * h l b y) :
    ∫ x, Sl up g x * Sl up h x = ∑ p ∈ SG N up, ∑ q ∈ SG N up, sg p * sg q * ∏ l, ∫ y, g l (p l) y * h l (q l) y := by
  have I (p q : Equiv.Perm (Fin N)) : Integrable fun x : Cfg N => sg p * sg q * ∏ l, g l (p l) (x l) * h l (q l) (x l) :=
    (Integrable.fintype_prod fun l => i l (p l) (q l)).const_mul _
  simp only [Sl, Finset.sum_mul_sum, mul_mul_mul_comm (sg _) (∏ _, _), ← Finset.prod_mul_distrib]
  --> ⊢ ∫ (x : Cfg N), ∑ x_1 ∈ SG N up, ∑ x_2 ∈ SG N up, sg x_1 * sg x_2 * ∏ x_3, g x_3 (x_1 x_3) (x x_3) * h x_3 (x_2 x_3) (x x_3) = …
  rw [integral_finset_sum _ fun p _ => integrable_finset_sum _ fun q _ => I p q]
  --> ⊢ ∑ i ∈ SG N up, ∫ (a : Cfg N), ∑ i_1 ∈ SG N up, sg i * sg i_1 * ∏ l, g l (i l) (a l) * h l (i_1 l) (a l) = …
  refine Finset.sum_congr rfl fun p _ => ?_
  --> p : Equiv.Perm (Fin N);  x✝ : p ∈ SG N up
  --> ⊢ ∫ (a : Cfg N), ∑ i ∈ SG N up, sg p * sg i * ∏ l, g l (p l) (a l) * h l (i l) (a l) = …
  rw [integral_finset_sum _ fun q _ => I p q]
  --> ⊢ ∑ i ∈ SG N up, ∫ (a : Cfg N), … = …
  exact Finset.sum_congr rfl fun q _ => by rw [integral_const_mul, integral_fintype_prod_volume_eq_prod fun l y => g l (p l) y * h l (q l) y]

lemma slater (f : Fin N → Space → ℝ) (t : ∀ a, Test (f a))
    (o : ∀ a b : Fin N, (a.val < up ↔ b.val < up) → ∫ y, f a y * f b y = if a = b then 1 else 0) :
    ∃ (ψ : Cfg N → ℝ) (m : ℝ), Test ψ ∧ Anti up ψ ∧ 0 < m ∧ ∫ x, ψ x ^ 2 = m ∧ ∫ x, kinetic ψ x = m * ∑ a, ∫ y, tau (f a) y ∧
      ∀ A : Space → ℝ, Continuous A → ∫ x : Cfg N, (∑ i, A (x i)) * ψ x ^ 2 = m * ∑ a, ∫ y, A y * f a y ^ 2 ∧
        ∫ x : Cfg N, (∑ i, ∑ j ∈ Finset.Iio i, A (x i) * A (x j)) * ψ x ^ 2 ≤ m * ((∑ a, ∫ y, A y * f a y ^ 2) ^ 2 / 2) := by
  set ψ := Sl up fun _ => f with hψ
  have T : Test ψ := by
    refine ⟨ContDiff.sum fun p _ => contDiff_const.mul (contDiff_prod fun l _ => (t _).cd.comp (contDiff_apply ℝ Space l)),
      .intro (isCompact_univ_pi fun _ => isCompact_iUnion fun a => (t a).cs) fun x hx => ?_⟩
    --> x : Cfg N;  hx : x ∉ univ.pi fun x => ⋃ i, tsupport (f i)  ⊢ ψ x = 0
    simp only [mem_univ_pi, mem_iUnion, not_forall, not_exists] at hx
    --> hx : ∃ x_1, ∀ (x_2 : Fin N), x x_1 ∉ tsupport (f x_2)
    obtain ⟨l, hl⟩ := hx
    --> l : Fin N;  hl : ∀ (x_1 : Fin N), x l ∉ tsupport (f x_1)
    exact Finset.sum_eq_zero fun p _ => mul_eq_zero_of_right _ (Finset.prod_eq_zero (Finset.mem_univ l) (image_eq_zero_of_notMem_tsupport (hl _)))
  have o1 (a) : ∫ y, f a y * f a y = 1 := by simpa using o a a
  have o0 {p q} (hp : p ∈ SG N up) (hq : q ∈ SG N up) {l} (h : p l ≠ q l) : ∫ y, f (p l) y * f (q l) y = 0 := by
    rw [o _ _ (((Finset.mem_filter.1 hp).2 l).trans ((Finset.mem_filter.1 hq).2 l).symm), if_neg h]
  have one (i) (g h : Fin N → Space → ℝ) (I : ∀ a b, Integrable fun y => g a y * h b y) :
      ∫ x, Sl up (fun l => if l = i then g else f) x * Sl up (fun l => if l = i then h else f) x = ∑ p ∈ SG N up, ∫ y, g (p i) y * h (p i) y := by
    rw [sl_int _ _ fun l a b => by split_ifs; /-> l a b : Fin N;  h✝ : l = i  ⊢ Integrable (fun y => g a y * h b y) volume -/ exacts [I a b, (t b).int (t a).ct]]
    --> ⊢ ∑ p ∈ SG N up, ∑ q ∈ SG N up, sg p * sg q * ∏ l, ∫ (y : Space), (if l = i then g else f) (p l) y * (if l = i then h else f) (q l) y = …
    refine Finset.sum_congr rfl fun p hp => ?_
    --> p : Equiv.Perm (Fin N);  hp : p ∈ SG N up
    --> ⊢ ∑ q ∈ SG N up, sg p * sg q * ∏ l, ∫ (y : Space), (if l = i then g else f) (p l) y * (if l = i then h else f) (q l) y = ∫ (y : Space), g (p i) y * h (p i) y
    rw [Finset.sum_eq_single_of_mem p hp, sg_sq, Fintype.prod_eq_single i fun l hl => by simp [hl, o1]]; /-> ⊢ 1 * ∫ (y : Space), (if i = i then g else f) (p i) y * (if i = i then h else f) (p i) y = … -/ simp
    --> ⊢ ∀ b ∈ SG N up, b ≠ p → sg p * sg b * ∏ l, ∫ (y : Space), (if l = i then g else f) (p l) y * (if l = i then h else f) (b l) y = 0
    intro q hq n
    --> q : Equiv.Perm (Fin N);  hq : q ∈ SG N up;  n : q ≠ p
    --> ⊢ sg p * sg q * ∏ l, ∫ (y : Space), (if l = i then g else f) (p l) y * (if l = i then h else f) (q l) y = 0
    obtain ⟨l, a, b⟩ : ∃ l, l ≠ i ∧ p l ≠ q l := by
      contrapose! n; refine Equiv.ext fun l => ?_
      --> n : ∀ (l : Fin N), l ≠ i → p l = q l;  l : Fin N  ⊢ q l = p l
      obtain ⟨k, hk⟩ := p.surjective (q l)
      --> k : Fin N;  hk : p k = q l
      have := q.injective.eq_iff (a := k) (b := l); /-> this : q k = q l ↔ k = l -/ grind
    exact mul_eq_zero_of_right _ (Finset.prod_eq_zero (Finset.mem_univ l) (by simp [a, o0 hp hq b]))
  have tot (c : Fin N → ℝ) : ∑ i, ∑ p ∈ SG N up, c (p i) = (SG N up).card * ∑ a, c a := by
    rw [Finset.sum_comm]; simp only [Equiv.sum_comp]; /-> ⊢ ∑ x ∈ SG N up, ∑ i, c i = ↑(SG N up).card * ∑ i, c i -/ simp
  have mul (A : Space → ℝ) (S : Finset (Fin N)) (x : Cfg N) :
      (∏ l ∈ S, A (x l)) * ψ x ^ 2 = Sl up (fun l => if l ∈ S then fun a y => A y * f a y else f) x * ψ x := by
    rw [sq, ← mul_assoc]; congr 1
    --> ⊢ (∏ l ∈ S, A (x l)) * ψ x = Sl up (fun l => if l ∈ S then fun a y => A y * f a y else f) x
    simp only [hψ, Sl, Finset.mul_sum]; refine Finset.sum_congr rfl fun p _ => ?_
    --> p : Equiv.Perm (Fin N);  x✝ : p ∈ SG N up
    --> ⊢ (∏ l ∈ S, A (x l)) * (sg p * ∏ l, f (p l) (x l)) = sg p * ∏ x_1, (if x_1 ∈ S then fun a y => A y * f a y else f) (p x_1) (x x_1)
    rw [mul_left_comm, ← Fintype.prod_ite_mem, ← Finset.prod_mul_distrib]; congr 2; ext l; /-> l : Fin N  ⊢ (if l ∈ S then A (x l) else 1) * f (p l) (x l) = (if l ∈ S then fun a y => A y * f a y else f) (p l) (x l) -/ split_ifs <;> simp
  refine ⟨ψ, (SG N up).card, T, fun i j n s x => ?_, Nat.cast_pos.2 (Finset.card_pos.2 ⟨1, by simp [SG]⟩), ?_, ?_, fun A cA => ⟨?_, ?_⟩⟩
  --> i j : Fin N;  n : i ≠ j;  s : ↑i < up ↔ ↑j < up;  x : Fin N → Space
  --> ⊢ ψ (x ∘ ⇑(Equiv.swap i j)) = -ψ x
  · simp only [hψ, Sl, ← Finset.sum_neg_distrib]
    --> ⊢ ∑ p ∈ SG N up, sg p * ∏ l, f (p l) ((x ∘ ⇑(Equiv.swap i j)) l) = ∑ x_1 ∈ SG N up, -(sg x_1 * ∏ l, f (x_1 l) (x l))
    refine Finset.sum_equiv (Equiv.mulRight (Equiv.swap i j)) (fun p => ?_) fun p _ => ?_
    --> p : Equiv.Perm (Fin N)  ⊢ p ∈ SG N up ↔ (Equiv.mulRight (Equiv.swap i j)) p ∈ SG N up
    · have (a : Fin N) : (Equiv.swap i j a).val < up ↔ a.val < up := by rw [Equiv.swap_apply_def]; /-> ⊢ ↑(if a = i then j else if a = j then i else a) < up ↔ ↑a < up -/ grind
      simp only [SG, Finset.mem_filter_univ, Equiv.coe_mulRight, Equiv.Perm.mul_apply]
      --> ⊢ (∀ (a : Fin N), ↑(p a) < up ↔ ↑a < up) ↔ ∀ (a : Fin N), ↑(p ((Equiv.swap i j) a)) < up ↔ ↑a < up
      rw [(Equiv.swap i j).surjective.forall]; /-> ⊢ (∀ (x : Fin N), ↑(p ((Equiv.swap i j) x)) < up ↔ ↑((Equiv.swap i j) x) < up) ↔ … -/ simp only [this]
    --> p : Equiv.Perm (Fin N);  x✝ : p ∈ SG N up
    --> ⊢ … = -(sg ((Equiv.mulRight (Equiv.swap i j)) p) * ∏ l, f (((Equiv.mulRight (Equiv.swap i j)) p) l) (x l))
    · rw [← Equiv.prod_comp (Equiv.swap i j)]; /-> ⊢ sg p * ∏ i_1, f (p ((Equiv.swap i j) i_1)) ((x ∘ ⇑(Equiv.swap i j)) ((Equiv.swap i j) i_1)) = … -/ simp [sg_swap p n]
  --> ⊢ ∫ (x : Cfg N), ψ x ^ 2 = ↑(SG N up).card
  · simp only [sq, hψ]
    --> ⊢ ∫ (x : Cfg N), Sl up (fun x => f) x * Sl up (fun x => f) x = ↑(SG N up).card
    rw [sl_int _ _ fun l a b => (t b).int (t a).ct, Finset.cast_card]
    --> ⊢ ∑ p ∈ SG N up, ∑ q ∈ SG N up, sg p * sg q * ∏ l, ∫ (y : Space), f (p l) y * f (q l) y = ∑ x ∈ SG N up, 1
    refine Finset.sum_congr rfl fun p hp => ?_
    --> p : Equiv.Perm (Fin N);  hp : p ∈ SG N up
    --> ⊢ ∑ q ∈ SG N up, sg p * sg q * ∏ l, ∫ (y : Space), f (p l) y * f (q l) y = 1
    rw [Finset.sum_eq_single_of_mem p hp, sg_sq]; /-> ⊢ 1 * ∏ l, ∫ (y : Space), f (p l) y * f (p l) y = 1 -/ simp [o1]
    --> ⊢ ∀ b ∈ SG N up, b ≠ p → sg p * sg b * ∏ l, ∫ (y : Space), f (p l) y * f (b l) y = 0
    intro q hq n
    --> q : Equiv.Perm (Fin N);  hq : q ∈ SG N up;  n : q ≠ p
    --> ⊢ sg p * sg q * ∏ l, ∫ (y : Space), f (p l) y * f (q l) y = 0
    obtain ⟨l, b⟩ := DFunLike.ne_iff.1 n.symm
    --> l : Fin N;  b : p l ≠ q l
    exact mul_eq_zero_of_right _ (Finset.prod_eq_zero (Finset.mem_univ l) (o0 hp hq b))
  --> ⊢ ∫ (x : Fin N → Space), kinetic ψ x = ↑(SG N up).card * ∑ a, ∫ (y : Space), tau (f a) y
  · have d (i k x) : fderiv ℝ ψ x (Pi.single i (EuclideanSpace.single k 1)) = Sl up (fun l => if l = i then fun a => pd k (f a) else f) x := by
      have e (g : Fin N → Space → ℝ) (y) : Sl up (fun l => if l = i then g else f) (Function.update x i y) =
          ∑ p ∈ SG N up, (sg p * ∏ l ∈ Finset.univ.erase i, f (p l) (x l)) * g (p i) y := by
        refine Finset.sum_congr rfl fun p _ => ?_
        --> p : Equiv.Perm (Fin N);  x✝ : p ∈ SG N up
        --> ⊢ sg p * ∏ l, (fun l => if l = i then g else f) l (p l) (Function.update x i y l) = …
        rw [← Finset.prod_erase_mul _ _ (Finset.mem_univ i), mul_assoc]; congr 2
        --> ⊢ ∏ x_1 ∈ Finset.univ.erase i, (fun l => if l = i then g else f) x_1 (p x_1) (Function.update x i y x_1) = …
        · exact Finset.prod_congr rfl fun l hl => by simp [Finset.ne_of_mem_erase hl]
        --> ⊢ (fun l => if l = i then g else f) i (p i) (Function.update x i y i) = g (p i) y
        · simp
      have a := pd_slice T.df x i (x i) k; have b := e (fun a => pd k (f a)) (x i); have c := e f
      --> a : pd k (fun y => ψ (Function.update x i y)) (x i) = (fderiv ℝ ψ (Function.update x i (x i))) (Pi.single i (EuclideanSpace.single k 1))
      --> b : Sl up (fun l => if l = i then fun a => pd k (f a) else f) (Function.update x i (x i)) = ∑ p ∈ SG N up, (sg p * ∏ l ∈ Finset.univ.erase i, f (p l) (x l)) * pd k (f (p i)) (x i)
      --> c : ∀ (y : Space), Sl up (fun l => if l = i then f else f) (Function.update x i y) = ∑ p ∈ SG N up, (sg p * ∏ l ∈ Finset.univ.erase i, f (p l) (x l)) * f (p i) y
      simp only [Function.update_eq_self, ite_self] at a b c
      --> a : pd k (fun y => ψ (Function.update x i y)) (x i) = (fderiv ℝ ψ x) (Pi.single i (EuclideanSpace.single k 1))
      --> b : Sl up … x = …;  c : ∀ (y : Space), Sl up (fun l => f) (Function.update x i y) = …
      rw [← a, b, funext c, pd, (HasFDerivAt.fun_sum fun p _ => ((t _).df _).hasFDerivAt.const_mul _).fderiv]; /-> ⊢ (∑ i_1 ∈ SG N up, (sg i_1 * ∏ l ∈ Finset.univ.erase i, f (i_1 l) (x l)) • fderiv ℝ (f (i_1 i)) (x i)) (EuclideanSpace.single k 1) = ∑ p ∈ SG N up, (sg p * ∏ l ∈ Finset.univ.erase i, f (p l) (x l)) * pd k (f (p i)) (x i) -/ simp [pd]
    rw [← tot]; refine (integral_finset_sum _ fun i _ => T.kin i).trans (Finset.sum_congr rfl fun i _ => ?_)
    --> i : Fin N;  x✝ : i ∈ Finset.univ
    --> ⊢ ∫ (a : Cfg N), kin ψ i a = ∑ p ∈ SG N up, ∫ (y : Space), tau (f (p i)) y
    simp only [kin, tau, fun a => integral_finset_sum (μ := volume) Finset.univ fun k _ => ((t a).pd k).sq.div_const 2]
    --> ⊢ ∫ (a : Cfg N), ∑ k, (fderiv ℝ ψ a) (Pi.single i (EuclideanSpace.single k 1)) ^ 2 / 2 = ∑ p ∈ SG N up, ∑ i_1, ∫ (a : Space), pd i_1 (f (p i)) a ^ 2 / 2
    rw [integral_finset_sum _ fun k _ => (T.der _).sq.div_const 2, Finset.sum_comm]
    --> ⊢ ∑ i_1, ∫ (a : Cfg N), (fderiv ℝ ψ a) (Pi.single i (EuclideanSpace.single i_1 1)) ^ 2 / 2 ∂volume = ∑ y, ∑ x ∈ SG N up, ∫ (a : Space), pd y (f (x i)) a ^ 2 / 2
    refine Finset.sum_congr rfl fun k _ => ?_
    --> k : Fin 3;  x✝ : k ∈ Finset.univ
    --> ⊢ ∫ (a : Cfg N), (fderiv ℝ ψ a) (Pi.single i (EuclideanSpace.single k 1)) ^ 2 / 2 ∂volume = ∑ x ∈ SG N up, ∫ (a : Space), pd k (f (x i)) a ^ 2 / 2
    simp only [integral_div, d, sq]
    --> ⊢ (∫ (a : Cfg N), Sl up (fun l => if l = i then fun a => pd k (f a) else f) a * Sl up (fun l => if l = i then fun a => pd k (f a) else f) a ∂volume) / 2 = ∑ x ∈ SG N up, (∫ (a : Space), pd k (f (x i)) a * pd k (f (x i)) a) / 2
    rw [one i _ _ fun a b => ((t b).pd k).int ((t a).pd k).ct, Finset.sum_div]
  --> A : Space → ℝ;  cA : Continuous A
  --> ⊢ ∫ (x : Cfg N), (∑ i, A (x i)) * ψ x ^ 2 = ↑(SG N up).card * ∑ a, ∫ (y : Space), A y * f a y ^ 2
  · simp only [Finset.sum_mul]
    --> ⊢ ∫ (x : Cfg N), ∑ i, A (x i) * ψ x ^ 2 = ↑(SG N up).card * ∑ a, ∫ (y : Space), A y * f a y ^ 2
    rw [← tot, integral_finset_sum _ fun i _ => T.int2 (by fun_prop)]
    --> ⊢ ∑ i, ∫ (a : Cfg N), A (a i) * ψ a ^ 2 ∂volume = ∑ i, ∑ p ∈ SG N up, ∫ (y : Space), A y * f (p i) y ^ 2
    refine Finset.sum_congr rfl fun i _ => ?_
    --> i : Fin N;  x✝ : i ∈ Finset.univ
    --> ⊢ ∫ (a : Cfg N), A (a i) * ψ a ^ 2 ∂volume = ∑ p ∈ SG N up, ∫ (y : Space), A y * f (p i) y ^ 2
    have a := mul A {i}
    --> a : ∀ (x : Cfg N), (∏ l ∈ {i}, A (x l)) * ψ x ^ 2 = Sl up (fun l => if l ∈ {i} then fun a y => A y * f a y else f) x * ψ x
    simp only [Finset.prod_singleton, Finset.mem_singleton] at a
    --> a : ∀ (x : Cfg N), A (x i) * ψ x ^ 2 = Sl up (fun l => if l = i then fun a y => A y * f a y else f) x * ψ x
    simp only [a]
    --> ⊢ ∫ (a : Cfg N), Sl up (fun l => if l = i then fun a y => A y * f a y else f) a * ψ a ∂volume = …
    simpa only [ite_self, sq, mul_assoc] using one i (fun a y => A y * f a y) f fun a b => (t b).int (cA.mul (t a).ct)
  --> A : Space → ℝ;  cA : Continuous A  ⊢ … ≤ ↑(SG N up).card * …
  let c (a) := ∫ y, A y * f a y ^ 2
  have two (i j) (n : i ≠ j) : ∫ x : Cfg N, A (x i) * A (x j) * ψ x ^ 2 ≤ ∑ p ∈ SG N up, c (p i) * c (p j) := by
    have a := mul A {i, j}
    --> a : ∀ (x : Cfg N), (∏ l ∈ {i, j}, A (x l)) * ψ x ^ 2 = Sl up (fun l => if l ∈ {i, j} then fun a y => A y * f a y else f) x * ψ x
    simp only [Finset.prod_pair n] at a
    --> a : ∀ (x : Cfg N), A (x i) * A (x j) * ψ x ^ 2 = …
    simp only [a]
    --> ⊢ ∫ (x : Cfg N), Sl up (fun l => if l ∈ {i, j} then fun a y => A y * f a y else f) x * ψ x ≤ ∑ p ∈ SG N up, c (p i) * c (p j)
    rw [sl_int _ _ fun l a b => (t b).int (by have := (t a).ct; /-> l a b : Fin N;  this : Continuous (f a)  ⊢ Continuous ((if l ∈ {i, j} then fun a y => A y * f a y else f) a) -/ split_ifs <;> fun_prop)]
    --> ⊢ ∑ p ∈ SG N up, ∑ q ∈ SG N up, sg p * sg q * ∏ l, ∫ (y : Space), (if l ∈ {i, j} then fun a y => A y * f a y else f) (p l) y * f (q l) y ≤ ∑ p ∈ SG N up, c (p i) * c (p j)
    refine Finset.sum_le_sum fun p hp => ?_
    --> p : Equiv.Perm (Fin N);  hp : p ∈ SG N up  ⊢ … ≤ c (p i) * c (p j)
    rw [← Finset.add_sum_erase _ _ hp, sg_sq, Fintype.prod_eq_mul i j n fun l hl => by simp [hl, o1]]
    --> ⊢ 1 * ((∫ (y : Space), (if i ∈ {i, j} then fun a y => A y * f a y else f) (p i) y * f (p i) y) * ∫ (y : Space), (if j ∈ {i, j} then fun a y => A y * f a y else f) (p j) y * f (p j) y) + ∑ x ∈ (SG N up).erase p, sg p * sg x * ∏ l, ∫ (y : Space), … * f (x l) y ≤ c (p i) * c (p j)
    refine add_le_of_le_of_nonpos (by simp [c, sq, mul_assoc]) (Finset.sum_nonpos fun q hq => ?_)
    --> q : Equiv.Perm (Fin N);  hq : q ∈ (SG N up).erase p
    --> ⊢ sg p * sg q * ∏ l, ∫ (y : Space), (if l ∈ {i, j} then fun a y => A y * f a y else f) (p l) y * f (q l) y ≤ 0
    obtain ⟨ne, hq⟩ := Finset.mem_erase.1 hq
    --> ne : q ≠ p;  hq : q ∈ SG N up
    by_cases! H : ∃ l, l ≠ i ∧ l ≠ j ∧ p l ≠ q l
    --> H : ∃ l, l ≠ i ∧ l ≠ j ∧ p l ≠ q l
    · obtain ⟨l, a, b, d⟩ := H
      --> l : Fin N;  a : l ≠ i;  b : l ≠ j;  d : p l ≠ q l
      exact (mul_eq_zero_of_right _ (Finset.prod_eq_zero (Finset.mem_univ l) (by simp [a, b, o0 hp hq d]))).le
    --> H : ∀ (l : Fin N), l ≠ i → l ≠ j → p l = q l
    obtain rfl : q = p * Equiv.swap i j := by
      obtain ⟨k, hk⟩ := p.surjective (q i); obtain ⟨k', hk'⟩ := p.surjective (q j)
      --> k : Fin N;  hk : p k = q i;  k' : Fin N;  hk' : p k' = q j
      obtain ⟨z, hz⟩ := DFunLike.ne_iff.1 ne
      --> z : Fin N;  hz : q z ≠ p z
      refine Equiv.ext fun l => ?_
      --> l : Fin N  ⊢ q l = (p * Equiv.swap i j) l
      rw [Equiv.Perm.mul_apply, Equiv.swap_apply_def]
      --> ⊢ q l = p (if l = i then j else if l = j then i else l)
      clear * - hk hk' hz H n
      have := q.injective.eq_iff (a := k) (b := i); have := q.injective.eq_iff (a := k') (b := j); have := q.injective.eq_iff (a := i) (b := j)
      --> this✝¹ : q k = q i ↔ k = i;  this✝ : q k' = q j ↔ k' = j;  this : q i = q j ↔ i = j
      have := H k; have := H k'; have := H z; have := H l; /-> this✝² : k ≠ i → k ≠ j → p k = q k;  this✝¹ : k' ≠ i → k' ≠ j → p k' = q k';  this✝ : z ≠ i → z ≠ j → p z = q z;  this : l ≠ i → l ≠ j → p l = q l -/ grind (splits := 40)
    --> ⊢ sg p * sg (p * Equiv.swap i j) * ∏ l, ∫ (y : Space), … * f ((p * Equiv.swap i j) l) y ≤ 0
    rw [sg_swap p n, mul_neg, sg_sq, Fintype.prod_eq_mul i j n fun l hl => by simp [hl, o1, Equiv.swap_apply_def]]
    --> ⊢ -1 * ((∫ (y : Space), (if i ∈ {i, j} then fun a y => A y * f a y else f) (p i) y * f ((p * Equiv.swap i j) i) y) * ∫ (y : Space), (if j ∈ {i, j} then fun a y => A y * f a y else f) (p j) y * f ((p * Equiv.swap i j) j) y) ≤ 0
    simp [mul_right_comm _ (f (p i) _) (f (p j) _), mul_self_nonneg]
  simp only [Finset.sum_mul]
  --> ⊢ ∫ (x : Cfg N), ∑ x_1, ∑ i < x_1, A (x x_1) * A (x i) * ψ x ^ 2 ≤ …
  rw [integral_finset_sum _ fun i _ => integrable_finset_sum _ fun j _ => T.int2 (by fun_prop), ← nsmul_eq_mul, ← Finset.sum_const]
  --> ⊢ ∑ i, ∫ (a : Cfg N), ∑ i_1 < i, A (a i) * A (a i_1) * ψ a ^ 2 ∂volume ≤ ∑ _x ∈ SG N up, … / 2
  calc _ ≤ ∑ i, ∑ p ∈ SG N up, ∑ j ∈ Finset.Iio i, c (p i) * c (p j) := Finset.sum_le_sum fun i _ => by
        --> i : Fin N;  x✝ : i ∈ Finset.univ
        --> ⊢ ∫ (a : Cfg N), ∑ i_1 < i, A (a i) * A (a i_1) * ψ a ^ 2 ∂volume ≤ ∑ p ∈ SG N up, ∑ j < i, c (p i) * c (p j)
        rw [integral_finset_sum _ fun j _ => T.int2 (by fun_prop), Finset.sum_comm]
        --> ⊢ ∑ i_1 < i, ∫ (a : Cfg N), A (a i) * A (a i_1) * ψ a ^ 2 ∂volume ≤ ∑ y < i, ∑ x ∈ SG N up, c (x i) * c (x y)
        exact Finset.sum_le_sum fun j hj => two i j (Finset.mem_Iio.1 hj).ne'
    _ ≤ _ := by
        rw [Finset.sum_comm]; refine Finset.sum_le_sum fun p _ => ?_
        --> p : Equiv.Perm (Fin N);  x✝ : p ∈ SG N up
        --> ⊢ ∑ x, ∑ j < x, c (p x) * c (p j) ≤ (∑ a, ∫ (y : Space), A y * f a y ^ 2) ^ 2 / 2
        have := sum_symm (fun i j => c (p i) * c (p j)) fun _ _ => mul_comm _ _
        --> this : ∑ i, ∑ j, c (p i) * c (p j) = 2 * ∑ i, ∑ j < i, c (p i) * c (p j) + ∑ i, c (p i) * c (p i)
        rw [← Finset.sum_mul_sum, Equiv.sum_comp p c] at this
        --> this : (∑ i, c i) * ∑ i, c i = 2 * ∑ i, ∑ j < i, c (p i) * c (p j) + ∑ i, c (p i) * c (p i)
        have : 0 ≤ ∑ i, c (p i) * c (p i) := Finset.sum_nonneg fun _ _ => mul_self_nonneg _
        change _ ≤ (∑ a, c a) ^ 2 / 2; /-> ⊢ ∑ x, ∑ j < x, c (p x) * c (p j) ≤ (∑ a, c a) ^ 2 / 2 -/ linarith

lemma rep_le {σ u} (h : Pot σ u) {ψ : Cfg N → ℝ} (t : Test ψ) {C : ℝ} (C0 : 0 ≤ C)
    (H : ∀ A : Space → ℝ, Continuous A → (∀ x, 0 ≤ A x) → Integrable (fun y => σ y * A y) →
      ∫ x : Cfg N, (∑ i, ∑ j ∈ Finset.Iio i, A (x i) * A (x j)) * ψ x ^ 2 ≤ C * (∫ y, σ y * A y) ^ 2) :
    ∫ x, Repul x * ψ x ^ 2 ≤ C * ∫ y, σ y * u y := by
  let ν : Measure Space := volume.withDensity fun y => .ofReal (σ y)
  have me := h.me; have ct := t.ct
  --> me : Measurable σ;  ct : Continuous ψ
  have lν (f : Space → ℝ) : ∫⁻ y, .ofReal (f y) ∂ν = ∫⁻ y, .ofReal (σ y * f y) := by
    rw [lintegral_withDensity_eq_lintegral_mul_non_measurable _ (by fun_prop) (.of_forall fun _ => ENNReal.ofReal_lt_top)]
    --> ⊢ ∫⁻ (a : Space), ((fun x => ENNReal.ofReal (σ x)) * fun y => ENNReal.ofReal (f y)) a ∂volume = …
    simp only [Pi.mul_apply, ENNReal.ofReal_mul (h.nn _)]
  have r := energy_rep 0 ν ν fun x => (Measure.ae_ne ν x).mono fun y hy => by have := sub_ne_zero.2 hy.symm; /-> x y : Space;  hy : y ≠ x;  this : x - y ≠ 0  ⊢ 0 < ‖x - y‖ ^ 2 + 0 ^ 2 -/ positivity
  --> r : ∫⁻ (x : Space), ∫⁻ (y : Space), ENNReal.ofReal (wa 0 (x - y)) ∂ν ∂ν = ∫⁻ (z : ℝ × Space), (∫⁻ (x : Space), ENNReal.ofReal (GK z x) ∂ν) * ∫⁻ (x : Space), ENNReal.ofReal (GK z x) ∂ν ∂GM 0
  have e (x) : ∫⁻ y, .ofReal (wa 0 (x - y)) ∂ν = .ofReal (u x) := by simp only [lν, wa_symm 0 x]; /-> ⊢ ∫⁻ (y : Space), ENNReal.ofReal (σ y * wa 0 (y - x)) = ENNReal.ofReal (u x) -/ simp only [wa_zero, h.newton]
  have n (y) := mul_nonneg (h.nn y) (h.u0 y)
  --> n : ∀ (y : Space), 0 ≤ σ y * u y
  simp only [e] at r
  --> r : ∫⁻ (x : Space), ENNReal.ofReal (u x) ∂ν = …
  rw [← ENNReal.ofReal_le_ofReal_iff (mul_nonneg C0 (integral_nonneg n)), ENNReal.ofReal_mul C0, ← lint_eq h.iu n, ← lν, r,
    ← lintegral_const_mul' _ _ ENNReal.ofReal_ne_top]
  --> ⊢ ENNReal.ofReal (∫ (x : Cfg N), Repul x * ψ x ^ 2) ≤ ∫⁻ (a : ℝ × Space), ENNReal.ofReal C * ((∫⁻ (x : Space), ENNReal.ofReal (GK a x) ∂ν) * ∫⁻ (x : Space), ENNReal.ofReal (GK a x) ∂ν) ∂GM 0
  calc _ ≤ ∫⁻ x : Cfg N, ∫⁻ z, .ofReal ((∑ i, ∑ j ∈ Finset.Iio i, GK z (x i) * GK z (x j)) * ψ x ^ 2) ∂GM 0 := by
        refine (ofReal_int_le _ _).trans (lintegral_mono_ae ?_)
        --> ⊢ ∀ᵐ (a : Cfg N), ENNReal.ofReal (Repul a * ψ a ^ 2) ≤ ∫⁻ (z : ℝ × Space), ENNReal.ofReal ((∑ i, ∑ j < i, GK z (a i) * GK z (a j)) * ψ a ^ 2) ∂GM 0
        have : ∀ᵐ x : Cfg N, ∀ i j, j < i → x i ≠ x j := by
          simp only [ae_all_iff]; exact fun i j ij => ae_off i (continuous_apply j) fun x y => Function.update_of_ne ij.ne _ _
        filter_upwards [this] with x hx
        --> x : Cfg N;  hx : ∀ (i j : Fin N), j < i → x i ≠ x j
        --> ⊢ ENNReal.ofReal (Repul x * ψ x ^ 2) ≤ ∫⁻ (z : ℝ × Space), ENNReal.ofReal ((∑ i, ∑ j < i, GK z (x i) * GK z (x j)) * ψ x ^ 2) ∂GM 0
        simp only [ENNReal.ofReal_mul' (sq_nonneg _), lintegral_mul_const' _ _ ENNReal.ofReal_ne_top, Repul]
        --> ⊢ ENNReal.ofReal (∑ i, ∑ j < i, 1 / ‖x i - x j‖) * ENNReal.ofReal (ψ x ^ 2) ≤ (∫⁻ (a : ℝ × Space), ENNReal.ofReal (∑ i, ∑ j < i, GK a (x i) * GK a (x j)) ∂GM 0) * ENNReal.ofReal (ψ x ^ 2)
        gcongr
        --> ⊢ … ≤ ∫⁻ (a : ℝ × Space), … ∂GM 0
        have s (g : Fin N → Fin N → ℝ) (n : ∀ i j, 0 ≤ g i j) : ENNReal.ofReal (∑ i, ∑ j ∈ Finset.Iio i, g i j) = ∑ i, ∑ j ∈ Finset.Iio i, .ofReal (g i j) := by
          rw [ENNReal.ofReal_sum_of_nonneg fun i _ => Finset.sum_nonneg fun j _ => n i j]
          --> ⊢ ∑ i, ENNReal.ofReal (∑ i_1 < i, g i i_1) = ∑ i, ∑ j < i, ENNReal.ofReal (g i j)
          exact Finset.sum_congr rfl fun i _ => ENNReal.ofReal_sum_of_nonneg fun j _ => n i j
        rw [s _ fun _ _ => by positivity, lintegral_congr fun z => s _ fun _ _ => mul_nonneg (GK_nn z _) (GK_nn z _)]
        --> ⊢ ∑ i, ∑ j < i, ENNReal.ofReal (1 / ‖x i - x j‖) ≤ ∫⁻ (a : ℝ × Space), ∑ i, ∑ j < i, ENNReal.ofReal (GK a (x i) * GK a (x j)) ∂GM 0
        simp only [ENNReal.ofReal_mul (GK_nn _ _)]
        --> ⊢ … ≤ ∫⁻ (a : ℝ × Space), ∑ x_1, ∑ x_2 < x_1, ENNReal.ofReal (GK a (x x_1)) * ENNReal.ofReal (GK a (x x_2)) ∂GM 0
        rw [lintegral_finset_sum _ fun _ _ => by unfold GK; fun_prop]; refine Finset.sum_le_sum fun i _ => ?_
        --> i : Fin N;  x✝ : i ∈ Finset.univ
        --> ⊢ … ≤ ∫⁻ (a : ℝ × Space), ∑ x_1 < i, ENNReal.ofReal (GK a (x i)) * ENNReal.ofReal (GK a (x x_1)) ∂GM 0
        rw [lintegral_finset_sum _ fun _ _ => by unfold GK; fun_prop]; refine Finset.sum_le_sum fun j hj => ?_
        --> j : Fin N;  hj : j ∈ Finset.Iio i
        --> ⊢ ENNReal.ofReal (1 / ‖x i - x j‖) ≤ ∫⁻ (a : ℝ × Space), ENNReal.ofReal (GK a (x i)) * ENNReal.ofReal (GK a (x j)) ∂GM 0
        have := sub_ne_zero.2 (hx i j (by simpa using hj))
        --> this : x i - x j ≠ 0
        rw [← wa_zero, wa_rep _ _ _ (by positivity)]
    _ ≤ _ := by
        rw [lintegral_lintegral_swap (by unfold GK; /-> ⊢ AEMeasurable (Function.uncurry fun x z => ENNReal.ofReal ((∑ i, ∑ j < i, rexp (-2 * z.1 ^ 2 * ‖x i - z.2‖ ^ 2) * rexp (-2 * z.1 ^ 2 * ‖x j - z.2‖ ^ 2)) * ψ x ^ 2)) (volume.prod (GM 0)) -/ fun_prop)]
        --> ⊢ ∫⁻ (y : ℝ × Space), ∫⁻ (x : Cfg N), ENNReal.ofReal ((∑ i, ∑ j < i, GK y (x i) * GK y (x j)) * ψ x ^ 2) ∂GM 0 ≤ …
        refine lintegral_mono fun z => ?_
        --> z : ℝ × Space
        --> ⊢ ∫⁻ (x : Cfg N), ENNReal.ofReal ((∑ i, ∑ j < i, GK z (x i) * GK z (x j)) * ψ x ^ 2) ≤ ENNReal.ofReal C * ((∫⁻ (x : Space), ENNReal.ofReal (GK z x) ∂ν) * ∫⁻ (x : Space), ENNReal.ofReal (GK z x) ∂ν)
        have c : Continuous (GK z) := by unfold GK; /-> ⊢ Continuous fun x => rexp (-2 * z.1 ^ 2 * ‖x - z.2‖ ^ 2) -/ fun_prop
        have i := h.int.mul_bdd (c := 1) c.aestronglyMeasurable (.of_forall fun x => by simp [GK]; /-> x : Space  ⊢ 0 ≤ 2 * z.1 ^ 2 * ‖x - z.2‖ ^ 2 -/ positivity)
        --> i : Integrable (fun x => σ x * GK z x) volume
        have n (y) := mul_nonneg (h.nn y) (GK_nn z y)
        --> n : ∀ (y : Space), 0 ≤ σ y * GK z y
        rw [lint_eq (t.int2 (by fun_prop)) fun x => mul_nonneg (Finset.sum_nonneg fun i _ => Finset.sum_nonneg fun j _ => mul_nonneg (GK_nn z (x i)) (GK_nn z (x j))) (sq_nonneg _), lν, lint_eq i n, ← ENNReal.ofReal_mul (integral_nonneg n), ← ENNReal.ofReal_mul C0, ← sq]
        --> ⊢ ENNReal.ofReal (∫ (x : Cfg N), (∑ i, ∑ i_1 < i, GK z (x i) * GK z (x i_1)) * ψ x ^ 2 ∂volume) ≤ ENNReal.ofReal (C * (∫ (x : Space), σ x * GK z x) ^ 2)
        exact ENNReal.ofReal_le_ofReal (H _ c (GK_nn z) i)
end
end

section
open MeasureTheory Real Filter Topology Set
open scoped ENNReal ContDiff RealInnerProductSpace
noncomputable section

/-! ## Plane waves in smooth boxes -/

lemma window {e : ℝ} (e0 : 0 < e) (e1 : e ≤ 1) : ∃ w : ℝ → ℝ, ContDiff ℝ ∞ w ∧ (∀ x, w x ^ 2 ≤ 1) ∧ (∀ x ∉ Ioo 0 (1 + e), w x = 0) ∧
    ∀ k : ℤ, ∫ x, (w x ^ 2 : ℝ) * Complex.exp (k * (2 * π * Complex.I) * x) = if k = 0 then 1 else 0 := by
  let S (x : ℝ) := π / 2 * smoothTransition (x / e)
  have cS : ContDiff ℝ ∞ S := contDiff_const.mul (smoothTransition.contDiff.comp (by fun_prop))
  have S0 {x} (h : x ≤ 0) : S x = 0 := by simp [S, div_nonpos_of_nonpos_of_nonneg h e0.le]
  have S1 {x} (h : e ≤ x) : S x = π / 2 := by simp [S, (one_le_div e0).2 h]
  clear_value S
  have z (x) (h : x ∉ Ioo 0 (1 + e)) : sin (S x) * cos (S (x - 1)) = 0 := by
    rcases le_or_gt x 0 with a | a
    --> a : x ≤ 0
    · simp [S0 a]
    --> a : 0 < x
    · simp [S1 (x := x - 1) (by grind)]
  refine ⟨fun x => sin (S x) * cos (S (x - 1)), by fun_prop, fun x => by rw [mul_pow]; exact mul_le_one₀ (sin_sq_le_one _) (sq_nonneg _) (cos_sq_le_one _), z, fun k => ?_⟩
  --> k : ℤ  ⊢ ∫ (x : ℝ), ↑((fun x => sin (S x) * cos (S (x - 1))) x ^ 2) * … = if k = 0 then 1 else 0
  let F (x : ℝ) : ℂ := (sin (S x) ^ 2 : ℝ) * Complex.exp (k * (2 * π * Complex.I) * x)
  have := cS.continuous
  --> this : Continuous S
  have cF : Continuous F := by fun_prop
  have i (a b) := cF.intervalIntegrable (μ := volume) a b
  --> i : ∀ (a b : ℝ), IntervalIntegrable F volume a b
  rw [← intervalIntegral.integral_eq_integral_of_support_subset (a := 0) (b := 2) fun x hx => by
    --> x : ℝ
    --> hx : x ∈ Function.support fun x => ↑((fun x => sin (S x) * cos (S (x - 1))) x ^ 2) * Complex.exp (↑k * (2 * ↑π * Complex.I) * ↑x)
    --> ⊢ x ∈ Ioc 0 2
    by_contra h; apply hx; simp only [z x (by grind)]; /-> h : x ∉ Ioc 0 2  ⊢ ↑(0 ^ 2) * Complex.exp (↑k * (2 * ↑π * Complex.I) * ↑x) = 0 -/ simp]
  --> ⊢ ∫ (x : ℝ) in 0..2, … = if k = 0 then 1 else 0
  rw [intervalIntegral.integral_congr (g := fun x => F x - F (x - 1)), intervalIntegral.integral_sub (i _ _) (Continuous.intervalIntegrable (by fun_prop) _ _),
    intervalIntegral.integral_comp_sub_right F, intervalIntegral.integral_interval_sub_interval_comm' (i _ _) (i _ _) (i _ _),
    intervalIntegral.integral_congr (b := 0) (g := fun _ => 0), intervalIntegral.integral_congr (b := 2) (g := fun x : ℝ => Complex.exp (k * (2 * π * Complex.I) * x))]
  --> ⊢ (∫ (x : ℝ) in 2 - 1..2, …) - ∫ (x : ℝ) in 0 - 1..0, 0 = if k = 0 then 1 else 0
  · split_ifs with h
    --> h : k = 0
    --> ⊢ (∫ (x : ℝ) in 2 - 1..2, Complex.exp (↑k * (2 * ↑π * Complex.I) * ↑x)) - ∫ (x : ℝ) in 0 - 1..0, 0 = 1
    · simp [h]
    --> h : ¬k = 0
    --> ⊢ (∫ (x : ℝ) in 2 - 1..2, Complex.exp (↑k * (2 * ↑π * Complex.I) * ↑x)) - ∫ (x : ℝ) in 0 - 1..0, 0 = 0
    · rw [integral_exp_mul_complex (by simp [h])]; /-> ⊢ (Complex.exp (↑k * (2 * ↑π * Complex.I) * ↑2) - Complex.exp (↑k * (2 * ↑π * Complex.I) * ↑(2 - 1))) / (↑k * (2 * ↑π * Complex.I)) - ∫ (x : ℝ) in 0 - 1..0, 0 = 0 -/ norm_num [mul_two, Complex.exp_add]
  --> ⊢ EqOn F (fun x => Complex.exp (↑k * (2 * ↑π * Complex.I) * ↑x)) (uIcc (2 - 1) 2)
  · intro x hx; simp only [F, S1 (x := x) (by norm_num at hx; linarith), sin_pi_div_two]; /-> x : ℝ;  hx : x ∈ uIcc (2 - 1) 2  ⊢ ↑(1 ^ 2) * Complex.exp (↑k * (2 * ↑π * Complex.I) * ↑x) = Complex.exp (↑k * (2 * ↑π * Complex.I) * ↑x) -/ simp
  --> ⊢ EqOn F (fun x => 0) (uIcc (0 - 1) 0)
  · intro x hx; /-> x : ℝ;  hx : x ∈ uIcc (0 - 1) 0  ⊢ F x = (fun x => 0) x -/ simp [F, S0 (x := x) (by norm_num at hx; /-> hx : -1 ≤ x ∧ x ≤ 0  ⊢ x ≤ 0 -/ linarith)]
  --> ⊢ EqOn (fun x => …) (fun x => F x - F (x - 1)) (uIcc 0 2)
  intro x _
  --> x : ℝ;  a✝ : x ∈ uIcc 0 2  ⊢ … x = (fun x => F x - F (x - 1)) x
  simp only [F, Complex.ofReal_sub, mul_sub, Complex.exp_sub, Complex.ofReal_one, mul_one, Complex.exp_int_mul_two_pi_mul_I, div_one, ← sub_mul]
  --> ⊢ ↑((sin (S x) * cos (S (x - 1))) ^ 2) * … = (↑(sin (S x) ^ 2) - ↑(sin (S (x - 1)) ^ 2)) * Complex.exp (↑k * (2 * ↑π * Complex.I) * ↑x)
  rw [← Complex.ofReal_sub]; congr 2
  --> ⊢ (sin (S x) * cos (S (x - 1))) ^ 2 = sin (S x) ^ 2 - sin (S (x - 1)) ^ 2
  rcases le_total x 1 with a | a
  --> a : x ≤ 1
  · simp [S0 (x := x - 1) (by linarith)]
  --> a : 1 ≤ x
  · simp [S1 (e1.trans a), cos_sq']

abbrev Z3 := Fin 3 → ℤ
def vec (k : Z3) : Space := WithLp.toLp 2 fun j => k j
def idx (h : ℝ) (x : Space) : Z3 := fun j => ⌊x j / h⌋
lemma vec_neg (k) : vec (-k) = -vec k := by ext; simp [vec]
lemma idx_near {h} (h0 : 0 < h) {x y : Space} (e : idx h x = idx h y) : ‖x - y‖ ≤ 2 * h := by
  have (j : Fin 3) : (x j - y j) ^ 2 ≤ h ^ 2 := by
    have := Int.abs_sub_lt_one_of_floor_eq_floor (congrFun e j)
    --> this : |x.ofLp j / h - y.ofLp j / h| < 1
    rw [← sub_div, abs_div, div_lt_one (by positivity)] at this; /-> this : |x.ofLp j - y.ofLp j| < |h| -/ exact sq_le_sq.2 this.le
  apply le_of_sq_le_sq _ (by positivity)
  --> ⊢ ‖x - y‖ ^ 2 ≤ (2 * h) ^ 2
  simp only [norm3, Fin.sum_univ_three, PiLp.sub_apply]; /-> ⊢ (x.ofLp 0 - y.ofLp 0) ^ 2 + (x.ofLp 1 - y.ofLp 1) ^ 2 + (x.ofLp 2 - y.ofLp 2) ^ 2 ≤ (2 * h) ^ 2 -/ linarith [this 0, this 1, this 2, sq_nonneg h]
lemma idx_vec {h : ℝ} (h0 : 0 < h) (k) : idx h (h • vec k) = k := by ext; /-> x✝ : Fin 3  ⊢ idx h (h • vec k) x✝ = k x✝ -/ simp [idx, vec, h0.ne']
lemma lat_fin (R : ℝ) : ∃ K : Finset Z3, ∀ k, k ∈ K ↔ ‖vec k‖ ≤ R := by
  refine ((finite_Icc (fun _ => -⌈R⌉ : Z3) fun _ => ⌈R⌉).subset (t := {k | ‖vec k‖ ≤ R}) fun k hk => ?_).exists_finset
  --> k : Fin 3 → ℤ;  hk : k ∈ {k | ‖vec k‖ ≤ R}  ⊢ k ∈ Icc (fun x => -⌈R⌉) fun x => ⌈R⌉
  have (j : Fin 3) : |k j| ≤ ⌈R⌉ := by
    have := ((PiLp.norm_apply_le (vec k) j).trans hk).trans (Int.le_ceil R)
    --> this : ‖(vec k).ofLp j‖ ≤ ↑⌈R⌉
    simp only [vec, norm_eq_abs] at this; /-> this : |↑(k j)| ≤ ↑⌈R⌉ -/ exact_mod_cast this
  exact ⟨fun j => (abs_le.1 (this j)).1, fun j => (abs_le.1 (this j)).2⟩

def step (h : ℝ) (K : Finset Z3) (c : Z3 → ℝ) (x : Space) : ℝ := if idx h x ∈ K then c (idx h x) else 0
lemma step_int {h} (h0 : 0 < h) (K c) : Integrable (step h K c) ∧ ∫ x, step h K c x = ∑ k ∈ K, h ^ 3 * c k := by
  have e (k : Z3) : {x | idx h x = k} = WithLp.ofLp ⁻¹' univ.pi fun j => Ico (k j * h) ((k j + 1) * h) := by
    ext x; /-> x : Space  ⊢ x ∈ {x | idx h x = k} ↔ x ∈ WithLp.ofLp ⁻¹' univ.pi fun j => Ico (↑(k j) * h) ((↑(k j) + 1) * h) -/ simp [idx, funext_iff, Int.floor_eq_iff, le_div_iff₀ h0, div_lt_iff₀ h0]
  have mp := PiLp.volume_preserving_ofLp (Fin 3)
  --> mp : MeasurePreserving WithLp.ofLp volume volume
  have m (k) : MeasurableSet {x | idx h x = k} := e k ▸ mp.measurable (.univ_pi fun _ => measurableSet_Ico)
  have v (k) : volume {x | idx h x = k} = .ofReal h ^ 3 := by
    rw [e, mp.measure_preimage (MeasurableSet.univ_pi fun _ => measurableSet_Ico).nullMeasurableSet, volume_pi_Ico]; /-> ⊢ ∏ i, ENNReal.ofReal ((↑(k i) + 1) * h - ↑(k i) * h) = ENNReal.ofReal h ^ 3 -/ simp [add_mul]
  have i (k) : Integrable ({x | idx h x = k}.indicator fun _ => c k) := (integrableOn_const (by simp [v])).integrable_indicator (m k)
  --> i : ∀ (k : Z3), Integrable ({x | idx h x = k}.indicator fun x => c k) volume
  rw [show step h K c = fun x => ∑ k ∈ K, {x | idx h x = k}.indicator (fun _ => c k) x by ext; /-> x✝ : Space  ⊢ step h K c x✝ = ∑ k ∈ K, {x | idx h x = k}.indicator (fun x => c k) x✝ -/ simp [step, indicator_apply]]
  --> ⊢ Integrable (fun x => ∑ k ∈ K, {x | idx h x = k}.indicator (fun x => c k) x) volume ∧ ∫ (x : Space), (fun x => ∑ k ∈ K, {x | idx h x = k}.indicator (fun x => c k) x) x = ∑ k ∈ K, h ^ 3 * c k
  refine ⟨integrable_finset_sum _ fun k _ => i k, ?_⟩
  --> ⊢ ∫ (x : Space), (fun x => ∑ k ∈ K, {x | idx h x = k}.indicator (fun x => c k) x) x = ∑ k ∈ K, h ^ 3 * c k
  rw [integral_finset_sum _ fun k _ => i k]; /-> ⊢ ∑ i ∈ K, ∫ (a : Space), {x | idx h x = i}.indicator (fun x => c i) a = ∑ k ∈ K, h ^ 3 * c k -/ simp [m, Measure.real, v, h0.le]

def bvol (R : ℝ) : ℝ := 4 * π * R ^ 3 / 3
lemma lattice {R : ℝ} (hR : 4 ≤ R) : ∃ K : Finset Z3, (∀ k, k ∈ K ↔ -k ∈ K) ∧ bvol (R - 4) ≤ K.card ∧ K.card ≤ bvol R ∧
    ∑ k ∈ K, ‖vec k‖ ^ 2 ≤ 4 * π * R ^ 5 / 5 + 4 * R * bvol R := by
  obtain ⟨K, hK⟩ := lat_fin (R - 2)
  --> K : Finset Z3;  hK : ∀ (k : Z3), k ∈ K ↔ ‖vec k‖ ≤ R - 2
  have n (x : Space) := abs_le.1 ((abs_norm_sub_norm_le _ _).trans (idx_near one_pos (idx_vec one_pos (idx 1 x))))
  --> n : ∀ (x : Space), -(2 * 1) ≤ ‖1 • vec (idx 1 x)‖ - ‖x‖ ∧ ‖1 • vec (idx 1 x)‖ - ‖x‖ ≤ 2 * 1
  simp only [one_smul] at n
  --> n : ∀ (x : Space), -(2 * 1) ≤ ‖vec (idx 1 x)‖ - ‖x‖ ∧ ‖vec (idx 1 x)‖ - ‖x‖ ≤ 2 * 1
  have s := step_int one_pos K
  --> s : ∀ (c : Z3 → ℝ), Integrable (step 1 K c) volume ∧ ∫ (x : Space), step 1 K c x = ∑ k ∈ K, 1 ^ 3 * c k
  simp only [one_pow, one_mul] at s
  --> s : ∀ (c : Z3 → ℝ), Integrable (step 1 K c) volume ∧ ∫ (x : Space), step 1 K c x = ∑ x ∈ K, c x
  have b (a c R : ℝ) (h : 0 ≤ R) : Integrable ((Metric.closedBall (0 : Space) R).indicator fun x => a * ‖x‖ ^ 2 + c) ∧
      ∫ x, (Metric.closedBall (0 : Space) R).indicator (fun x => a * ‖x‖ ^ 2 + c) x = a * (4 * π * R ^ 5 / 5) + c * bvol R := by
    refine ⟨(ContinuousOn.integrableOn_compact (isCompact_closedBall _ _) (by fun_prop)).integrable_indicator measurableSet_closedBall, ?_⟩
    --> ⊢ ∫ (x : Space), (Metric.closedBall 0 R).indicator (fun x => a * ‖x‖ ^ 2 + c) x = a * (4 * π * R ^ 5 / 5) + c * bvol R
    rw [integral_indicator measurableSet_closedBall, radial_ball (fun r => a * r ^ 2 + c) h]
    --> ⊢ 4 * π * ∫ (r : ℝ) in 0..R, r ^ 2 * (a * r ^ 2 + c) = a * (4 * π * R ^ 5 / 5) + c * bvol R
    simp only [show ∀ r : ℝ, r ^ 2 * (a * r ^ 2 + c) = a * r ^ 4 + c * r ^ 2 by intro r; ring]
    --> ⊢ 4 * π * ∫ (r : ℝ) in 0..R, a * r ^ 4 + c * r ^ 2 = a * (4 * π * R ^ 5 / 5) + c * bvol R
    rw [intervalIntegral.integral_add (Continuous.intervalIntegrable (by fun_prop) _ _) (Continuous.intervalIntegrable (by fun_prop) _ _)]
    --> ⊢ 4 * π * ((∫ (x : ℝ) in 0..R, a * x ^ 4) + ∫ (x : ℝ) in 0..R, c * x ^ 2) = a * (4 * π * R ^ 5 / 5) + c * bvol R
    simp [bvol]; /-> ⊢ 4 * π * (a * (R ^ 5 / (4 + 1)) + c * (R ^ 3 / (2 + 1))) = a * (4 * π * R ^ 5 / 5) + c * (4 * π * R ^ 3 / 3) -/ ring
  have R0 : 0 ≤ R := by linarith
  refine ⟨K, by simp [hK, vec_neg], ?_, ?_, ?_⟩
  --> ⊢ bvol (R - 4) ≤ ↑K.card
  · have B := b 0 1 (R - 4) (by linarith)
    --> B : Integrable ((Metric.closedBall 0 (R - 4)).indicator fun x => 0 * ‖x‖ ^ 2 + 1) volume ∧ ∫ (x : Space), (Metric.closedBall 0 (R - 4)).indicator (fun x => 0 * ‖x‖ ^ 2 + 1) x = 0 * (4 * π * (R - 4) ^ 5 / 5) + 1 * bvol (R - 4)
    have := integral_mono B.1 (s fun _ => 1).1 fun x => by
      --> x : Space
      --> ⊢ (Metric.closedBall 0 (R - 4)).indicator (fun x => 0 * ‖x‖ ^ 2 + 1) x ≤ step 1 K (fun x => 1) x
      simp only [indicator, mem_closedBall_zero_iff, step, hK]; /-> ⊢ (if ‖x‖ ≤ R - 4 then 0 * ‖x‖ ^ 2 + 1 else 0) ≤ if ‖vec (idx 1 x)‖ ≤ R - 2 then 1 else 0 -/ split_ifs <;> linarith [n x]
    --> this : ∫ (x : Space), (Metric.closedBall 0 (R - 4)).indicator (fun x => 0 * ‖x‖ ^ 2 + 1) x ≤ ∫ (x : Space), step 1 K (fun x => 1) x
    rw [B.2, (s _).2] at this; /-> this : 0 * (4 * π * (R - 4) ^ 5 / 5) + 1 * bvol (R - 4) ≤ ∑ x ∈ K, 1 -/ simpa
  --> ⊢ ↑K.card ≤ bvol R
  · have B := b 0 1 R R0
    --> B : Integrable ((Metric.closedBall 0 R).indicator fun x => 0 * ‖x‖ ^ 2 + 1) volume ∧ ∫ (x : Space), (Metric.closedBall 0 R).indicator (fun x => 0 * ‖x‖ ^ 2 + 1) x = 0 * (4 * π * R ^ 5 / 5) + 1 * bvol R
    have := integral_mono (s fun _ => 1).1 B.1 fun x => by
      --> x : Space  ⊢ step 1 K (fun x => 1) x ≤ (Metric.closedBall 0 R).indicator (fun x => 0 * ‖x‖ ^ 2 + 1) x
      simp only [indicator, mem_closedBall_zero_iff, step, hK]; /-> ⊢ (if ‖vec (idx 1 x)‖ ≤ R - 2 then 1 else 0) ≤ if ‖x‖ ≤ R then 0 * ‖x‖ ^ 2 + 1 else 0 -/ split_ifs <;> linarith [n x]
    --> this : ∫ (x : Space), step 1 K (fun x => 1) x ≤ ∫ (x : Space), (Metric.closedBall 0 R).indicator (fun x => 0 * ‖x‖ ^ 2 + 1) x
    rw [B.2, (s _).2] at this; /-> this : ∑ x ∈ K, 1 ≤ 0 * (4 * π * R ^ 5 / 5) + 1 * bvol R -/ simpa
  --> ⊢ ∑ k ∈ K, ‖vec k‖ ^ 2 ≤ 4 * π * R ^ 5 / 5 + 4 * R * bvol R
  · have B := b 1 (4 * R) R R0
    --> B : Integrable ((Metric.closedBall 0 R).indicator fun x => 1 * ‖x‖ ^ 2 + 4 * R) volume ∧ ∫ (x : Space), (Metric.closedBall 0 R).indicator (fun x => 1 * ‖x‖ ^ 2 + 4 * R) x = 1 * (4 * π * R ^ 5 / 5) + 4 * R * bvol R
    have := integral_mono (s fun k => ‖vec k‖ ^ 2).1 B.1 fun x => by
      --> x : Space
      --> ⊢ step 1 K (fun k => ‖vec k‖ ^ 2) x ≤ (Metric.closedBall 0 R).indicator (fun x => 1 * ‖x‖ ^ 2 + 4 * R) x
      simp only [indicator, mem_closedBall_zero_iff, step, hK]; have := n x
      --> this : -(2 * 1) ≤ ‖vec (idx 1 x)‖ - ‖x‖ ∧ ‖vec (idx 1 x)‖ - ‖x‖ ≤ 2 * 1
      --> ⊢ (if ‖vec (idx 1 x)‖ ≤ R - 2 then ‖vec (idx 1 x)‖ ^ 2 else 0) ≤ if ‖x‖ ≤ R then 1 * ‖x‖ ^ 2 + 4 * R else 0
      split_ifs <;> nlinarith [norm_nonneg x, norm_nonneg (vec (idx 1 x))]
    --> this : ∫ (x : Space), step 1 K (fun k => ‖vec k‖ ^ 2) x ≤ ∫ (x : Space), (Metric.closedBall 0 R).indicator (fun x => 1 * ‖x‖ ^ 2 + 4 * R) x
    rw [B.2, (s _).2] at this; /-> this : ∑ x ∈ K, ‖vec x‖ ^ 2 ≤ 1 * (4 * π * R ^ 5 / 5) + 4 * R * bvol R -/ simpa

structure Orb {ι : Type} (f : ι → Space → ℝ) : Prop where
  t : ∀ a, Test (f a)
  one : ∀ a, ∫ x, f a x * f a x = 1
  zero : ∀ a b, a ≠ b → ∫ x, f a x * f b x = 0

lemma unit_box {e : ℝ} (e0 : 0 < e) (e1 : e ≤ 1) : ∃ (f : Z3 → Space → ℝ) (C : ℝ), 0 ≤ C ∧ Orb f ∧ (∀ k (x : Space) j, x j ∉ Ioo 0 (1 + e) → f k x = 0) ∧
    (∀ k, ∫ x, tau (f k) x ≤ (1 + e) * (2 * π ^ 2) * ‖vec k‖ ^ 2 + C) ∧
    ∀ K : Finset Z3, (∀ k, k ∈ K ↔ -k ∈ K) → ∀ x, ∑ k ∈ K, f k x ^ 2 ≤ K.card := by
  obtain ⟨w, w1, w2, w3, w4⟩ := window e0 e1
  --> w : ℝ → ℝ;  w1 : ContDiff ℝ ∞ w;  w2 : ∀ (x : ℝ), w x ^ 2 ≤ 1;  w3 : ∀ x ∉ Ioo 0 (1 + e), w x = 0
  --> w4 : ∀ (k : ℤ), ∫ (x : ℝ), ↑(w x ^ 2) * Complex.exp (↑k * (2 * ↑π * Complex.I) * ↑x) = if k = 0 then 1 else 0
  let X (x : Space) := ∏ j, w (x j)
  have X0 (x : Space) (j) (h : x j ∉ Ioo 0 (1 + e)) : X x = 0 := Finset.prod_eq_zero (Finset.mem_univ j) (w3 _ h)
  have T : Test X := by
    refine ⟨contDiff_prod fun j _ => by fun_prop, .intro (isCompact_closedBall 0 4) fun x hx => ?_⟩
    --> x : Space;  hx : x ∉ Metric.closedBall 0 4  ⊢ X x = 0
    contrapose! hx
    --> hx : X x ≠ 0  ⊢ x ∈ Metric.closedBall 0 4
    have (j : Fin 3) : x j ^ 2 ≤ 4 := by obtain ⟨a, b⟩ := not_imp_comm.1 (X0 x j) hx; /-> a : 0 < x.ofLp j;  b : x.ofLp j < 1 + e -/ nlinarith
    rw [mem_closedBall_zero_iff]; apply le_of_sq_le_sq _ (by simp)
    --> ⊢ ‖x‖ ^ 2 ≤ 4 ^ 2
    rw [norm3, Fin.sum_univ_three]; /-> ⊢ x.ofLp 0 ^ 2 + x.ofLp 1 ^ 2 + x.ofLp 2 ^ 2 ≤ 4 ^ 2 -/ linarith [this 0, this 1, this 2]
  let θ (k : Z3) (x : Space) := 2 * π * ⟪vec k, x⟫
  have cθ (k) : ContDiff ℝ ∞ (θ k) := contDiff_const.mul (innerSL ℝ (vec k)).contDiff
  have cθ' (k) := (cθ k).continuous
  --> cθ' : ∀ (k : Z3), Continuous (θ k)
  have θn (k x) : θ (-k) x = -θ k x := by simp [θ, vec_neg]
  have I (k) : ∫ x, cos (θ k x) * X x ^ 2 = (if k = 0 then 1 else 0) ∧ ∫ x, sin (θ k x) * X x ^ 2 = 0 := by
    have i : Integrable fun x => Complex.exp (θ k x * Complex.I) * (X x ^ 2 : ℝ) :=
      T.sq.ofReal.bdd_mul (c := 1) (by fun_prop) (.of_forall fun x => by simp)
    have v : ∫ x, Complex.exp (θ k x * Complex.I) * (X x ^ 2 : ℝ) = ∏ j, if k j = 0 then 1 else 0 := by
      simp only [← w4]
      --> ⊢ … = ∏ x, ∫ (x_1 : ℝ), ↑(w x_1 ^ 2) * Complex.exp (↑(k x) * (2 * ↑π * Complex.I) * ↑x_1)
      rw [← integral_fintype_prod_volume_eq_prod, ← (EuclideanSpace.volume_preserving_symm_measurableEquiv_toLp (Fin 3)).integral_comp']
      --> ⊢ … = ∫ (x : WithLp 2 (Fin 3 → ℝ)), ∏ i, ↑(w ((MeasurableEquiv.toLp 2 (Fin 3 → ℝ)).symm x i) ^ 2) * Complex.exp (↑(k i) * (2 * ↑π * Complex.I) * ↑((MeasurableEquiv.toLp 2 (Fin 3 → ℝ)).symm x i)) ∂volume
      congr 1; ext x
      --> x : Space
      --> ⊢ Complex.exp (↑(θ k x) * Complex.I) * ↑(X x ^ 2) = ∏ i, ↑(w ((MeasurableEquiv.toLp 2 (Fin 3 → ℝ)).symm x i) ^ 2) * Complex.exp (↑(k i) * (2 * ↑π * Complex.I) * ↑((MeasurableEquiv.toLp 2 (Fin 3 → ℝ)).symm x i))
      rw [Finset.prod_mul_distrib, ← Complex.exp_sum, mul_comm]; congr 1
      --> ⊢ ↑(X x ^ 2) = ∏ x_1, ↑(w ((MeasurableEquiv.toLp 2 (Fin 3 → ℝ)).symm x x_1) ^ 2)
      · simp [X, Finset.prod_pow]
      --> ⊢ Complex.exp (↑(θ k x) * Complex.I) = Complex.exp (∑ x_1, ↑(k x_1) * (2 * ↑π * Complex.I) * ↑(… x x_1))
      · congr 1; simp [θ, inner3, vec, Fin.sum_univ_three]; /-> ⊢ 2 * ↑π * (↑(k 0) * ↑(x.ofLp 0) + ↑(k 1) * ↑(x.ofLp 1) + ↑(k 2) * ↑(x.ofLp 2)) * Complex.I = ↑(k 0) * (2 * ↑π * Complex.I) * ↑(x.ofLp 0) + ↑(k 1) * (2 * ↑π * Complex.I) * ↑(x.ofLp 1) + ↑(k 2) * (2 * ↑π * Complex.I) * ↑(x.ofLp 2) -/ ring
    have a := integral_re i; have b := integral_im i
    --> a : ∫ (x : Space), RCLike.re (Complex.exp (↑(θ k x) * Complex.I) * ↑(X x ^ 2)) = RCLike.re (∫ (x : Space), Complex.exp (↑(θ k x) * Complex.I) * ↑(X x ^ 2))
    --> b : ∫ (x : Space), RCLike.im (Complex.exp (↑(θ k x) * Complex.I) * ↑(X x ^ 2)) = RCLike.im (∫ (x : Space), Complex.exp (↑(θ k x) * Complex.I) * ↑(X x ^ 2))
    simp only [RCLike.re_to_complex, RCLike.im_to_complex, v, Complex.re_mul_ofReal, Complex.im_mul_ofReal,
      Complex.exp_ofReal_mul_I_re, Complex.exp_ofReal_mul_I_im] at a b
    --> a : ∫ (x : Space), cos (θ k x) * X x ^ 2 = (∏ j, if k j = 0 then 1 else 0).re
    --> b : ∫ (x : Space), sin (θ k x) * X x ^ 2 = (∏ j, if k j = 0 then 1 else 0).im
    rw [a, b, Fintype.prod_boole]; simp only [funext_iff, Pi.zero_apply]; /-> ⊢ ((if ∀ (i : Fin 3), k i = 0 then 1 else 0).re = if ∀ (x : Fin 3), k x = 0 then 1 else 0) ∧ (if ∀ (i : Fin 3), k i = 0 then 1 else 0).im = 0 -/ split_ifs <;> simp
  let c (k x) := cos (θ k x) + sin (θ k x)
  have cc (k) : ContDiff ℝ ∞ (c k) := (cθ k).cos.add (cθ k).sin
  have O (k l) : ∫ x, X x * c k x * (X x * c l x) = if k = l then 1 else 0 := by
    have (x : Space) : X x * c k x * (X x * c l x) = cos (θ (k - l) x) * X x ^ 2 + sin (θ (k + l) x) * X x ^ 2 := by
      rw [show θ (k - l) x = θ k x - θ l x by simp [θ, inner3, vec, Fin.sum_univ_three]; /-> ⊢ 2 * π * ((↑(k 0) - ↑(l 0)) * x.ofLp 0 + (↑(k 1) - ↑(l 1)) * x.ofLp 1 + (↑(k 2) - ↑(l 2)) * x.ofLp 2) = 2 * π * (↑(k 0) * x.ofLp 0 + ↑(k 1) * x.ofLp 1 + ↑(k 2) * x.ofLp 2) - 2 * π * (↑(l 0) * x.ofLp 0 + ↑(l 1) * x.ofLp 1 + ↑(l 2) * x.ofLp 2) -/ ring,
        show θ (k + l) x = θ k x + θ l x by simp [θ, inner3, vec, Fin.sum_univ_three]; ring, cos_sub, sin_add]; simp only [c]; /-> ⊢ X x * (cos (θ k x) + sin (θ k x)) * (X x * (cos (θ l x) + sin (θ l x))) = (cos (θ k x) * cos (θ l x) + sin (θ k x) * sin (θ l x)) * X x ^ 2 + (sin (θ k x) * cos (θ l x) + cos (θ k x) * sin (θ l x)) * X x ^ 2 -/ ring
    simp only [this]
    --> ⊢ ∫ (x : Space), cos (θ (k - l) x) * X x ^ 2 + sin (θ (k + l) x) * X x ^ 2 = if k = l then 1 else 0
    rw [integral_add (T.int2 (by fun_prop)) (T.int2 (by fun_prop)), (I _).1, (I _).2]; /-> ⊢ (if k - l = 0 then 1 else 0) + 0 = if k = l then 1 else 0 -/ simp [sub_eq_zero]
  have t (k) : Test fun x => X x * c k x := ⟨T.cd.mul (cc k), T.cs.mul_right⟩
  have c2 (k x) : c k x ^ 2 + c (-k) x ^ 2 = 2 := by simp only [c, θn, cos_neg, sin_neg]; /-> ⊢ (cos (θ k x) + sin (θ k x)) ^ 2 + (cos (θ k x) + -sin (θ k x)) ^ 2 = 2 -/ linarith [sin_sq_add_cos_sq (θ k x)]
  have : 0 ≤ ∫ x, tau X x := integral_nonneg (tau_nn X)
  refine ⟨fun k x => X x * c k x, (1 + 1 / e) * ((∫ x, tau X x) * 2), by positivity, ⟨t, by simp [O], by simp [O]⟩,
    fun k x j h => by simp [X0 x j h], fun k => ?_, fun K hK x => ?_⟩
  --> k : Z3
  --> ⊢ ∫ (x : Space), tau ((fun k x => X x * c k x) k) x ≤ (1 + e) * (2 * π ^ 2) * ‖vec k‖ ^ 2 + (1 + 1 / e) * ((∫ (x : Space), tau X x) * 2)
  · have i1 := ((t (-k)).int (μ := volume) (t (-k)).ct).const_mul ((1 + e) * (2 * π ^ 2) * ‖vec k‖ ^ 2)
    --> i1 : Integrable (fun x => (1 + e) * (2 * π ^ 2) * ‖vec k‖ ^ 2 * (X x * c (-k) x * (X x * c (-k) x))) volume
    have i2 := (T.tau.mul_const 2).const_mul (1 + 1 / e)
    --> i2 : Integrable (fun x => (1 + 1 / e) * (tau X x * 2)) volume
    refine (integral_mono (t k).tau (i1.add i2) fun x => ?_).trans ?_
    --> x : Space
    --> ⊢ tau (fun x => X x * c k x) x ≤ ((fun x => (1 + e) * (2 * π ^ 2) * ‖vec k‖ ^ 2 * (X x * c (-k) x * (X x * c (-k) x))) + fun x => (1 + 1 / e) * (tau X x * 2)) x
    · have d : HasFDerivAt (θ k) _ x := (innerSL ℝ (vec k)).hasFDerivAt.const_mul (2 * π)
      --> d : HasFDerivAt (θ k) ((2 * π) • (innerSL ℝ) (vec k)) x
      have p (j) : pd j (c k) x = 2 * π * vec k j * c (-k) x := by
        rw [pd, (d.cos.fun_add d.sin).fderiv]; simp [c, θn, EuclideanSpace.inner_single_right]; /-> ⊢ -(sin (θ k x) * (2 * π * (vec k).ofLp j)) + cos (θ k x) * (2 * π * (vec k).ofLp j) = 2 * π * (vec k).ofLp j * (cos (θ k x) + -sin (θ k x)) -/ ring
      have := tau_nn X x
      --> this : 0 ≤ tau X x
      grw [tau_mul e0 ((cc k).differentiable (by simp) x) (T.df x), show c k x ^ 2 ≤ 2 by linarith [c2 k x, sq_nonneg (c (-k) x)]]
      --> ⊢ (1 + e) * (X x ^ 2 * tau (c k) x) + (1 + 1 / e) * (tau X x * 2) ≤ …
      simp only [Pi.add_apply, tau, p, norm3, Fin.sum_univ_three]; exact le_of_eq (by ring)
    --> ⊢ ∫ (x : Space), ((fun x => (1 + e) * (2 * π ^ 2) * ‖vec k‖ ^ 2 * (X x * c (-k) x * (X x * c (-k) x))) + fun x => (1 + 1 / e) * (tau X x * 2)) x ≤ …
    rw [integral_add' i1 i2]; /-> ⊢ (∫ (a : Space), (1 + e) * (2 * π ^ 2) * ‖vec k‖ ^ 2 * (X a * c (-k) a * (X a * c (-k) a))) + ∫ (a : Space), (1 + 1 / e) * (tau X a * 2) ≤ … -/ simp [integral_const_mul, integral_mul_const, O]
  --> K : Finset Z3;  hK : ∀ (k : Z3), k ∈ K ↔ -k ∈ K;  x : Space
  --> ⊢ ∑ k ∈ K, (fun k x => X x * c k x) k x ^ 2 ≤ ↑K.card
  have a : ∑ k ∈ K, c k x ^ 2 = ∑ k ∈ K, c (-k) x ^ 2 := Finset.sum_equiv (Equiv.neg _) hK (by simp)
  have b : ∑ k ∈ K, (c k x ^ 2 + c (-k) x ^ 2) = K.card * 2 := by simp [c2]
  rw [Finset.sum_add_distrib] at b
  --> b : ∑ x_1 ∈ K, c x_1 x ^ 2 + ∑ x_1 ∈ K, c (-x_1) x ^ 2 = ↑K.card * 2
  simp only [mul_pow, ← Finset.mul_sum]
  --> ⊢ X x ^ 2 * ∑ i ∈ K, c i x ^ 2 ≤ ↑K.card
  refine (mul_le_of_le_one_left (by positivity) ?_).trans (by linarith)
  --> ⊢ X x ^ 2 ≤ 1
  rw [← Finset.prod_pow]; /-> ⊢ ∏ x_1, w (x.ofLp x_1) ^ 2 ≤ 1 -/ exact Finset.prod_le_one (fun _ _ => sq_nonneg _) fun _ _ => w2 _

def Fam (W ρ : Space → ℝ) (l n E : ℝ) : Prop := ∃ (ι : Type) (_ : Fintype ι) (f : ι → Space → ℝ), Orb f ∧
  (∀ x, ∑ a, f a x ^ 2 ≤ l ^ 3 * ρ x / 2) ∧ l ^ 3 * n / 2 ≤ Fintype.card ι ∧
  ∑ a, ((∫ x, tau (f a) x) + l ^ 2 * ∫ x, W x * f a x ^ 2) ≤ l ^ 5 * E / 2
def Ach (W ρ : Space → ℝ) (n E : ℝ) : Prop := ∀ e > 0, ∀ᶠ l in atTop, Fam W ρ l (n - e) (E + e)

variable {W ρ ρ' : Space → ℝ} {n n' E E' : ℝ}
lemma Ach.zero : Ach W (fun _ => 0) 0 0 := fun e he => (eventually_gt_atTop 0).mono fun l hl =>
  ⟨Empty, inferInstance, 0, ⟨by simp, by simp, by simp⟩, by simp, by simp [neg_div]; positivity, by simp; /-> ⊢ 0 ≤ l ^ 5 * e / 2 -/ positivity⟩
lemma Fam.mono {l} (h : Fam W ρ l n E) (hl : 0 < l) (a : ∀ x, ρ x ≤ ρ' x) (b : n' ≤ n) (c : E ≤ E') : Fam W ρ' l n' E' := by
  obtain ⟨ι, i, f, o, h1, h2, h3⟩ := h
  --> ι : Type;  i : Fintype ι;  f : ι → Space → ℝ;  o : Orb f
  --> h1 : ∀ (x : Space), ∑ a, f a x ^ 2 ≤ l ^ 3 * ρ x / 2;  h2 : l ^ 3 * n / 2 ≤ ↑(Fintype.card ι)
  --> h3 : ∑ a, ((∫ (x : Space), tau (f a) x) + l ^ 2 * ∫ (x : Space), W x * f a x ^ 2) ≤ l ^ 5 * E / 2
  exact ⟨ι, i, f, o, fun x => by grw [h1, a], by grw [b, h2], by grw [h3, c]⟩
lemma Ach.add (h : Ach W ρ n E) (h' : Ach W ρ' n' E') (d : ∀ x, ρ x = 0 ∨ ρ' x = 0) : Ach W (fun x => ρ x + ρ' x) (n + n') (E + E') := by
  intro e he
  --> e : ℝ;  he : e > 0  ⊢ ∀ᶠ (l : ℝ) in atTop, Fam W (fun x => ρ x + ρ' x) l (n + n' - e) (E + E' + e)
  filter_upwards [h _ (half_pos he), h' _ (half_pos he)] with l ⟨ι, _, f, o, a, b, c⟩ ⟨κ, _, g, o', a', b', c'⟩
  --> l : ℝ;  ι : Type;  w✝¹ : Fintype ι;  f : ι → Space → ℝ;  o : Orb f
  --> a : ∀ (x : Space), ∑ a, f a x ^ 2 ≤ l ^ 3 * ρ x / 2;  b : l ^ 3 * (n - e / 2) / 2 ≤ ↑(Fintype.card ι)
  --> c : ∑ a, ((∫ (x : Space), tau (f a) x) + l ^ 2 * ∫ (x : Space), W x * f a x ^ 2) ≤ l ^ 5 * (E + e / 2) / 2
  --> κ : Type;  w✝ : Fintype κ;  g : κ → Space → ℝ;  o' : Orb g
  --> a' : ∀ (x : Space), ∑ a, g a x ^ 2 ≤ l ^ 3 * ρ' x / 2
  --> b' : l ^ 3 * (n' - e / 2) / 2 ≤ ↑(Fintype.card κ)
  --> c' : ∑ a, ((∫ (x : Space), tau (g a) x) + l ^ 2 * ∫ (x : Space), W x * g a x ^ 2) ≤ l ^ 5 * (E' + e / 2) / 2
  have z (i j x) : f i x * g j x = 0 := by
    have p := (Finset.single_le_sum (fun i _ => sq_nonneg (f i x)) (Finset.mem_univ i)).trans (a x)
    --> p : f i x ^ 2 ≤ l ^ 3 * ρ x / 2
    have q := (Finset.single_le_sum (fun i _ => sq_nonneg (g i x)) (Finset.mem_univ j)).trans (a' x)
    --> q : g j x ^ 2 ≤ l ^ 3 * ρ' x / 2
    exact mul_eq_zero.2 ((d x).imp (fun h => by simpa [h] using p) fun h => by simpa [h] using q)
  refine ⟨ι ⊕ κ, inferInstance, Sum.elim f g, ⟨by simp [o.t, o'.t], by simp [o.one, o'.one], ?_⟩, fun x => ?_, ?_, ?_⟩
  --> ⊢ ∀ (a b : ι ⊕ κ), a ≠ b → ∫ (x : Space), Sum.elim f g a x * Sum.elim f g b x = 0
  · rintro (i | i) (j | j) n
    --> h : Ach W ρ n✝ E;  b : l ^ 3 * (n✝ - e / 2) / 2 ≤ ↑(Fintype.card ι);  i j : ι
    --> n : Sum.inl i ≠ Sum.inl j
    --> ⊢ ∫ (x : Space), Sum.elim f g (Sum.inl i) x * Sum.elim f g (Sum.inl j) x = 0
    exacts [o.zero i j (by simpa using n), by simp [z], by simp [mul_comm (g _ _), z], o'.zero i j (by simpa using n)]
  --> x : Space  ⊢ ∑ a, Sum.elim f g a x ^ 2 ≤ l ^ 3 * (fun x => ρ x + ρ' x) x / 2
  · simp; /-> ⊢ ∑ a₁, f a₁ x ^ 2 + ∑ a₂, g a₂ x ^ 2 ≤ l ^ 3 * (ρ x + ρ' x) / 2 -/ linarith [a x, a' x]
  --> ⊢ l ^ 3 * (n + n' - e) / 2 ≤ ↑(Fintype.card (ι ⊕ κ))
  · simp; /-> ⊢ l ^ 3 * (n + n' - e) / 2 ≤ ↑(Fintype.card ι) + ↑(Fintype.card κ) -/ linarith
  --> ⊢ ∑ a, ((∫ (x : Space), tau (Sum.elim f g a) x) + l ^ 2 * ∫ (x : Space), W x * Sum.elim f g a x ^ 2) ≤ l ^ 5 * (E + E' + e) / 2
  · simp; /-> ⊢ ∑ a₁, ((∫ (x : Space), tau (f a₁) x) + l ^ 2 * ∫ (x : Space), W x * f a₁ x ^ 2) + ∑ a₂, ((∫ (x : Space), tau (g a₂) x) + l ^ 2 * ∫ (x : Space), W x * g a₂ x ^ 2) ≤ l ^ 5 * (E + E' + e) / 2 -/ linarith

lemma Ach.box (cW : Continuous W) {h P v : ℝ} (h0 : 0 < h) (P0 : 0 ≤ P) (v0 : 0 ≤ v) (c : Z3) (hv : ∀ x, idx h x = c → W x ≤ v) :
    Ach W (fun x => if idx h x = c then P ^ 3 / (3 * π ^ 2) else 0) (h ^ 3 * (P ^ 3 / (3 * π ^ 2)))
      (h ^ 3 * (P ^ 5 / (10 * π ^ 2) + v * (P ^ 3 / (3 * π ^ 2)))) := by
  rcases P0.eq_or_lt with rfl | P0
  --> P0 : 0 ≤ 0
  --> ⊢ Ach W (fun x => if idx h x = c then 0 ^ 3 / (3 * π ^ 2) else 0) (h ^ 3 * (0 ^ 3 / (3 * π ^ 2))) (h ^ 3 * (0 ^ 5 / (10 * π ^ 2) + v * (0 ^ 3 / (3 * π ^ 2))))
  · simpa using Ach.zero
  --> P0 : 0 < P
  intro d d0
  --> d : ℝ;  d0 : d > 0
  --> ⊢ ∀ᶠ (l : ℝ) in atTop, Fam W … l (h ^ 3 * (P ^ 3 / (3 * π ^ 2)) - d) (h ^ 3 * … + d)
  let r (e : ℝ) := P * (h / (1 + e)) / (2 * π)
  let A (e w : ℝ) := 2 * bvol (r e - 4 * w)
  let B (e C w : ℝ) := 2 * (((1 + e) * (2 * π ^ 2) * (4 * π * r e ^ 5 / 5 + 4 * w * r e * bvol (r e)) + w ^ 2 * C * bvol (r e)) * (1 + e) ^ 2 / h ^ 2 + v * bvol (r e))
  have a : Tendsto (fun e => A e 0) (𝓝 0) (𝓝 (h ^ 3 * (P ^ 3 / (3 * π ^ 2)))) := by
    convert ContinuousAt.tendsto (f := fun e => A e 0) (x := 0) (by simp only [A, r, bvol]; fun_prop (disch := simp)) using 2
    --> ⊢ h ^ 3 * (P ^ 3 / (3 * π ^ 2)) = A 0 0
    simp only [A, r, bvol]; field_simp; /-> ⊢ h ^ 3 * P ^ 3 * 2 ^ 2 * (1 + 0) ^ 3 = 4 * (h * P - π * 2 * 4 * 0 * (1 + 0)) ^ 3 -/ ring
  have b : Tendsto (fun e => B e 0 0) (𝓝 0) (𝓝 (h ^ 3 * (P ^ 5 / (10 * π ^ 2) + v * (P ^ 3 / (3 * π ^ 2))))) := by
    convert ContinuousAt.tendsto (f := fun e => B e 0 0) (x := 0) (by simp only [B, r, bvol]; fun_prop (disch := simp)) using 2
    --> ⊢ h ^ 3 * (P ^ 5 / (10 * π ^ 2) + v * (P ^ 3 / (3 * π ^ 2))) = B 0 0 0
    simp only [B, r, bvol]; field_simp; /-> ⊢ h ^ 2 * (P ^ 2 * 3 + 10 * v) * 2 ^ 3 * (1 + 0) ^ 3 * 5 = 10 * 4 * ((1 + 0) * (h * P * (h * P * 3 + π * 2 * 0 * (1 + 0) * 4 * 5) + 2 * 0 ^ 3 * (1 + 0) * 5) + h ^ 2 * v * 2 * 5) -/ ring
  obtain ⟨e, e0, e1, a, b⟩ := ((eventually_le_nhds one_pos).and ((a.eventually_const_lt (sub_lt_self _ d0)).and (b.eventually_lt_const (lt_add_of_pos_right _ d0)))).exists_gt
  --> e : ℝ;  e0 : 0 < e;  e1 : e ≤ 1;  a : h ^ 3 * (P ^ 3 / (3 * π ^ 2)) - d < A e 0
  --> b : B e 0 0 < h ^ 3 * (P ^ 5 / (10 * π ^ 2) + v * (P ^ 3 / (3 * π ^ 2))) + d
  obtain ⟨f, C, C0, o, f0, f1, f2⟩ := unit_box e0 e1
  --> f : Z3 → Space → ℝ;  C : ℝ;  C0 : 0 ≤ C;  o : Orb f
  --> f0 : ∀ (k : Z3) (x : Space) (j : Fin 3), x.ofLp j ∉ Ioo 0 (1 + e) → f k x = 0
  --> f1 : ∀ (k : Z3), ∫ (x : Space), tau (f k) x ≤ (1 + e) * (2 * π ^ 2) * ‖vec k‖ ^ 2 + C
  --> f2 : ∀ (K : Finset Z3), (∀ (k : Z3), k ∈ K ↔ -k ∈ K) → ∀ (x : Space), ∑ k ∈ K, f k x ^ 2 ≤ ↑K.card
  rw [show B e 0 0 = B e C 0 by simp [B]] at b
  --> b : B e C 0 < h ^ 3 * (P ^ 5 / (10 * π ^ 2) + v * (P ^ 3 / (3 * π ^ 2))) + d
  have cA : Continuous (A e) := by simp only [A, bvol]; /-> ⊢ Continuous fun w => 2 * (4 * π * (r e - 4 * w) ^ 3 / 3) -/ fun_prop
  have cB : Continuous (B e C) := by simp only [B]; /-> ⊢ Continuous fun w => 2 * (((1 + e) * (2 * π ^ 2) * (4 * π * r e ^ 5 / 5 + 4 * w * r e * bvol (r e)) + w ^ 2 * C * bvol (r e)) * (1 + e) ^ 2 / h ^ 2 + v * bvol (r e)) -/ fun_prop
  have r0 : 0 < r e := by positivity
  filter_upwards [((cA.tendsto 0).comp tendsto_inv_atTop_zero).eventually_const_lt a, ((cB.tendsto 0).comp tendsto_inv_atTop_zero).eventually_lt_const b,
    eventually_gt_atTop 0, eventually_ge_atTop (4 / r e)] with l a b l0 l1
  --> l : ℝ;  a : h ^ 3 * (P ^ 3 / (3 * π ^ 2)) - d < (A e ∘ fun r => r⁻¹) l
  --> b : (B e C ∘ fun r => r⁻¹) l < h ^ 3 * (P ^ 5 / (10 * π ^ 2) + v * (P ^ 3 / (3 * π ^ 2))) + d
  --> l0 : 0 < l;  l1 : 4 / r e ≤ l
  obtain ⟨K, K0, K1, K2, K3⟩ := lattice ((div_le_iff₀ r0).1 l1)
  --> K : Finset Z3;  K0 : ∀ (k : Z3), k ∈ K ↔ -k ∈ K;  K1 : bvol (l * r e - 4) ≤ ↑K.card
  --> K2 : ↑K.card ≤ bvol (l * r e)
  --> K3 : ∑ k ∈ K, ‖vec k‖ ^ 2 ≤ 4 * π * (l * r e) ^ 5 / 5 + 4 * (l * r e) * bvol (l * r e)
  set s := (1 + e) / h with hs
  have s0 : 0 < s := by positivity
  let g (k x) := √(s ^ 3) * f k (s • (x - h • vec c))
  have sc (F : Space → ℝ) : ∫ x, s ^ 3 * F (s • (x - h • vec c)) = ∫ x, F x := by
    rw [integral_const_mul, integral_sub_right_eq_self fun x => F (s • x), Measure.integral_comp_smul_of_nonneg _ _ _ (hR := s0.le)]; /-> ⊢ s ^ 3 * (s ^ Module.finrank ℝ Space)⁻¹ • ∫ (x : Space), F x ∂volume = ∫ (x : Space), F x -/ simp [s0.ne']
  have gg (k j) : ∫ x, g k x * g j x = ∫ x, f k x * f j x := by
    simp only [g, mul_mul_mul_comm √_ (f _ _), mul_self_sqrt (pow_pos s0 3).le]; /-> ⊢ ∫ (x : Space), s ^ 3 * (f k (s • (x - h • vec c)) * f j (s • (x - h • vec c))) = ∫ (x : Space), f k x * f j x -/ exact sc fun x => f k x * f j x
  have t (k) : Test (g k) := Test.mul ⟨(o.t k).cd.comp (by fun_prop), ((o.t k).cs.comp_smul s0.ne').comp_homeomorph (.subRight (h • vec c))⟩ contDiff_const
  have g0 (k x) (n : idx h x ≠ c) : g k x = 0 := by
    obtain ⟨j, hj⟩ := Function.ne_iff.1 n
    --> j : Fin 3;  hj : idx h x j ≠ c j
    refine mul_eq_zero_of_right _ (f0 _ _ j fun H => hj ?_)
    --> H : (s • (x - h • vec c)).ofLp j ∈ Ioo 0 (1 + e)  ⊢ idx h x j = c j
    rw [show (s • (x - h • vec c)) j = (1 + e) * (x j / h - c j) by simp [vec, hs]; field_simp] at H
    --> H : (1 + e) * (x.ofLp j / h - ↑(c j)) ∈ Ioo 0 (1 + e)
    rw [idx, Int.floor_eq_iff]; clear * - H e0; /-> ⊢ ↑(c j) ≤ x.ofLp j / h ∧ x.ofLp j / h < ↑(c j) + 1 -/ constructor <;> nlinarith [H.1, H.2]
  have g1 (k) : ∫ x, tau (g k) x = s ^ 2 * ∫ x, tau (f k) x := by
    rw [← sc (tau (f k)), ← integral_const_mul]; congr 1; ext x
    --> x : Space  ⊢ tau (g k) x = s ^ 2 * (s ^ 3 * tau (f k) (s • (x - h • vec c)))
    have d : HasFDerivAt (g k) _ x := (((o.t k).df _).hasFDerivAt.comp x (((hasFDerivAt_id x).sub_const (h • vec c)).const_smul s)).const_mul √(s ^ 3)
    --> d0 : d✝ > 0;  a✝ : h ^ 3 * (P ^ 3 / (3 * π ^ 2)) - d✝ < A e 0
    --> b✝ : B e C 0 < h ^ 3 * (P ^ 5 / (10 * π ^ 2) + v * (P ^ 3 / (3 * π ^ 2))) + d✝
    --> a : h ^ 3 * (P ^ 3 / (3 * π ^ 2)) - d✝ < (A e ∘ fun r => r⁻¹) l
    --> b : (B e C ∘ fun r => r⁻¹) l < h ^ 3 * (P ^ 5 / (10 * π ^ 2) + v * (P ^ 3 / (3 * π ^ 2))) + d✝
    --> d : HasFDerivAt (g k) (√(s ^ 3) • fderiv ℝ (f k) ((s • fun x => id x - h • vec c) x) ∘SL (s • ContinuousLinearMap.id ℝ Space)) x
    simp [tau, pd, d.fderiv, Fin.sum_univ_three, mul_pow, sq_sqrt (pow_pos s0 3).le]; ring
  have g2 (k) : ∫ x, W x * g k x ^ 2 ≤ v := by
    refine (integral_mono ((t k).int2 cW) ((t k).sq.const_mul v) fun x => ?_).trans (by simp [integral_const_mul, sq, gg, o.one])
    --> x : Space  ⊢ W x * g k x ^ 2 ≤ v * g k x ^ 2
    by_cases n : idx h x = c
    --> n : idx h x = c
    · exact mul_le_mul_of_nonneg_right (hv x n) (sq_nonneg _)
    --> n : ¬idx h x = c
    · simp [g0 k x n]
  refine ⟨K, inferInstance, fun k => g k, ⟨fun k => t k, fun k => by rw [gg, o.one], fun k j n => by rw [gg, o.zero _ _ (by simpa using n)]⟩, fun x => ?_, ?_, ?_⟩
  --> x : Space
  --> ⊢ ∑ a, (fun k => g ↑k) a x ^ 2 ≤ l ^ 3 * (fun x => if idx h x = c then P ^ 3 / (3 * π ^ 2) else 0) x / 2
  · rw [Finset.sum_coe_sort K fun k => g k x ^ 2]; dsimp only; split_ifs with n
    --> n : idx h x = c  ⊢ ∑ i ∈ K, g i x ^ 2 ≤ l ^ 3 * (P ^ 3 / (3 * π ^ 2)) / 2
    · simp only [g, mul_pow, sq_sqrt (pow_pos s0 3).le, ← Finset.mul_sum]
      --> ⊢ s ^ 3 * ∑ i ∈ K, f i (s • (x - h • vec c)) ^ 2 ≤ l ^ 3 * (P ^ 3 / (3 * π ^ 2)) / 2
      grw [f2 K K0, K2]; simp only [bvol, r, hs]; apply le_of_eq; field_simp; /-> ⊢ 4 = 2 ^ 2 -/ ring
    --> n : ¬idx h x = c  ⊢ ∑ i ∈ K, g i x ^ 2 ≤ l ^ 3 * 0 / 2
    · simp [g0 _ x n]
  --> ⊢ l ^ 3 * (h ^ 3 * (P ^ 3 / (3 * π ^ 2)) - d) / 2 ≤ ↑(Fintype.card ↥K)
  · grw [Fintype.card_coe, ← K1, a.le]; simp only [Function.comp, A, bvol]; apply le_of_eq; /-> ⊢ l ^ 3 * (2 * (4 * π * (r e - 4 * l⁻¹) ^ 3 / 3)) / 2 = 4 * π * (l * r e - 4) ^ 3 / 3 -/ field_simp
  --> ⊢ ∑ a, ((∫ (x : Space), tau ((fun k => g ↑k) a) x) + l ^ 2 * ∫ (x : Space), W x * (fun k => g ↑k) a x ^ 2) ≤ l ^ 5 * … / 2
  · rw [Finset.sum_coe_sort K fun k => (∫ x, tau (g k) x) + l ^ 2 * ∫ x, W x * g k x ^ 2]
    --> ⊢ ∑ i ∈ K, ((∫ (x : Space), tau (g i) x) + l ^ 2 * ∫ (x : Space), W x * g i x ^ 2) ≤ …
    refine (Finset.sum_le_sum (g := fun k => s ^ 2 * ((1 + e) * (2 * π ^ 2) * ‖vec k‖ ^ 2 + C) + l ^ 2 * v) fun k _ => by grw [g1, g2, f1]).trans ?_
    --> ⊢ ∑ i ∈ K, (s ^ 2 * ((1 + e) * (2 * π ^ 2) * ‖vec i‖ ^ 2 + C) + l ^ 2 * v) ≤ …
    simp only [Finset.sum_add_distrib, ← Finset.mul_sum, Finset.sum_const, nsmul_eq_mul]
    --> ⊢ s ^ 2 * ((1 + e) * (2 * π ^ 2) * ∑ i ∈ K, ‖vec i‖ ^ 2 + ↑K.card * C) + l ^ 2 * (↑K.card * v) ≤ …
    grw [K2, K3, ← b.le]; simp only [Function.comp, B, bvol, hs]; apply le_of_eq; /-> ⊢ ((1 + e) / h) ^ 2 * ((1 + e) * (2 * π ^ 2) * (4 * π * (l * r e) ^ 5 / 5 + 4 * (l * r e) * (4 * π * (l * r e) ^ 3 / 3)) + 4 * π * (l * r e) ^ 3 / 3 * C) + l ^ 2 * (4 * π * (l * r e) ^ 3 / 3 * v) = l ^ 5 * (2 * (((1 + e) * (2 * π ^ 2) * (4 * π * r e ^ 5 / 5 + 4 * l⁻¹ * r e * (4 * π * r e ^ 3 / 3)) + l⁻¹ ^ 2 * C * (4 * π * r e ^ 3 / 3)) * (1 + e) ^ 2 / h ^ 2 + v * (4 * π * r e ^ 3 / 3))) / 2 -/ field_simp

lemma Ach.all (cW : Continuous W) (W0 : ∀ x, 0 ≤ W x) {L : ℝ} (L0 : 0 < L) (lip : ∀ x y, W x ≤ W y + ‖x - y‖ / L) {P : Space → ℝ}
    (P0 : ∀ x, 0 ≤ P x) (cP : ∀ᵐ x, ContinuousAt P x) (hρ : ∀ x, ρ x = P x ^ 3 / (3 * π ^ 2)) (i3 : Integrable ρ) (m1 : ∫ x, ρ x = 1)
    (i5 : Integrable fun x => P x ^ 5 / (10 * π ^ 2)) (iW : Integrable fun x => W x * ρ x) {t : ℝ} (t0 : 0 < t) :
    Ach W (fun x => t ^ 3 * ρ x) (t ^ 3) (t ^ 5 * (∫ x, P x ^ 5 / (10 * π ^ 2)) + t ^ 3 * ∫ x, W x * ρ x) := by
  choose K hK using fun h : ℝ => lat_fin (h⁻¹ / h)
  --> K : ℝ → Finset Z3;  hK : ∀ (h : ℝ) (k : Z3), k ∈ K h ↔ ‖vec k‖ ≤ h⁻¹ / h
  let p (h k) := sInf (P '' {x | idx h x = k})
  have p0 (h k) : 0 ≤ p h k := Real.sInf_nonneg (by rintro _ ⟨x, _, rfl⟩; /-> h : ℝ;  k : Z3;  x : Space;  left✝ : x ∈ {x | idx h x = k}  ⊢ 0 ≤ P x -/ exact P0 x)
  have p1 (h x) : p h (idx h x) ≤ P x := csInf_le ⟨0, by rintro _ ⟨x, _, rfl⟩; exact P0 x⟩ ⟨x, rfl, rfl⟩
  let c (h k) := (t * p h k) ^ 3 / (3 * π ^ 2)
  have c0 (h k) : 0 ≤ c h k := by have := p0 h k; /-> this : 0 ≤ p h k -/ positivity
  have ρ0 (x) : 0 ≤ ρ x := by have := P0 x; rw [hρ]; /-> this : 0 ≤ P x  ⊢ 0 ≤ P x ^ 3 / (3 * π ^ 2) -/ positivity
  have c1 (h x) : c h (idx h x) ≤ t ^ 3 * ρ x := by simp only [c, hρ, mul_pow, mul_div_assoc]; gcongr; /-> ⊢ 0 ≤ p h (idx h x) -/ exacts [p0 _ _, p1 _ _]
  have s1 (h x) : |step h (K h) (c h) x| ≤ t ^ 3 * ρ x := by
    unfold step; split_ifs; rw [abs_of_nonneg (c0 _ _)]; exact c1 h x; have := ρ0 x; rw [abs_zero]; /-> h✝ : idx h x ∉ K h;  this : 0 ≤ ρ x  ⊢ 0 ≤ t ^ 3 * ρ x -/ positivity
  have lim : Tendsto (fun h => ∫ x, step h (K h) (c h) x) (𝓝[>] 0) (𝓝 (∫ x, t ^ 3 * ρ x)) := by
    refine tendsto_integral_filter_of_dominated_convergence _ (eventually_nhdsWithin_of_forall fun h h0 => (step_int h0 _ _).1.1)
      (.of_forall fun h => .of_forall (s1 h)) (i3.const_mul _) (cP.mono fun x hx => ?_)
    --> x : Space;  hx : ContinuousAt P x
    --> ⊢ Tendsto (fun n => step n (K n) (c n) x) (𝓝[>] 0) (𝓝 (t ^ 3 * ρ x))
    have : Tendsto (fun h => p h (idx h x)) (𝓝[>] 0) (𝓝 (P x)) := by
      refine tendsto_order.2 ⟨fun a ha => ?_, fun a ha => .of_forall fun h => (p1 h x).trans_lt ha⟩
      --> a : ℝ;  ha : a < P x  ⊢ ∀ᶠ (b : ℝ) in 𝓝[>] 0, a < p b (idx b x)
      obtain ⟨b, ab, hb⟩ := exists_between ha
      --> b : ℝ;  ab : a < b;  hb : b < P x
      obtain ⟨d, d0, hd⟩ := Metric.eventually_nhds_iff.1 (hx.tendsto.eventually_const_lt hb)
      --> d : ℝ;  d0 : d > 0;  hd : ∀ ⦃y : Space⦄, dist y x < d → b < P y
      filter_upwards [Ioo_mem_nhdsGT (half_pos d0)] with h ⟨h0, h1⟩
      --> h : ℝ;  h0 : 0 < h;  h1 : h < d / 2  ⊢ a < p h (idx h x)
      refine ab.trans_le (le_csInf ⟨_, x, rfl, rfl⟩ ?_)
      --> ⊢ ∀ b_1 ∈ P '' {x_1 | idx h x_1 = idx h x}, b ≤ b_1
      rintro _ ⟨y, hy, rfl⟩; /-> y : Space;  hy : y ∈ {x_1 | idx h x_1 = idx h x}  ⊢ b ≤ P y -/ exact (hd (by rw [dist_eq_norm]; linarith [idx_near h0 hy])).le
    rw [hρ, ← mul_div_assoc, ← mul_pow]
    --> ⊢ Tendsto (fun n => step n (K n) (c n) x) (𝓝[>] 0) (𝓝 ((t * P x) ^ 3 / (3 * π ^ 2)))
    refine (((this.const_mul t).pow 3).div_const _).congr' ?_
    --> ⊢ (fun a => (t * p a (idx a x)) ^ 3 / (3 * π ^ 2)) =ᶠ[𝓝[>] 0] fun n => step n (K n) (c n) x
    filter_upwards [Ioo_mem_nhdsGT one_pos, tendsto_inv_nhdsGT_zero.eventually_ge_atTop (‖x‖ + 2)] with h ⟨h0, h1⟩ h2
    --> h : ℝ;  h0 : 0 < h;  h1 : h < 1;  h2 : ‖x‖ + 2 ≤ h⁻¹
    --> ⊢ (t * p h (idx h x)) ^ 3 / (3 * π ^ 2) = step h (K h) (c h) x
    rw [step, if_pos]; rw [hK, le_div_iff₀' h0, ← norm_smul_of_nonneg h0.le]
    --> ⊢ ‖h • vec (idx h x)‖ ≤ h⁻¹
    linarith [(norm_sub_norm_le _ _).trans (idx_near h0 (idx_vec h0 (idx h x)))]
  rw [integral_const_mul, m1, mul_one] at lim
  --> lim : Tendsto (fun h => ∫ (x : Space), step h (K h) (c h) x) (𝓝[>] 0) (𝓝 (t ^ 3))
  intro e e0
  --> e : ℝ;  e0 : e > 0  ⊢ ∀ᶠ (l : ℝ) in atTop, Fam W (fun x => t ^ 3 * ρ x) l (t ^ 3 - e) (… + e)
  obtain ⟨h, a, h0, h1⟩ := ((lim.eventually_const_lt (sub_lt_self _ (half_pos e0))).and (Ioo_mem_nhdsGT (show 0 < e * L / 8 / t ^ 3 by positivity))).exists
  --> h : ℝ;  a : t ^ 3 - e / 2 < ∫ (x : Space), step h (K h) (c h) x;  h0 : 0 < h
  --> h1 : h < e * L / 8 / t ^ 3
  let v (k) := W (h • vec k) + 2 * h / L
  have v0 (k) : 0 ≤ v k := by have := W0 (h • vec k); /-> this : 0 ≤ W (h • vec k) -/ positivity
  let d (k) := (t * p h k) ^ 5 / (10 * π ^ 2) + v k * c h k
  have A (S) : Ach W (step h S (c h)) (∑ k ∈ S, h ^ 3 * c h k) (∑ k ∈ S, h ^ 3 * d k) := by
    induction S using Finset.induction with
    --> ⊢ Ach W (step h ∅ (c h)) (∑ k ∈ ∅, h ^ 3 * c h k) (∑ k ∈ ∅, h ^ 3 * d k)
    | empty => unfold step; /-> ⊢ Ach W (fun x => if idx h x ∈ ∅ then c h (idx h x) else 0) (∑ k ∈ ∅, h ^ 3 * c h k) (∑ k ∈ ∅, h ^ 3 * d k) -/ simpa using Ach.zero
    | insert k S n ih =>
      --> k : Z3;  n : k ∉ S;  ih : Ach W (step h S (c h)) (∑ k ∈ S, h ^ 3 * c h k) (∑ k ∈ S, h ^ 3 * d k)
      --> ⊢ Ach W (step h (insert k S) (c h)) (∑ k ∈ insert k S, h ^ 3 * c h k) (∑ k ∈ insert k S, h ^ 3 * d k)
      rw [Finset.sum_insert n, Finset.sum_insert n]
      --> ⊢ Ach W (step h (insert k S) (c h)) (h ^ 3 * c h k + ∑ x ∈ S, h ^ 3 * c h x) (h ^ 3 * d k + ∑ x ∈ S, h ^ 3 * d x)
      convert (Ach.box cW h0 (mul_nonneg t0.le (p0 h k)) (v0 k) k fun x hx => ?_).add ih fun x => ?_ using 1
      --> ⊢ step h (insert k S) (c h) = fun x => (if idx h x = k then (t * p h k) ^ 3 / (3 * π ^ 2) else 0) + step h S (c h) x
      · ext x; /-> x : Space  ⊢ step h (insert k S) (c h) x = (if idx h x = k then (t * p h k) ^ 3 / (3 * π ^ 2) else 0) + step h S (c h) x -/ by_cases H : idx h x = k <;> simp [step, H, n, c]
      --> x : Space;  hx : idx h x = k  ⊢ W x ≤ v k
      · grw [lip x (h • vec k), idx_near h0 (hx.trans (idx_vec h0 k).symm)]
      --> x : Space  ⊢ (if idx h x = k then (t * p h k) ^ 3 / (3 * π ^ 2) else 0) = 0 ∨ step h S (c h) x = 0
      · by_cases H : idx h x = k <;> simp [step, H, n]
  filter_upwards [A (K h) _ (half_pos e0), eventually_gt_atTop 0] with l F l0
  --> l : ℝ
  --> F : Fam W (step h (K h) (c h)) l (∑ k ∈ K h, h ^ 3 * c h k - e / 2) (∑ k ∈ K h, h ^ 3 * d k + e / 2)
  --> l0 : 0 < l
  refine F.mono l0 (fun x => (le_abs_self _).trans (s1 h x)) (by linarith [(step_int h0 (K h) (c h)).2]) ?_
  --> ⊢ ∑ k ∈ K h, h ^ 3 * d k + e / 2 ≤ … + e
  have j1 := (i5.const_mul (t ^ 5)).add (iW.const_mul (t ^ 3)); have j2 := i3.const_mul (t ^ 3 * (4 * h / L))
  --> j1 : Integrable ((fun x => t ^ 5 * (P x ^ 5 / (10 * π ^ 2))) + fun x => t ^ 3 * (W x * ρ x)) volume
  --> j2 : Integrable (fun x => t ^ 3 * (4 * h / L) * ρ x) volume
  have := integral_mono (step_int h0 (K h) d).1 (j1.add j2) fun x => by
    --> x : Space
    --> ⊢ step h (K h) d x ≤ (((fun x => t ^ 5 * (P x ^ 5 / (10 * π ^ 2))) + fun x => t ^ 3 * (W x * ρ x)) + fun x => t ^ 3 * (4 * h / L) * ρ x) x
    have := P0 x; have := W0 x; have := ρ0 x; have := p0 h (idx h x); have := v0 (idx h x)
    --> this✝³ : 0 ≤ P x;  this✝² : 0 ≤ W x;  this✝¹ : 0 ≤ ρ x;  this✝ : 0 ≤ p h (idx h x)
    --> this : 0 ≤ v (idx h x)
    simp only [step, Pi.add_apply]; split_ifs; swap; /-> h✝ : idx h x ∉ K h  ⊢ 0 ≤ t ^ 5 * (P x ^ 5 / (10 * π ^ 2)) + t ^ 3 * (W x * ρ x) + t ^ 3 * (4 * h / L) * ρ x -/ positivity
    --> h✝ : idx h x ∈ K h
    --> ⊢ d (idx h x) ≤ t ^ 5 * (P x ^ 5 / (10 * π ^ 2)) + t ^ 3 * (W x * ρ x) + t ^ 3 * (4 * h / L) * ρ x
    simp only [d]; grw [c1, p1]; simp only [v]; grw [lip (h • _) x, idx_near h0 (idx_vec h0 _)]; /-> ⊢ (t * P x) ^ 5 / (10 * π ^ 2) + (W x + 2 * h / L + 2 * h / L) * (t ^ 3 * ρ x) ≤ … -/ exact le_of_eq (by ring)
  --> this : ∫ (x : Space), step h (K h) d x ≤ ∫ (x : Space), (((fun x => t ^ 5 * (P x ^ 5 / (10 * π ^ 2))) + fun x => t ^ 3 * (W x * ρ x)) + fun x => t ^ 3 * (4 * h / L) * ρ x) x
  rw [integral_add' j1 j2, integral_add' (i5.const_mul _) (iW.const_mul _), (step_int h0 _ _).2] at this
  --> this : ∑ k ∈ K h, h ^ 3 * d k ≤ ((∫ (a : Space), t ^ 5 * (P a ^ 5 / (10 * π ^ 2))) + ∫ (a : Space), t ^ 3 * (W a * ρ a)) + ∫ (a : Space), t ^ 3 * (4 * h / L) * ρ a
  simp only [integral_const_mul, m1] at this
  --> this : ∑ k ∈ K h, h ^ 3 * d k ≤ ((t ^ 5 * ∫ (a : Space), P a ^ 5 / (10 * π ^ 2)) + t ^ 3 * ∫ (a : Space), W a * ρ a) + t ^ 3 * (4 * h / L) * 1
  have : t ^ 3 * (4 * h / L) ≤ e / 2 := by grw [h1.le]; apply le_of_eq; field_simp; /-> ⊢ 4 * 2 = 8 -/ ring
  linarith
end
end

section
open MeasureTheory Real Filter Topology Set
open scoped ENNReal ContDiff RealInnerProductSpace
noncomputable section

/-! ## The semiclassical upper bound -/

lemma Pot.iV {σ u} (h : Pot σ u) (M : Mol) : Integrable fun x => σ x * M.V x := by
  have me := h.me
  --> me : Measurable σ
  have i (y) : Integrable fun x => σ x * (1 / ‖x - y‖) := ⟨Measurable.aestronglyMeasurable (by fun_prop),
    (hasFiniteIntegral_iff_ofReal (.of_forall fun x => mul_nonneg (h.nn x) (by positivity))).2 (h.newton y ▸ ENNReal.ofReal_lt_top)⟩
  simp only [Mol.V, mul_add, mul_left_comm (σ _)]; /-> ⊢ Integrable (fun x => M.z * (σ x * (1 / ‖x - 0‖)) + (1 - M.z) * (σ x * (1 / ‖x - M.c‖))) volume -/ exact ((i _).const_mul _).add ((i _).const_mul _)

theorem upper (M : Mol) {σ u P : Space → ℝ} (h : Pot σ u) (m1 : ∫ x, σ x = 1) (P0 : ∀ x, 0 ≤ P x) (cP : ∀ᵐ x, ContinuousAt P x)
    (hσ : ∀ x, σ x = P x ^ 3 / (3 * π ^ 2)) (i5 : Integrable fun x => P x ^ 5 / (10 * π ^ 2)) {E : ℝ}
    (hE : (∫ x, P x ^ 5 / (10 * π ^ 2)) - (∫ x, σ x * M.V x) + (∫ x, σ x * u x) / 2 < E) :
    ∀ᶠ l : ℝ in atTop, ∀ n : ℕ, (n + n : ℕ) = l ^ 3 → ¬Scaled M l (n + n) n E := by
  set T := ∫ x, P x ^ 5 / (10 * π ^ 2); set D := ∫ x, σ x * u x
  have lim : Tendsto (fun d => ∫ x, σ x * M.W d x) (𝓝[>] 0) (𝓝 (∫ x, σ x * M.V x)) := by
    refine tendsto_integral_filter_of_dominated_convergence _ (eventually_nhdsWithin_of_forall fun d d0 => h.int.1.mul (M.W_spec d0).1.aestronglyMeasurable)
      (eventually_nhdsWithin_of_forall fun d d0 => ?_) (h.iV M) ?_
    --> d : ℝ;  d0 : d ∈ Ioi 0  ⊢ ∀ᵐ (a : Space), ‖σ a * M.W d a‖ ≤ σ a * M.V a
    · obtain ⟨-, a, -, -, b⟩ := M.W_spec d0
      --> a : ∀ (x : Space), 0 ≤ M.W d x;  b : ∀ᵐ (x : Space), M.W d x ≤ M.V x
      exact b.mono fun x hx => by rw [norm_of_nonneg (mul_nonneg (h.nn x) (a x))]; /-> x : Space;  hx : M.W d x ≤ M.V x  ⊢ σ x * M.W d x ≤ σ x * M.V x -/ exact mul_le_mul_of_nonneg_left hx (h.nn x)
    --> ⊢ ∀ᵐ (a : Space), Tendsto (fun n => σ a * M.W n a) (𝓝[>] 0) (𝓝 (σ a * M.V a))
    filter_upwards [Measure.ae_ne volume 0, Measure.ae_ne volume M.c] with x a b
    --> x : Space;  a : x ≠ 0;  b : x ≠ M.c  ⊢ Tendsto (fun n => σ x * M.W n x) (𝓝[>] 0) (𝓝 (σ x * M.V x))
    have : ContinuousAt (fun d => σ x * M.W d x) 0 := by unfold Mol.W cut; /-> ⊢ ContinuousAt (fun d => σ x * (M.z * (1 / max ‖x - 0‖ d) + (1 - M.z) * (1 / max ‖x - M.c‖ d))) 0 -/ fun_prop (disch := simpa [sub_eq_zero])
    simpa [Mol.W, Mol.V, cut] using this.tendsto.mono_left (nhdsWithin_le_nhds (s := Ioi 0))
  obtain ⟨d, hd, (d0 : 0 < d)⟩ := ((((lim.const_sub T).add_const (D / 2)).eventually_lt_const hE).and self_mem_nhdsWithin).exists
  --> d : ℝ;  hd : (T - ∫ (x : Space), σ x * M.W d x) + D / 2 < E;  d0 : 0 < d
  obtain ⟨Wc, W0, W1, W2, W3⟩ := M.W_spec d0
  --> Wc : Continuous (M.W d);  W0 : ∀ (x : Space), 0 ≤ M.W d x;  W1 : ∀ (x : Space), M.W d x ≤ 1 / d
  --> W2 : ∀ (x y : Space), M.W d x ≤ M.W d y + ‖x - y‖ / (d * d);  W3 : ∀ᵐ (x : Space), M.W d x ≤ M.V x
  have iW := h.int.mul_bdd Wc.aestronglyMeasurable (.of_forall fun x => (abs_of_nonneg (W0 x)).trans_le (W1 x))
  --> iW : Integrable (fun x => σ x * M.W d x) volume
  obtain ⟨e, e0, he⟩ := small (f := fun e => (1 + e) ^ 5 * T + (1 + e) ^ 3 * (1 / d - ∫ x, σ x * M.W d x) + e - 1 / d + (1 + e) ^ 6 * D / 2) (c := E)
    (by fun_prop) (by linarith)
  --> e : ℝ;  e0 : e > 0
  --> he : (1 + e) ^ 5 * T + (1 + e) ^ 3 * (1 / d - ∫ (x : Space), σ x * M.W d x) + e - 1 / d + (1 + e) ^ 6 * D / 2 < E
  let W (x) := 1 / d - M.W d x
  have cW : Continuous W := by fun_prop
  have eW (x) : W x * σ x = 1 / d * σ x - σ x * M.W d x := by simp only [W]; /-> ⊢ (1 / d - M.W d x) * σ x = 1 / d * σ x - σ x * M.W d x -/ ring
  have A := Ach.all cW (fun x => sub_nonneg.2 (W1 x)) (mul_pos d0 d0) (fun x y => by rw [norm_sub_rev]; simp only [W]; linarith [W2 y x]) P0 cP hσ h.int m1 i5
    (by simp only [eW]; exact (h.int.const_mul _).sub iW) (t := 1 + e) (by positivity)
  --> A : Ach W (fun x => (1 + e) ^ 3 * σ x) ((1 + e) ^ 3) (((1 + e) ^ 5 * ∫ (x : Space), P x ^ 5 / (10 * π ^ 2)) + (1 + e) ^ 3 * ∫ (x : Space), W x * σ x)
  simp only [eW] at A
  --> A : Ach W (fun x => (1 + e) ^ 3 * σ x) ((1 + e) ^ 3) (… + (1 + e) ^ 3 * ∫ (x : Space), 1 / d * σ x - σ x * M.W d x)
  rw [integral_sub (h.int.const_mul _) iW, integral_const_mul, m1] at A
  --> A : Ach W (fun x => (1 + e) ^ 3 * σ x) ((1 + e) ^ 3) (… + (1 + e) ^ 3 * (1 / d * 1 - ∫ (a : Space), σ a * M.W d a))
  filter_upwards [A e e0, eventually_gt_atTop 0] with l ⟨ι, _, f, o, f1, f2, f3⟩ l0 n hn S
  --> l : ℝ;  ι : Type;  w✝ : Fintype ι;  f : ι → Space → ℝ;  o : Orb f
  --> f1 : ∀ (x : Space), ∑ a, f a x ^ 2 ≤ l ^ 3 * (fun x => (1 + e) ^ 3 * σ x) x / 2
  --> f2 : l ^ 3 * ((1 + e) ^ 3 - e) / 2 ≤ ↑(Fintype.card ι)
  --> f3 : ∑ a, ((∫ (x : Space), tau (f a) x) + l ^ 2 * ∫ (x : Space), W x * f a x ^ 2) ≤ l ^ 5 * (((1 + e) ^ 5 * ∫ (x : Space), P x ^ 5 / (10 * π ^ 2)) + (1 + e) ^ 3 * (1 / d * 1 - ∫ (a : Space), σ a * M.W d a) + e) / 2
  --> l0 : 0 < l;  n : ℕ;  hn : ↑(n + n) = l ^ 3;  S : Scaled M l (n + n) n E  ⊢ False
  obtain ⟨em⟩ : Nonempty (Fin n ↪ ι) := Function.Embedding.nonempty_of_card_le (by
    --> ⊢ Fintype.card (Fin n) ≤ Fintype.card ι
    rw [Fintype.card_fin, ← Nat.cast_le (α := ℝ)]; push_cast at hn
    --> hn : ↑n + ↑n = l ^ 3  ⊢ ↑n ≤ ↑(Fintype.card ι)
    have : 0 ≤ l ^ 3 * (2 * e + 3 * e ^ 2 + e ^ 3) := by positivity
    linarith)
  let j : Fin (n + n) → ι := Fin.append em em
  have s (c : ι → ℝ) (c0 : ∀ a, 0 ≤ c a) : ∑ a, c (j a) ≤ 2 * ∑ a, c a := by
    simp only [Fin.sum_univ_add, j, Fin.append_left, Fin.append_right, ← two_mul, ← Finset.sum_map _ em c]
    --> ⊢ 2 * ∑ x ∈ Finset.map em Finset.univ, c x ≤ 2 * ∑ x, c x
    exact mul_le_mul_of_nonneg_left (Finset.sum_le_univ_sum_of_nonneg c0) zero_le_two
  obtain ⟨ψ, m, t, an, m0, hm, hK, hA⟩ := slater (up := n) (fun a => f (j a)) (fun a => o.t _) fun a b ab => by
    --> a b : Fin (n + n);  ab : ↑a < n ↔ ↑b < n
    --> ⊢ ∫ (y : Space), f (j a) y * f (j b) y = if a = b then 1 else 0
    split_ifs with H; /-> H : a = b  ⊢ ∫ (y : Space), f (j a) y * f (j b) y = 1 -/ rw [H, o.one]
    --> H : ¬a = b  ⊢ ∫ (y : Space), f (j a) y * f (j b) y = 0
    apply o.zero; clear * - H ab
    --> ⊢ j a ≠ j b
    induction a using Fin.addCases <;> induction b using Fin.addCases <;>
      simp only [j, Fin.append_left, Fin.append_right, em.injective.ne_iff] <;> simp [Fin.ext_iff] at H ab ⊢ <;> omega
  --> ψ : Cfg (n + n) → ℝ;  m : ℝ;  t : Test ψ;  an : Anti n ψ;  m0 : 0 < m
  --> hm : ∫ (x : Cfg (n + n)), ψ x ^ 2 = m
  --> hK : ∫ (x : Fin (n + n) → Space), kinetic ψ x = m * ∑ a, ∫ (y : Space), tau (f (j a)) y
  --> hA : ∀ (A : Space → ℝ), Continuous A → ∫ (x : Cfg (n + n)), (∑ i, A (x i)) * ψ x ^ 2 = m * ∑ a, ∫ (y : Space), A y * f (j a) y ^ 2 ∧ ∫ (x : Cfg (n + n)), (∑ i, ∑ j < i, A (x i) * A (x j)) * ψ x ^ 2 ≤ m * ((∑ a, ∫ (y : Space), A y * f (j a) y ^ 2) ^ 2 / 2)
  have R := rep_le h t (C := m * (l ^ 3 * (1 + e) ^ 3) ^ 2 / 2) (by positivity) fun A cA A0 iA => by
    --> A : Space → ℝ;  cA : Continuous A;  A0 : ∀ (x : Space), 0 ≤ A x
    --> iA : Integrable (fun y => σ y * A y) volume
    --> ⊢ ∫ (x : Cfg (n + n)), (∑ i, ∑ j < i, A (x i) * A (x j)) * ψ x ^ 2 ≤ m * (l ^ 3 * (1 + e) ^ 3) ^ 2 / 2 * (∫ (y : Space), σ y * A y) ^ 2
    have : ∑ a, ∫ y, A y * f (j a) y ^ 2 ≤ l ^ 3 * (1 + e) ^ 3 * ∫ y, σ y * A y := by
      rw [← integral_const_mul, ← integral_finset_sum _ fun a _ => (o.t _).int2 cA]
      --> ⊢ ∫ (a : Space), ∑ i, A a * f (j i) a ^ 2 ∂volume ≤ ∫ (a : Space), l ^ 3 * (1 + e) ^ 3 * (σ a * A a)
      refine integral_mono (integrable_finset_sum _ fun a _ => (o.t _).int2 cA) (iA.const_mul _) fun y => ?_
      --> y : Space  ⊢ ∑ i, A y * f (j i) y ^ 2 ≤ l ^ 3 * (1 + e) ^ 3 * (σ y * A y)
      have := A0 y
      --> this : 0 ≤ A y
      simp only [← Finset.mul_sum]; grw [s (fun a => f a y ^ 2) fun _ => sq_nonneg _, f1]; /-> ⊢ A y * (2 * (l ^ 3 * (fun x => (1 + e) ^ 3 * σ x) y / 2)) ≤ l ^ 3 * (1 + e) ^ 3 * (σ y * A y) -/ exact le_of_eq (by ring)
    have := pow_le_pow_left₀ (Finset.sum_nonneg fun a _ => integral_nonneg fun y => mul_nonneg (A0 y) (sq_nonneg _)) this 2
    --> this : (∑ a, ∫ (y : Space), A y * f (j a) y ^ 2) ^ 2 ≤ (l ^ 3 * (1 + e) ^ 3 * ∫ (y : Space), σ y * A y) ^ 2
    grw [(hA A cA).2, this]; /-> ⊢ m * ((l ^ 3 * (1 + e) ^ 3 * ∫ (y : Space), σ y * A y) ^ 2 / 2) ≤ … -/ exact le_of_eq (by ring)
  --> R : ∫ (x : Cfg (n + n)), Repul x * ψ x ^ 2 ≤ m * (l ^ 3 * (1 + e) ^ 3) ^ 2 / 2 * ∫ (y : Space), σ y * u y
  have i : Integrable fun x : Cfg (n + n) => (∑ i, W (x i)) * ψ x ^ 2 := t.int2 (by fun_prop)
  have V := integral_mono_ae (t.sq.const_mul (l ^ 3 * (1 / d))) (i.add (t.att M)) (by
    --> ⊢ (fun x => l ^ 3 * (1 / d) * ψ x ^ 2) ≤ᵐ[volume] (fun x => (∑ i, W (x i)) * ψ x ^ 2) + fun x => (∑ i, M.V (x i)) * ψ x ^ 2
    filter_upwards [ae_all_iff.2 fun i : Fin (n + n) => (Measure.tendsto_eval_ae_ae (μ := fun _ => volume) (i := i)).eventually W3] with x hx
    --> x : Cfg (n + n);  hx : ∀ (i : Fin (n + n)), M.W d (Function.eval i x) ≤ M.V (Function.eval i x)
    --> ⊢ l ^ 3 * (1 / d) * ψ x ^ 2 ≤ ((fun x => (∑ i, W (x i)) * ψ x ^ 2) + fun x => (∑ i, M.V (x i)) * ψ x ^ 2) x
    simp only [Pi.add_apply, ← add_mul, ← Finset.sum_add_distrib]
    --> ⊢ l ^ 3 * (1 / d) * ψ x ^ 2 ≤ (∑ x_1, (W (x x_1) + M.V (x x_1))) * ψ x ^ 2
    refine mul_le_mul_of_nonneg_right (le_trans (by simp [← hn]) (Finset.sum_le_sum (f := fun _ => 1 / d) fun i _ => ?_)) (sq_nonneg _)
    --> i : Fin (n + n);  x✝ : i ∈ Finset.univ  ⊢ 1 / d ≤ W (x i) + M.V (x i)
    have : M.W d (x i) ≤ M.V (x i) := hx i
    simp only [W]; /-> ⊢ 1 / d ≤ 1 / d - M.W d (x i) + M.V (x i) -/ linarith)
  --> V : ∫ (x : Cfg (n + n)), l ^ 3 * (1 / d) * ψ x ^ 2 ∂volume ≤ ∫ (x : Cfg (n + n)), ((fun x => (∑ i, W (x i)) * ψ x ^ 2) + fun x => (∑ i, M.V (x i)) * ψ x ^ 2) x ∂volume
  rw [integral_add' i (t.att M), integral_const_mul, hm, (hA W cW).1] at V
  --> V : l ^ 3 * (1 / d) * m ≤ (m * ∑ a, ∫ (y : Space), W y * f (j a) y ^ 2) + ∫ (a : Cfg (n + n)), (∑ i, M.V (a i)) * ψ a ^ 2
  have K := s (fun a => (∫ x, tau (f a) x) + l ^ 2 * ∫ x, W x * f a x ^ 2) fun a =>
    add_nonneg (integral_nonneg (tau_nn _)) (mul_nonneg (sq_nonneg _) (integral_nonneg fun x => mul_nonneg (sub_nonneg.2 (W1 x)) (sq_nonneg _)))
  --> K : ∑ a, ((∫ (x : Space), tau (f (j a)) x) + l ^ 2 * ∫ (x : Space), W x * f (j a) x ^ 2) ≤ 2 * ∑ a, ((∫ (x : Space), tau (f a) x) + l ^ 2 * ∫ (x : Space), W x * f a x ^ 2)
  grw [f3, Finset.sum_add_distrib, ← Finset.mul_sum] at K
  --> K : (∑ x, ∫ (x_1 : Space), tau (f (j x)) x_1) + l ^ 2 * ∑ i, ∫ (x : Space), W x * f (j i) x ^ 2 ≤ 2 * (l ^ 5 * (((1 + e) ^ 5 * ∫ (x : Space), P x ^ 5 / (10 * π ^ 2)) + (1 + e) ^ 3 * (1 / d * 1 - ∫ (a : Space), σ a * M.W d a) + e) / 2)
  have S := S ψ t an
  --> S : E * l ^ 5 * ∫ (x : Cfg (n + n)), ψ x ^ 2 ≤ (∫ (x : Fin (n + n) → Space), kinetic ψ x) + (∫ (x : Cfg (n + n)), Repul x * ψ x ^ 2) / l - l ^ 2 * ∫ (x : Cfg (n + n)), (∑ i, M.V (x i)) * ψ x ^ 2
  grw [hm, hK, R, show m * (l ^ 3 * (1 + e) ^ 3) ^ 2 / 2 * D / l = m * l ^ 5 * ((1 + e) ^ 6 * D / 2) by field_simp] at S
  --> S : E * l ^ 5 * m ≤ (m * ∑ a, ∫ (y : Space), tau (f (j a)) y) + m * l ^ 5 * ((1 + e) ^ 6 * D / 2) - …
  refine lt_irrefl (0:ℝ) ?_
  --> ⊢ 0 < 0
  linear_combination S + m * K + l ^ 2 * V + m * l ^ 5 * he

lemma claim_iff (M : Mol) (hz : M.z = share) (hc : M.c = !₂[0, 0, distance]) (E : ℝ) :
    Claim E ↔ ∀ᶠ Z : ℕ in atTop, Scaled M ((Z : ℝ) ^ (1 / 3 : ℝ)) Z ((Z + 1) / 2) (E - M.z * (1 - M.z) / ‖M.c‖) := by
  refine eventually_atTop.symm.trans (eventually_congr ((eventually_gt_atTop 0).mono fun Z Z0 => ?_))
  --> Z : ℕ;  Z0 : 0 < Z  ⊢ TotalEnergyAtLeast Z ((Z + 1) / 2) (nuclei ↑Z) (E * ↑Z ^ (7 / 3)) ↔ …
  have a : (Z : ℝ) = ((Z : ℝ) ^ (1 / 3 : ℝ)) ^ 3 := by rw [← rpow_mul_natCast (by simp)]; /-> ⊢ ↑Z = ↑Z ^ (1 / 3 * ↑3) -/ norm_num
  have b : (Z : ℝ) ^ (7 / 3 : ℝ) = ((Z : ℝ) ^ (1 / 3 : ℝ)) ^ 7 := by rw [← rpow_mul_natCast (by simp)]; /-> ⊢ ↑Z ^ (7 / 3) = ↑Z ^ (1 / 3 * ↑7) -/ norm_num
  have l0 : 0 < (Z : ℝ) ^ (1 / 3 : ℝ) := by positivity
  rw [← scaled_iff M l0, TotalEnergyAtLeast, b, nuclei]
  --> ⊢ EnergyAtLeast Z ((Z + 1) / 2) [(share * ↑Z, !₂[0, 0, 0]), ((1 - share) * ↑Z, !₂[0, 0, distance / ↑Z ^ (1 / 3)])] (E * (↑Z ^ (1 / 3)) ^ 7 - nuclearRepulsion [(share * ↑Z, !₂[0, 0, 0]), ((1 - share) * ↑Z, !₂[0, 0, distance / ↑Z ^ (1 / 3)])]) ↔ EnergyAtLeast Z ((Z + 1) / 2) [(M.z * (↑Z ^ (1 / 3)) ^ 3, 0), ((1 - M.z) * (↑Z ^ (1 / 3)) ^ 3, (↑Z ^ (1 / 3))⁻¹ • M.c)] ((E - M.z * (1 - M.z) / ‖M.c‖) * (↑Z ^ (1 / 3)) ^ 7)
  generalize (Z : ℝ) ^ (1 / 3 : ℝ) = l at *
  --> l : ℝ;  a : ↑Z = l ^ 3;  b : ↑Z ^ (7 / 3) = l ^ 7;  l0 : 0 < l
  --> ⊢ EnergyAtLeast Z ((Z + 1) / 2) [(share * ↑Z, !₂[0, 0, 0]), ((1 - share) * ↑Z, !₂[0, 0, distance / l])] (E * l ^ 7 - nuclearRepulsion [(share * ↑Z, !₂[0, 0, 0]), ((1 - share) * ↑Z, !₂[0, 0, distance / l])]) ↔ EnergyAtLeast Z ((Z + 1) / 2) [(M.z * l ^ 3, 0), ((1 - M.z) * l ^ 3, l⁻¹ • M.c)] ((E - M.z * (1 - M.z) / ‖M.c‖) * l ^ 7)
  rw [a, ← hz, show (!₂[0, 0, 0] : Space) = 0 by ext i; /-> i : Fin 3  ⊢ !₂[0, 0, 0].ofLp i = WithLp.ofLp 0 i -/ fin_cases i <;> simp,
    show (!₂[0, 0, distance / l] : Space) = l⁻¹ • M.c by ext i; /-> i : Fin 3  ⊢ !₂[0, 0, distance / l].ofLp i = (l⁻¹ • M.c).ofLp i -/ fin_cases i <;> simp [hc, div_eq_inv_mul]]
  --> ⊢ EnergyAtLeast Z ((Z + 1) / 2) … (E * l ^ 7 - nuclearRepulsion [(M.z * l ^ 3, 0), ((1 - M.z) * l ^ 3, l⁻¹ • M.c)]) ↔ EnergyAtLeast Z ((Z + 1) / 2) [(M.z * l ^ 3, 0), ((1 - M.z) * l ^ 3, l⁻¹ • M.c)] …
  apply iff_of_eq; congr 1
  --> ⊢ E * l ^ 7 - … = (E - M.z * (1 - M.z) / ‖M.c‖) * l ^ 7
  simp [nuclearRepulsion, norm_smul, abs_of_pos l0]; /-> ⊢ E * l ^ 7 - M.z * l ^ 3 * ((1 - M.z) * l ^ 3) / (l⁻¹ * ‖M.c‖) = (E - M.z * (1 - M.z) / ‖M.c‖) * l ^ 7 -/ field_simp

lemma claims (M : Mol) (hz : M.z = share) (hc : M.c = !₂[0, 0, distance]) {A B : ℝ}
    (a : ∀ᶠ l : ℝ in atTop, ∀ N up : ℕ, N = l ^ 3 → Scaled M l N up (A - M.z * (1 - M.z) / ‖M.c‖))
    (b : ∀ᶠ l : ℝ in atTop, ∀ n : ℕ, (n + n : ℕ) = l ^ 3 → ¬Scaled M l (n + n) n (B - M.z * (1 - M.z) / ‖M.c‖)) : Claim A ∧ ¬Claim B := by
  have t := (tendsto_rpow_atTop (y := 1 / 3) (by norm_num)).comp tendsto_natCast_atTop_atTop
  --> t : Tendsto ((fun x => x ^ (1 / 3)) ∘ Nat.cast) atTop atTop
  have e (Z : ℕ) : (Z : ℝ) = ((Z : ℝ) ^ (1 / 3 : ℝ)) ^ 3 := by rw [← rpow_mul_natCast (by simp)]; norm_num
  rw [claim_iff M hz hc, claim_iff M hz hc]
  --> ⊢ (∀ᶠ (Z : ℕ) in atTop, Scaled M (↑Z ^ (1 / 3)) Z ((Z + 1) / 2) (A - M.z * (1 - M.z) / ‖M.c‖)) ∧ ¬∀ᶠ (Z : ℕ) in atTop, Scaled M (↑Z ^ (1 / 3)) Z ((Z + 1) / 2) (B - M.z * (1 - M.z) / ‖M.c‖)
  refine ⟨(t.eventually a).mono fun Z h => h _ _ (e Z), fun h => ?_⟩
  --> h : ∀ᶠ (Z : ℕ) in atTop, Scaled M (↑Z ^ (1 / 3)) Z ((Z + 1) / 2) (B - M.z * (1 - M.z) / ‖M.c‖)
  --> ⊢ False
  obtain ⟨n, hn⟩ := eventually_atTop.1 ((t.eventually b).and h)
  --> n : ℕ
  --> hn : ∀ (b : ℕ), n ≤ b → (∀ (n : ℕ), ↑(n + n) = ((fun x => x ^ (1 / 3)) ∘ Nat.cast) b ^ 3 → ¬Scaled M (((fun x => x ^ (1 / 3)) ∘ Nat.cast) b) (n + n) n (B - M.z * (1 - M.z) / ‖M.c‖)) ∧ Scaled M (↑b ^ (1 / 3)) b ((b + 1) / 2) (B - M.z * (1 - M.z) / ‖M.c‖)
  obtain ⟨p, q⟩ := hn (n + n) (by omega)
  --> p : ∀ (n_1 : ℕ), ↑(n_1 + n_1) = ((fun x => x ^ (1 / 3)) ∘ Nat.cast) (n + n) ^ 3 → ¬Scaled M (((fun x => x ^ (1 / 3)) ∘ Nat.cast) (n + n)) (n_1 + n_1) n_1 (B - M.z * (1 - M.z) / ‖M.c‖)
  --> q : Scaled M (↑(n + n) ^ (1 / 3)) (n + n) ((n + n + 1) / 2) (B - M.z * (1 - M.z) / ‖M.c‖)
  rw [show (n + n + 1) / 2 = n by omega] at q
  --> q : Scaled M (↑(n + n) ^ (1 / 3)) (n + n) n (B - M.z * (1 - M.z) / ‖M.c‖)
  exact p n (e _) q
end
end

section
open MeasureTheory Real Filter Topology Set
open scoped ENNReal ContDiff RealInnerProductSpace
noncomputable section

/-! ## Green's identity: a solution of Poisson's equation off the nuclei is the Coulomb potential -/

lemma green0 {u f : Space → ℝ} (t : Test f) (h : ∀ x, ContDiffAt ℝ 2 u x ∨ f =ᶠ[𝓝 x] fun _ => 0) :
    ∫ x, (u x * lap f x - f x * lap u x) = 0 := by
  let X (k x) := u x * pd k f x + (-1) * (f x * pd k u x)
  have z (k) {x} (h : f =ᶠ[𝓝 x] fun _ => 0) : X k =ᶠ[𝓝 x] fun _ => 0 := by
    filter_upwards [h, h.eventually_nhds] with y a b
    --> y : Space;  a : f y = 0;  b : ∀ᶠ (x : Space) in 𝓝 y, f x = 0  ⊢ X k y = 0
    simp only [X, a, pd_congr k (g := fun _ => 0) b]; /-> ⊢ u y * pd k (fun x => 0) y + -1 * (0 * pd k u y) = 0 -/ simp [pd]
  --> z : ∀ (k : Fin 3) {x : Space}, (f =ᶠ[𝓝 x] fun x => 0) → X k =ᶠ[𝓝 x] fun x => 0
  have Z (k) := integral_pd (f := X k) k (contDiff_iff_contDiffAt.2 fun x => (h x).elim (fun h =>
    ((h.of_le (by simp)).mul ((t.pd k).cd.contDiffAt.of_le (by simp))).add (contDiffAt_const.mul ((t.cd.contDiffAt.of_le (by simp)).mul (pd_cd k h))))
    fun h => contDiffAt_const.congr_of_eventuallyEq (z k h)) ((t.pd k).cs.mul_left.add t.cs.mul_right.mul_left)
  --> Z : ∀ (k : Fin 3), Integrable (pd k (X k)) volume ∧ ∫ (x : Space), pd k (X k) x = 0
  rw [← Finset.sum_eq_zero (s := Finset.univ) fun k _ => (Z k).2, ← integral_finset_sum _ fun k _ => (Z k).1]
  --> ⊢ ∫ (x : Space), u x * lap f x - f x * lap u x = ∫ (a : Space), ∑ i, pd i (X i) a
  congr 1; ext x
  --> x : Space  ⊢ u x * lap f x - f x * lap u x = ∑ i, pd i (X i) x
  rcases h x with h | h
  --> h : ContDiffAt ℝ 2 u x
  · simp only [lap, Finset.mul_sum, ← Finset.sum_sub_distrib]; refine Finset.sum_congr rfl fun k _ => ?_
    --> k : Fin 3;  x✝ : k ∈ Finset.univ  ⊢ u x * pd k (pd k f) x - f x * pd k (pd k u) x = pd k (X k) x
    have a := (ev_diff h).self_of_nhds; have b := (t.pd k).df x; have c := t.df x; have d := pd_diff k h
    --> a : DifferentiableAt ℝ u x;  b : DifferentiableAt ℝ (pd k f) x;  c : DifferentiableAt ℝ f x
    --> d : DifferentiableAt ℝ (pd k u) x
    rw [pd_add k (a.fun_mul b) ((c.fun_mul d).const_mul _), pd_mul k a b, pd_mul k (differentiableAt_const _) (c.fun_mul d), pd_mul k c d, (Jet.const _).gr]
    --> ⊢ … = u x * pd k (pd k f) x + pd k f x * pd k u x + (-1 * (f x * pd k (pd k u) x + pd k u x * pd k f x) + f x * pd k u x * WithLp.ofLp 0 k)
    simp; /-> ⊢ … = … + (-(pd k u x * pd k f x) + -(f x * pd k (pd k u) x)) -/ ring
  --> h : f =ᶠ[𝓝 x] fun x => 0
  · simp only [lap_congr h, h.self_of_nhds, pd_congr _ (z _ h), (Jet.const _).la, (Jet.const _).gr]; /-> ⊢ u x * 0 - 0 * lap u x = ∑ x, WithLp.ofLp 0 x -/ simp

def Symb (x : Space) (f : Space → ℝ) (B w : ℝ) : Prop := ∃ g l, Jet x f g l ∧ |f x| ≤ B ∧ ‖g‖ ≤ B * w ∧ |l| ≤ B * w ^ 2
lemma Symb.mul {x f f' B B' w} (w0 : 0 ≤ w) (h : Symb x f B w) (h' : Symb x f' B' w) : Symb x (fun y => f y * f' y) (4 * B * B') w := by
  obtain ⟨g, l, j, a, b, c⟩ := h; obtain ⟨g', l', j', a', b', c'⟩ := h'
  --> g : Space;  l : ℝ;  j : Jet x f g l;  a : |f x| ≤ B;  b : ‖g‖ ≤ B * w;  c : |l| ≤ B * w ^ 2
  --> g' : Space;  l' : ℝ;  j' : Jet x f' g' l';  a' : |f' x| ≤ B';  b' : ‖g'‖ ≤ B' * w
  --> c' : |l'| ≤ B' * w ^ 2
  have := (abs_nonneg _).trans a; have := (abs_nonneg _).trans a'
  --> this✝ : 0 ≤ B;  this : 0 ≤ B'
  have : 0 ≤ B * B' := by positivity
  have : 0 ≤ B * B' * w := by positivity
  refine ⟨_, _, j.mul j', ?_, ?_, ?_⟩
  --> ⊢ |(fun y => f y * f' y) x| ≤ 4 * B * B'
  · grw [abs_mul, a, a']; /-> ⊢ B * B' ≤ 4 * B * B' -/ linarith
  --> ⊢ ‖f x • g' + f' x • g‖ ≤ 4 * B * B' * w
  · grw [norm_add_le, norm_smul, norm_smul, norm_eq_abs, norm_eq_abs, a, a', b, b']; /-> ⊢ B * (B' * w) + B' * (B * w) ≤ 4 * B * B' * w -/ linarith
  --> ⊢ |f x * l' + f' x * l + 2 * ⟪g, g'⟫| ≤ 4 * B * B' * w ^ 2
  · grw [abs_add_le, abs_add_le, abs_mul, abs_mul, abs_mul, abs_real_inner_le_norm, a, a', b, b', c, c', abs_two]; /-> ⊢ B * (B' * w ^ 2) + B' * (B * w ^ 2) + 2 * (B * w * (B' * w)) ≤ 4 * B * B' * w ^ 2 -/ linarith

lemma symb_cut {θ : ℝ → ℝ} (t : Test θ) : ∃ C, ∀ (a s w : ℝ) (c x : Space), |a| ≤ 1 → x ≠ c → 1 / ‖x - c‖ ≤ w →
    Symb x (fun y => θ (s * ‖y - c‖ ^ 2) + a) C w := by
  have t1 : Test (deriv θ) := t.der 1
  have t2 : Test (deriv (deriv θ)) := t1.der 1
  have b {f : ℝ → ℝ} (t : Test f) : ∃ C ≥ 0, ∀ x, |f x| ≤ C := let ⟨C, h⟩ := t.cs.exists_bound_of_continuous t.ct; ⟨C, (norm_nonneg _).trans (h 0), h⟩
  obtain ⟨A, A0, hA⟩ := b t; obtain ⟨B, B0, hB⟩ := b (t1.mul (g := fun x => x) contDiff_id); obtain ⟨C, C0, hC⟩ := b (t2.mul (g := fun x => x ^ 2) (by fun_prop))
  --> A : ℝ;  A0 : A ≥ 0;  hA : ∀ (x : ℝ), |θ x| ≤ A;  B : ℝ;  B0 : B ≥ 0
  --> hB : ∀ (x : ℝ), |x * deriv θ x| ≤ B;  C : ℝ;  C0 : C ≥ 0
  --> hC : ∀ (x : ℝ), |x ^ 2 * deriv (deriv θ) x| ≤ C
  refine ⟨A + 1 + 6 * B + 4 * C, fun a s w c x a1 n hw => ?_⟩
  --> a s w : ℝ;  c x : Space;  a1 : |a| ≤ 1;  n : x ≠ c;  hw : 1 / ‖x - c‖ ≤ w
  --> ⊢ Symb x (fun y => θ (s * ‖y - c‖ ^ 2) + a) (A + 1 + 6 * B + 4 * C) w
  have r0 : 0 < ‖x - c‖ := norm_sub_pos_iff.2 n
  refine ⟨_, _, (((Jet.const s).mul (jet_sq c x)).comp ⟨t.cd.contDiffAt.of_le (by decide), rfl, rfl⟩).add (.const a), ?_, ?_, ?_⟩
  --> ⊢ |(fun y => θ (s * ‖y - c‖ ^ 2) + a) x| ≤ A + 1 + 6 * B + 4 * C
  · grw [abs_add_le, hA, a1]; /-> ⊢ A + 1 ≤ A + 1 + 6 * B + 4 * C -/ linarith
  --> ⊢ ‖deriv θ (s * ‖x - c‖ ^ 2) • (s • 2 • (x - c) + ‖x - c‖ ^ 2 • 0) + 0‖ ≤ (A + 1 + 6 * B + 4 * C) * w
  · calc _ = 2 * |s * ‖x - c‖ ^ 2 * deriv θ (s * ‖x - c‖ ^ 2)| * (1 / ‖x - c‖) := by simp [norm_smul]; /-> ⊢ |deriv θ (s * ‖x - c‖ ^ 2)| * (|s| * (2 * ‖x - c‖)) = 2 * (|s| * ‖x - c‖ ^ 2 * |deriv θ (s * ‖x - c‖ ^ 2)|) * ‖x - c‖⁻¹ -/ field_simp
      _ ≤ _ := by grw [hB, ← hw]; gcongr 1; /-> ⊢ 2 * B ≤ A + 1 + 6 * B + 4 * C -/ linarith
  --> ⊢ |deriv θ (s * ‖x - c‖ ^ 2) * (s * 6 + ‖x - c‖ ^ 2 * 0 + 2 * ⟪0, 2 • (x - c)⟫) + deriv (deriv θ) (s * ‖x - c‖ ^ 2) * ⟪s • 2 • (x - c) + ‖x - c‖ ^ 2 • 0, s • 2 • (x - c) + ‖x - c‖ ^ 2 • 0⟫ + 0| ≤ (A + 1 + 6 * B + 4 * C) * w ^ 2
  · calc _ = |(6 * (s * ‖x - c‖ ^ 2 * deriv θ (s * ‖x - c‖ ^ 2)) + 4 * ((s * ‖x - c‖ ^ 2) ^ 2 * deriv (deriv θ) (s * ‖x - c‖ ^ 2))) * (1 / ‖x - c‖) ^ 2| := by
          congr 1; simp [norm_smul, mul_pow]; field_simp; /-> ⊢ s * (deriv θ (s * ‖x - c‖ ^ 2) * 6 + s * ‖x - c‖ ^ 2 * deriv (deriv θ) (s * ‖x - c‖ ^ 2) * 2 ^ 2) = s * (deriv θ (s * ‖x - c‖ ^ 2) * 6 + s * ‖x - c‖ ^ 2 * deriv (deriv θ) (s * ‖x - c‖ ^ 2) * 4) -/ ring
      _ ≤ _ := by grw [abs_mul, abs_add_le, abs_mul 6, abs_mul 4, hB, hC, abs_sq, ← hw]; gcongr 1; norm_num; /-> ⊢ 0 ≤ A + 1 -/ linarith

lemma jet_wa {a : ℝ} (ha : 0 < a) (y x : Space) : Jet x (fun x => wa a (x - y)) (-wa a (x - y) ^ 3 • (x - y)) (-3 * a ^ 2 * wa a (x - y) ^ 5) := by
  have e : ‖x - y‖ ^ 2 + a ^ 2 = 1 / wa a (x - y) ^ 2 := by simp [wa]; /-> ⊢ ‖x - y‖ ^ 2 + a ^ 2 = √(‖x - y‖ ^ 2 + a ^ 2) ^ 2 -/ rw [sq_sqrt (by positivity)]
  refine (jet_rpow y x (a ^ 2) (-(1 / 2)) (by positivity)).congr (.of_forall fun x => wa_rpow _ _) ?_ ?_ <;> rw [← wa_rpow, e]
  --> ⊢ (2 * -(1 / 2) * wa a (x - y) / (1 / wa a (x - y) ^ 2)) • (x - y) = -wa a (x - y) ^ 3 • (x - y)
  · congr 1; simp; /-> ⊢ wa a (x - y) * wa a (x - y) ^ 2 = wa a (x - y) ^ 3 -/ ring
  --> ⊢ wa a (x - y) * -(1 / 2) * ((4 * -(1 / 2) + 2) * ‖x - y‖ ^ 2 + 6 * a ^ 2) / (1 / wa a (x - y) ^ 2) ^ 2 = -3 * a ^ 2 * wa a (x - y) ^ 5
  · simp; /-> ⊢ wa a (x - y) * 2⁻¹ * ((-(4 * 2⁻¹) + 2) * ‖x - y‖ ^ 2 + 6 * a ^ 2) * (wa a (x - y) ^ 2) ^ 2 = 3 * a ^ 2 * wa a (x - y) ^ 5 -/ ring

lemma wa_cmp {a : ℝ} (ha : 0 < a) (y p : Space) : ∃ C > 0, ∀ x, wa a (x - y) ≤ C * wa 1 (x - p) := by
  refine ⟨1 + (‖y - p‖ + 1) / a, by positivity, fun x => ?_⟩
  --> x : Space  ⊢ wa a (x - y) ≤ (1 + (‖y - p‖ + 1) / a) * wa 1 (x - p)
  have h1 : a ≤ √(‖x - y‖ ^ 2 + a ^ 2) := le_sqrt_of_sq_le (by simp)
  have h2 : ‖x - y‖ ≤ √(‖x - y‖ ^ 2 + a ^ 2) := le_sqrt_of_sq_le (by simp; /-> ⊢ 0 ≤ a ^ 2 -/ positivity)
  have h3 : √(‖x - p‖ ^ 2 + 1 ^ 2) ≤ ‖x - p‖ + 1 := (sqrt_le_left (by positivity)).2 (by linarith [norm_nonneg (x - p)])
  rw [wa, wa, mul_one_div, div_le_div_iff₀ (by positivity) (by positivity), add_mul]
  --> ⊢ 1 * √(‖x - p‖ ^ 2 + 1 ^ 2) ≤ 1 * √(‖x - y‖ ^ 2 + a ^ 2) + (‖y - p‖ + 1) / a * √(‖x - y‖ ^ 2 + a ^ 2)
  nth_grw 2 [← h1]; rw [div_mul_cancel₀ _ ha.ne']; /-> ⊢ 1 * √(‖x - p‖ ^ 2 + 1 ^ 2) ≤ 1 * √(‖x - y‖ ^ 2 + a ^ 2) + (‖y - p‖ + 1) -/ linarith [norm_sub_le_norm_sub_add_norm_sub x y p]

theorem green {σ u : Space → ℝ} (c : Space) (me : Measurable σ) (nn : ∀ x, 0 ≤ σ x) (int : Integrable σ) (ct : Continuous u) {B : ℝ}
    (b0 : ∀ x, |u x| ≤ B) (b1 : ∀ x, |u x| * ‖x‖ ≤ B) (b2 : ∀ x, |u x * ‖x‖ - 1| * ‖x‖ ≤ B)
    (h : ∀ x, x ≠ 0 → x ≠ c → ∃ g, Jet x u g (-(4 * π) * σ x)) : Pot σ u ∧ ∫ x, σ x = 1 := by
  have B0 := (abs_nonneg _).trans (b0 0)
  --> B0 : 0 ≤ B
  have G (a) (ha : 0 < a) (y) : ∫ x, σ x * wa a (x - y) = ∫ x, u x * ka a (x - y) := by
    let θ : ContDiffBump (0 : ℝ) := ⟨1, 2, one_pos, one_lt_two⟩
    obtain ⟨θ, t, θ1, θ0⟩ : ∃ θ : ℝ → ℝ, Test θ ∧ (∀ᶠ x in 𝓝 0, θ x = 1) ∧ ∀ x, 2 ≤ x → θ x = 0 :=
      ⟨θ, ⟨θ.contDiff, θ.hasCompactSupport⟩, θ.eventuallyEq_one, fun x hx => θ.zero_of_le_dist (by simpa using hx.trans (le_abs_self x))⟩
    obtain ⟨C, hC⟩ := symb_cut t
    --> C : ℝ
    --> hC : ∀ (a s w : ℝ) (c x : Space), |a| ≤ 1 → x ≠ c → 1 / ‖x - c‖ ≤ w → Symb x (fun y => θ (s * ‖y - c‖ ^ 2) + a) C w
    let f (s : ℝ) (x : Space) := (θ (s * ‖x - 0‖ ^ 2) + -1) * (θ (s * ‖x - c‖ ^ 2) + -1) * (θ (s⁻¹ * ‖x - 0‖ ^ 2) + 0) * wa a (x - y)
    have T (s) (s0 : 0 < s) : Test (f s) := by
      have k (s : ℝ) (c : Space) : ContDiff ℝ ∞ fun x => θ (s * ‖x - c‖ ^ 2) := t.cd.comp (contDiff_const.mul ((contDiff_id.sub contDiff_const).norm_sq ℝ))
      refine ⟨((((k _ _).add contDiff_const).mul ((k _ _).add contDiff_const)).mul ((k _ _).add contDiff_const)).mul ?_, .intro (isCompact_closedBall 0 √(s * 2)) fun x hx => ?_⟩
      --> ⊢ ContDiff ℝ ∞ fun x => wa a (x - y)
      · simp only [wa_rpow]; /-> ⊢ ContDiff ℝ ∞ fun x => (‖x - y‖ ^ 2 + a ^ 2) ^ (-(1 / 2)) -/ exact (((contDiff_id.sub contDiff_const).norm_sq ℝ).add contDiff_const).rpow_const_of_ne fun x => by positivity
      --> x : Space;  hx : x ∉ Metric.closedBall 0 √(s * 2)  ⊢ f s x = 0
      simp only [f, θ0 (s⁻¹ * ‖x - 0‖ ^ 2) ((le_inv_mul_iff₀ s0).2 (lt_sq_of_sqrt_lt (by simpa using hx)).le)]; /-> ⊢ (θ (s * ‖x - 0‖ ^ 2) + -1) * (θ (s * ‖x - c‖ ^ 2) + -1) * (0 + 0) * wa a (x - y) = 0 -/ simp
    let w (x : Space) := 1 / ‖x - 0‖ + 1 / ‖x - c‖ + 1 / ‖x - y‖
    have ae : ∀ᵐ x : Space, x ≠ 0 ∧ x ≠ c ∧ x ≠ y := (Measure.ae_ne _ _).and ((Measure.ae_ne _ _).and (Measure.ae_ne _ _))
    obtain ⟨K, S⟩ : ∃ K, ∀ s, ∀ᵐ x, Symb x (f s) (K * wa a (x - y)) (w x) := by
      refine ⟨4 * (4 * (4 * C * C) * C) * 3, fun s => ae.mono fun x ⟨n0, n1, n2⟩ => ?_⟩
      --> s : ℝ;  x : Space;  x✝ : x ≠ 0 ∧ x ≠ c ∧ x ≠ y;  n0 : x ≠ 0;  n1 : x ≠ c;  n2 : x ≠ y
      --> ⊢ Symb x (f s) (4 * (4 * (4 * C * C) * C) * 3 * wa a (x - y)) (w x)
      have p (c) : 0 ≤ 1 / ‖x - c‖ := by positivity
      have w0 : 0 ≤ w x := by positivity
      have l : 1 / ‖x - 0‖ ≤ w x ∧ 1 / ‖x - c‖ ≤ w x ∧ 1 / ‖x - y‖ ≤ w x := by refine ⟨?_, ?_, ?_⟩ <;> simp only [w] <;> linarith [p 0, p c, p y]
      rw [mul_assoc _ 3]
      --> ⊢ Symb x (f s) (4 * (4 * (4 * C * C) * C) * (3 * wa a (x - y))) (w x)
      have v0 := wa_nn a (x - y); have v1 := wa_le' a (sub_ne_zero.2 n2); have v2 := (le_div_iff₀ ha).1 (wa_le ha (x - y))
      --> v0 : 0 ≤ wa a (x - y);  v1 : wa a (x - y) ≤ 1 / ‖x - y‖;  v2 : wa a (x - y) * a ≤ 1
      have v3 := (le_div_iff₀ (norm_sub_pos_iff.2 n2)).1 v1; have v4 := v1.trans l.2.2
      --> v3 : wa a (x - y) * ‖x - y‖ ≤ 1;  v4 : wa a (x - y) ≤ w x
      refine (((hC _ _ _ _ _ (by simp) n0 l.1).mul w0 (hC _ _ _ _ _ (by simp) n1 l.2.1)).mul w0 (hC _ _ _ _ _ (by simp) n0 l.1)).mul w0 ⟨_, _, jet_wa ha y x, ?_, ?_, ?_⟩
      --> ⊢ |(fun x => wa a (x - y)) x| ≤ 3 * wa a (x - y)
      · rw [abs_of_nonneg v0]; /-> ⊢ wa a (x - y) ≤ 3 * wa a (x - y) -/ linarith
      --> ⊢ ‖-wa a (x - y) ^ 3 • (x - y)‖ ≤ 3 * wa a (x - y) * w x
      · grw [← v4, norm_smul, norm_neg, norm_pow, norm_of_nonneg v0]; /-> ⊢ wa a (x - y) ^ 3 * ‖x - y‖ ≤ 3 * wa a (x - y) * wa a (x - y) -/ nlinarith [sq_nonneg (wa a (x - y))]
      --> ⊢ |-3 * a ^ 2 * wa a (x - y) ^ 5| ≤ 3 * wa a (x - y) * w x ^ 2
      · grw [← v4, show -3 * a ^ 2 * wa a (x - y) ^ 5 = -(3 * wa a (x - y) ^ 3 * (wa a (x - y) * a) ^ 2) by ring, abs_neg, abs_of_nonneg (by positivity), v2]; /-> ⊢ 3 * wa a (x - y) ^ 3 * 1 ^ 2 ≤ 3 * wa a (x - y) * wa a (x - y) ^ 2 -/ linarith
    have I : Integrable fun x => |u x| * wa a (x - y) * w x ^ 2 := by
      have i (p) : Integrable fun x => |u x| * wa a (x - y) * (1 / ‖x - p‖) ^ 2 := by
        obtain ⟨A, A0, hA⟩ := wa_cmp ha y p; obtain ⟨A', A0', hA'⟩ := wa_cmp one_pos 0 p
        --> A : ℝ;  A0 : A > 0;  hA : ∀ (x : Space), wa a (x - y) ≤ A * wa 1 (x - p);  A' : ℝ;  A0' : A' > 0
        --> hA' : ∀ (x : Space), wa 1 (x - 0) ≤ A' * wa 1 (x - p)
        have i := (integrable_fun_norm_addHaar (volume : Measure Space) (f := fun r => (1 / √(r ^ 2 + 1 ^ 2)) ^ 2 * (1 / r) ^ 2)).2
          (integrable_inv_one_add_sq.integrableOn.congr_fun (fun r (hr : 0 < r) => by simp; rw [sq_sqrt (by positivity)]; field_simp; ring) measurableSet_Ioi)
        --> i : Integrable (fun x => (1 / √(‖x‖ ^ 2 + 1 ^ 2)) ^ 2 * (1 / ‖x‖) ^ 2) volume
        refine ((i.comp_sub_right p).const_mul (2 * B * A * A')).mono' (Measurable.aestronglyMeasurable (by fun_prop)) (.of_forall fun x => ?_)
        --> x : Space  ⊢ ‖…‖ ≤ 2 * B * A * A' * ((1 / √(‖x - p‖ ^ 2 + 1 ^ 2)) ^ 2 * (1 / ‖x - p‖) ^ 2)
        have := wa_nn a (x - y); have := wa_nn 1 (x - p)
        --> this✝ : 0 ≤ wa a (x - y);  this : 0 ≤ wa 1 (x - p)
        have : |u x| ≤ 2 * B * wa 1 (x - 0) := by
          rw [wa, mul_one_div, le_div_iff₀ (by positivity), sub_zero]
          --> ⊢ |u x| * √(‖x‖ ^ 2 + 1 ^ 2) ≤ 2 * B
          grw [(sqrt_le_left (y := ‖x‖ + 1) (by positivity)).2 (show ‖x‖ ^ 2 + 1 ^ 2 ≤ _ by linarith [norm_nonneg x])]; /-> ⊢ |u x| * (‖x‖ + 1) ≤ 2 * B -/ linarith [b0 x, b1 x]
        grw [norm_of_nonneg (by positivity), this, hA', hA]; unfold wa; /-> ⊢ 2 * B * (A' * (1 / √(‖x - p‖ ^ 2 + 1 ^ 2))) * (A * (1 / √(‖x - p‖ ^ 2 + 1 ^ 2))) * (1 / ‖x - p‖) ^ 2 ≤ … -/ exact le_of_eq (by ring)
      refine ((((i 0).add (i c)).add (i y)).const_mul 3).mono' (Measurable.aestronglyMeasurable (by fun_prop)) (.of_forall fun x => ?_)
      --> x : Space
      --> ⊢ ‖|u x| * wa a (x - y) * w x ^ 2‖ ≤ 3 * (((fun x => |u x| * wa a (x - y) * (1 / ‖x - 0‖) ^ 2) + fun x => |u x| * wa a (x - y) * (1 / ‖x - c‖) ^ 2) + fun x => |u x| * wa a (x - y) * (1 / ‖x - y‖) ^ 2) x
      have := wa_nn a (x - y)
      --> this : 0 ≤ wa a (x - y)
      rw [norm_of_nonneg (by positivity)]; simp only [Pi.add_apply, w]
      --> ⊢ |u x| * wa a (x - y) * (1 / ‖x - 0‖ + 1 / ‖x - c‖ + 1 / ‖x - y‖) ^ 2 ≤ 3 * (… + … + …)
      have : 0 ≤ |u x| * wa a (x - y) * ((1 / ‖x - 0‖ - 1 / ‖x - c‖) ^ 2 + (1 / ‖x - 0‖ - 1 / ‖x - y‖) ^ 2 + (1 / ‖x - y‖ - 1 / ‖x - c‖) ^ 2) := by positivity
      linear_combination this
    have L := tendsto_integral_filter_of_dominated_convergence (μ := volume) (l := atTop) (F := fun s x => u x * lap (f s) x + 4 * π * σ x * f s x)
      (f := fun x => 4 * π * (σ x * wa a (x - y) - u x * ka a (x - y))) _ ((eventually_gt_atTop 0).mono fun s s0 => by
        --> s : ℝ;  s0 : 0 < s  ⊢ AEStronglyMeasurable (fun x => u x * lap (f s) x + 4 * π * σ x * f s x) volume
        have := (T s s0).ct; have := fun k => (((T s s0).pd k).pd k).ct
        --> this✝ : Continuous (f s);  this : ∀ (k : Fin 3), Continuous (pd k (pd k (f s)))
        exact Measurable.aestronglyMeasurable (by generalize f s = g at *; unfold lap; /-> g : Space → ℝ;  this✝ : Continuous g;  this : ∀ (k : Fin 3), Continuous (pd k (pd k g))  ⊢ Measurable fun x => u x * ∑ k, pd k (pd k g) x + 4 * π * σ x * g x -/ fun_prop))
      (.of_forall fun s => (S s).mono fun x ⟨g, l, j, p, _, q⟩ => by
        --> s : ℝ;  x : Space;  x✝ : Symb x (f s) (K * wa a (x - y)) (w x);  g : Space;  l : ℝ
        --> j : Jet x (f s) g l;  p : |f s x| ≤ K * wa a (x - y);  left✝ : ‖g‖ ≤ K * wa a (x - y) * w x
        --> q : |l| ≤ K * wa a (x - y) * w x ^ 2
        --> ⊢ ‖u x * lap (f s) x + 4 * π * σ x * f s x‖ ≤ ((fun x => K * (|u x| * wa a (x - y) * w x ^ 2)) + fun x => 4 * π * σ x * (|K| * (1 / a))) x
        have := nn x; have := wa_nn a (x - y)
        --> this✝ : 0 ≤ σ x;  this : 0 ≤ wa a (x - y)
        simp only [Pi.add_apply]
        --> ⊢ … ≤ … + 4 * π * σ x * (|K| * (1 / a))
        grw [norm_eq_abs, abs_add_le, abs_mul, abs_mul, j.la, q, p, abs_of_nonneg (a := 4 * π * σ x) (by positivity), ← wa_le ha (x - y), ← le_abs_self K]; /-> ⊢ |u x| * (K * wa a (x - y) * w x ^ 2) + 4 * π * σ x * (K * wa a (x - y)) ≤ … + 4 * π * σ x * (K * wa a (x - y)) -/ linarith)
      ((I.const_mul K).add ((int.const_mul (4 * π)).mul_const (|K| * (1 / a)))) (ae.mono fun x ⟨n0, n1, _⟩ => by
        --> x : Space;  x✝ : x ≠ 0 ∧ x ≠ c ∧ x ≠ y;  n0 : x ≠ 0;  n1 : x ≠ c;  right✝ : x ≠ y
        --> ⊢ Tendsto (fun n => u x * lap (f n) x + 4 * π * σ x * f n x) atTop (𝓝 (4 * π * (σ x * wa a (x - y) - u x * ka a (x - y))))
        have big (c) (n : x ≠ c) : ∀ᶠ s in atTop, ∀ᶠ z in 𝓝 x, θ (s * ‖z - c‖ ^ 2) = 0 := by
          filter_upwards [(tendsto_id.atTop_mul_const (pow_pos (norm_sub_pos_iff.2 n) 2)).eventually_gt_atTop 2] with s hs
          --> s : ℝ;  hs : 2 < id s * ‖x - c‖ ^ 2
          exact ((Continuous.tendsto (f := fun z => s * ‖z - c‖ ^ 2) (by fun_prop) x).eventually_const_lt hs).mono fun z hz => θ0 _ hz.le
        refine tendsto_const_nhds.congr' ?_
        --> ⊢ (fun x_1 => 4 * π * …) =ᶠ[atTop] fun n => u x * lap (f n) x + 4 * π * σ x * f n x
        filter_upwards [big 0 n0, big c n1, (zero_mul (‖x - 0‖ ^ 2) ▸ tendsto_inv_atTop_zero.mul_const (‖x - 0‖ ^ 2)).eventually θ1.eventually_nhds] with s p q r
        --> s : ℝ;  p : ∀ᶠ (z : Space) in 𝓝 x, θ (s * ‖z - 0‖ ^ 2) = 0
        --> q : ∀ᶠ (z : Space) in 𝓝 x, θ (s * ‖z - c‖ ^ 2) = 0;  r : ∀ᶠ (x : ℝ) in 𝓝 (s⁻¹ * ‖x - 0‖ ^ 2), θ x = 1
        --> ⊢ 4 * π * (σ x * wa a (x - y) - u x * ka a (x - y)) = u x * lap (f s) x + 4 * π * σ x * f s x
        have e : f s =ᶠ[𝓝 x] fun x => wa a (x - y) := by
          filter_upwards [p, q, (Continuous.tendsto (f := fun z : Space => s⁻¹ * ‖z - 0‖ ^ 2) (by fun_prop) x).eventually r] with z p q r
          --> z : Space;  p : θ (s * ‖z - 0‖ ^ 2) = 0;  q : θ (s * ‖z - c‖ ^ 2) = 0;  r : θ (s⁻¹ * ‖z - 0‖ ^ 2) = 1
          --> ⊢ f s z = wa a (z - y)
          simp only [f, p, q, r]; /-> ⊢ (0 + -1) * (0 + -1) * (1 + 0) * wa a (z - y) = wa a (z - y) -/ ring
        rw [lap_congr e, e.self_of_nhds, (jet_wa ha y x).la, ka]; field_simp; /-> ⊢ wa a (x - y) * (4 * π * σ x - wa a (x - y) ^ 4 * u x * 3 * a ^ 2) = wa a (x - y) * (-(wa a (x - y) ^ 4 * u x * 3 * a ^ 2) + 4 * π * σ x) -/ ring)
    --> L : Tendsto (fun n => ∫ (a : Space), u a * lap (f n) a + 4 * π * σ a * f n a) atTop (𝓝 (∫ (a_1 : Space), 4 * π * (σ a_1 * wa a (a_1 - y) - u a_1 * ka a (a_1 - y))))
    have Z := tendsto_nhds_unique L (tendsto_const_nhds (x := (0:ℝ)).congr' ((eventually_gt_atTop 0).mono fun s s0 => by
      --> s : ℝ;  s0 : 0 < s  ⊢ 0 = (fun n => ∫ (a : Space), u a * lap (f n) a + 4 * π * σ a * f n a) s
      have k (c : Space) : ∀ᶠ z in 𝓝 c, θ (s * ‖z - c‖ ^ 2) = 1 := (Continuous.tendsto' (f := fun z => s * ‖z - c‖ ^ 2) (by fun_prop) c 0 (by simp)).eventually θ1
      refine (green0 (u := u) (T s s0) fun x => ?_).symm.trans (integral_congr_ae (ae.mono fun x ⟨n0, n1, _⟩ => ?_))
      --> x : Space  ⊢ ContDiffAt ℝ 2 u x ∨ f s =ᶠ[𝓝 x] fun x => 0
      · by_cases n0 : x = 0; /-> n0 : x = 0 -/ exact .inr (n0 ▸ (k 0).mono fun z hz => by simp only [f, hz]; /-> z : Space;  hz : θ (s * ‖z - 0‖ ^ 2) = 1  ⊢ (1 + -1) * (θ (s * ‖z - c‖ ^ 2) + -1) * (θ (s⁻¹ * ‖z - 0‖ ^ 2) + 0) * wa a (z - y) = 0 -/ simp)
        --> n0 : ¬x = 0
        by_cases n1 : x = c; /-> n1 : x = c -/ exact .inr (n1 ▸ (k c).mono fun z hz => by simp only [f, hz]; /-> z : Space;  hz : θ (s * ‖z - c‖ ^ 2) = 1  ⊢ (θ (s * ‖z - 0‖ ^ 2) + -1) * (1 + -1) * (θ (s⁻¹ * ‖z - 0‖ ^ 2) + 0) * wa a (z - y) = 0 -/ simp)
        --> n1 : ¬x = c
        exact .inl (h x n0 n1).choose_spec.cd
      --> x : Space;  x✝ : x ≠ 0 ∧ x ≠ c ∧ x ≠ y;  n0 : x ≠ 0;  n1 : x ≠ c;  right✝ : x ≠ y
      --> ⊢ (fun x => u x * lap (f s) x - f s x * lap u x) x = (fun a => u a * lap (f s) a + 4 * π * σ a * f s a) x
      simp only [(h x n0 n1).choose_spec.la]; /-> ⊢ u x * lap (f s) x - f s x * (-(4 * π) * σ x) = u x * lap (f s) x + 4 * π * σ x * f s x -/ ring))
    --> Z : ∫ (a_1 : Space), 4 * π * (σ a_1 * wa a (a_1 - y) - u a_1 * ka a (a_1 - y)) = 0
    rw [integral_const_mul, integral_sub (int.mul_bdd (c := 1 / a) (Measurable.aestronglyMeasurable (by fun_prop))
      (.of_forall fun x => by rw [norm_of_nonneg (wa_nn _ _)]; exact wa_le ha _)) ((ka_int ha y).bdd_mul ct.aestronglyMeasurable (.of_forall b0))] at Z
    --> Z : 4 * π * ((∫ (a_1 : Space), σ a_1 * wa a (a_1 - y)) - ∫ (a_1 : Space), u a_1 * ka a (a_1 - y)) = 0
    simpa [sub_eq_zero] using Z
  refine ⟨⟨me, nn, int, ct, ⟨B, b0⟩, G⟩, ?_⟩
  --> ⊢ ∫ (x : Space), σ x = 1
  rw [← ka_inv]
  --> ⊢ ∫ (x : Space), σ x = ∫ (x : Space), 1 / ‖x‖ * ka 1 x
  have p := eventually_gt_atTop (0:ℝ)
  --> p : ∀ᶠ (x : ℝ) in atTop, 0 < x
  refine tendsto_nhds_unique_of_eventuallyEq (l := atTop) (f := fun a => ∫ x, a * (σ x * wa a x)) (g := fun a => ∫ x, a * (u (a • x) * ka 1 x))
    (tendsto_integral_filter_of_dominated_convergence _ (.of_forall fun a => Measurable.aestronglyMeasurable (by fun_prop)) (p.mono fun a ha => .of_forall fun x => ?_) int (.of_forall fun x => ?_))
    (tendsto_integral_filter_of_dominated_convergence _ (.of_forall fun a => Measurable.aestronglyMeasurable (by fun_prop)) (p.mono fun a ha => (Measure.ae_ne _ 0).mono fun x hx => ?_)
      ((integrable_of_integral_eq_one ka_inv).const_mul B) ((Measure.ae_ne _ 0).mono fun x hx => ?_))
    (p.mono fun a ha => by simp only [integral_const_mul]; congr 1; /-> a : ℝ;  ha : 0 < a  ⊢ ∫ (a_1 : Space), σ a_1 * wa a a_1 = ∫ (a_1 : Space), u (a • a_1) * ka 1 a_1 -/ simpa using (G a ha 0).trans (ka_scale ha u 0))
  --> a : ℝ;  ha : 0 < a;  x : Space  ⊢ ‖a * (σ x * wa a x)‖ ≤ σ x
  · have := nn x; have := wa_nn a x
    --> this✝ : 0 ≤ σ x;  this : 0 ≤ wa a x
    grw [norm_of_nonneg (by positivity), wa_le ha]; apply le_of_eq; /-> ⊢ a * (σ x * (1 / a)) = σ x -/ field_simp
  --> x : Space  ⊢ Tendsto (fun n => n * (σ x * wa n x)) atTop (𝓝 (σ x))
  · convert (tend_div_sqrt (‖x‖ ^ 2)).const_mul (σ x) using 2; rw [wa, add_comm]; ring; /-> ⊢ σ x = σ x * 1 -/ simp
  --> a : ℝ;  ha : 0 < a;  x : Space;  hx : x ≠ 0  ⊢ ‖a * (u (a • x) * ka 1 x)‖ ≤ B * (1 / ‖x‖ * ka 1 x)
  · have := ka_nn 1 x
    --> this : 0 ≤ ka 1 x
    grw [← b1 (a • x)]; simp [norm_smul, abs_of_nonneg this]; apply le_of_eq; /-> ⊢ |a| * (|u (a • x)| * ka 1 x) = |u (a • x)| * (|a| * ‖x‖) * (‖x‖⁻¹ * ka 1 x) -/ field_simp
  --> x : Space;  hx : x ≠ 0  ⊢ Tendsto (fun n => n * (u (n • x) * ka 1 x)) atTop (𝓝 (1 / ‖x‖ * ka 1 x))
  · simp only [← mul_assoc]; refine .mul_const _ (tendsto_sub_nhds_zero_iff.1 (squeeze_zero_norm' (p.mono fun a ha => ?_) (tendsto_const_nhds (x := B / ‖x‖ ^ 2).div_atTop tendsto_id)))
    --> a : ℝ;  ha : 0 < a  ⊢ ‖a * u (a • x) - 1 / ‖x‖‖ ≤ B / ‖x‖ ^ 2 / id a
    grw [id, ← b2 (a • x), norm_smul_of_nonneg ha.le, show a * u (a • x) - 1 / ‖x‖ = (u (a • x) * (a * ‖x‖) - 1) / ‖x‖ by field_simp]
    --> ⊢ ‖(u (a • x) * (a * ‖x‖) - 1) / ‖x‖‖ ≤ |u (a • x) * (a * ‖x‖) - 1| * (a * ‖x‖) / ‖x‖ ^ 2 / a
    simp; apply le_of_eq; /-> ⊢ |u (a • x) * (a * ‖x‖) - 1| / ‖x‖ = |u (a • x) * (a * ‖x‖) - 1| * (a * ‖x‖) / ‖x‖ ^ 2 / a -/ field_simp
end
end

section
open MeasureTheory Real Filter Topology Set
open scoped ENNReal ContDiff RealInnerProductSpace
noncomputable section

/-! ## The Laplacian in the coordinates (q, t) -/

lemma Jet.self {x f} (h : ContDiffAt ℝ 2 f x) : ∃ g l, Jet x f g l := ⟨WithLp.toLp 2 fun k => pd k f x, _, h, fun _ => rfl, rfl⟩
lemma Jet.uniq {x f f' g g' l l'} (h : Jet x f g l) (h' : Jet x f' g' l') (e : f =ᶠ[𝓝 x] f') : g = g' ∧ l = l' :=
  ⟨by ext k; rw [← h.gr, ← h'.gr, pd_congr k e], by rw [← h.la, ← h'.la, lap_congr e]⟩

structure Frame2 where
  (x g h : Space)
  (l m : ℝ)
/-- `f` has the value `v`, and behaves as a function of two coordinates with the given first and second partial derivatives. -/
def JQ (F : Frame2) (f : Space → ℝ) (v a b aa ab bb : ℝ) : Prop :=
  f F.x = v ∧ Jet F.x f (a • F.g + b • F.h) (a * F.l + b * F.m + aa * ⟪F.g, F.g⟫ + 2 * ab * ⟪F.g, F.h⟫ + bb * ⟪F.h, F.h⟫)
lemma inner2 (g h : Space) (a b c d : ℝ) : ⟪a • g + b • h, c • g + d • h⟫ = a * c * ⟪g, g⟫ + (a * d + b * c) * ⟪g, h⟫ + b * d * ⟪h, h⟫ := by
  simp only [inner_add_left, inner_add_right, real_inner_smul_left, real_inner_smul_right, real_inner_comm g h]; /-> ⊢ c * (a * ⟪g, g⟫) + c * (b * ⟪g, h⟫) + (d * (a * ⟪g, h⟫) + d * (b * ⟪h, h⟫)) = … -/ ring

namespace JQ
variable {F : Frame2} {f f' : Space → ℝ} {v a b aa ab bb v' a' b' aa' ab' bb' : ℝ}
lemma const (c : ℝ) : JQ F (fun _ => c) c 0 0 0 0 0 := ⟨rfl, by simpa using Jet.const c⟩
lemma add (h : JQ F f v a b aa ab bb) (h' : JQ F f' v' a' b' aa' ab' bb') :
    JQ F (fun y => f y + f' y) (v + v') (a + a') (b + b') (aa + aa') (ab + ab') (bb + bb') :=
  ⟨by simp only [h.1, h'.1], (h.2.add h'.2).congr .rfl (by module) (by ring)⟩
lemma mul (h : JQ F f v a b aa ab bb) (h' : JQ F f' v' a' b' aa' ab' bb') :
    JQ F (fun y => f y * f' y) (v * v') (v * a' + v' * a) (v * b' + v' * b) (v * aa' + v' * aa + 2 * a * a')
      (v * ab' + v' * ab + a * b' + a' * b) (v * bb' + v' * bb + 2 * b * b') :=
  ⟨by simp only [h.1, h'.1], (h.2.mul h'.2).congr .rfl (by rw [h.1, h'.1]; module) (by rw [h.1, h'.1, inner2]; ring)⟩
lemma comp (h : JQ F f v a b aa ab bb) {p c d} (H : J1 p v c d) :
    JQ F (fun y => p (f y)) (p v) (c * a) (c * b) (c * aa + d * a * a) (c * ab + d * a * b) (c * bb + d * b * b) :=
  ⟨by simp only [h.1], (h.2.comp (h.1 ▸ H)).congr .rfl (by module) (by rw [inner2]; /-> ⊢ c * (a * F.l + b * F.m + aa * ⟪F.g, F.g⟫ + 2 * ab * ⟪F.g, F.h⟫ + bb * ⟪F.h, F.h⟫) + d * (a * a * ⟪F.g, F.g⟫ + (a * b + b * a) * ⟪F.g, F.h⟫ + b * b * ⟪F.h, F.h⟫) = c * a * F.l + c * b * F.m + (c * aa + d * a * a) * ⟪F.g, F.g⟫ + 2 * (c * ab + d * a * b) * ⟪F.g, F.h⟫ + (c * bb + d * b * b) * ⟪F.h, F.h⟫ -/ ring)⟩
lemma congr (h : JQ F f v a b aa ab bb) (e : ∀ y, f' y = f y) (H : v = v' ∧ a = a' ∧ b = b' ∧ aa = aa' ∧ ab = ab' ∧ bb = bb') :
    JQ F f' v' a' b' aa' ab' bb' := by obtain ⟨rfl, rfl, rfl, rfl, rfl, rfl⟩ := H; /-> ⊢ JQ F f' v a b aa ab bb -/ rwa [funext e]
lemma inv (h : JQ F f v a b aa ab bb) {p c d} (cd : ContDiffAt ℝ 2 f' F.x) (H : J1 p (f' F.x) c d) (c0 : c ≠ 0) (e : ∀ y, p (f' y) = f y) :
    JQ F f' (f' F.x) (a / c) (b / c) (aa / c - d * a * a / c ^ 3) (ab / c - d * a * b / c ^ 3) (bb / c - d * b * b / c ^ 3) := by
  obtain ⟨g, l, j⟩ := Jet.self cd
  --> g : Space;  l : ℝ;  j : Jet F.x f' g l
  obtain ⟨e1, e2⟩ := (j.comp H).uniq h.2 (.of_forall e)
  --> e1 : c • g = a • F.g + b • F.h
  --> e2 : c * l + d * ⟪g, g⟫ = a * F.l + b * F.m + aa * ⟪F.g, F.g⟫ + 2 * ab * ⟪F.g, F.h⟫ + bb * ⟪F.h, F.h⟫
  obtain rfl : g = (a / c) • F.g + (b / c) • F.h := by rw [← inv_smul_smul₀ c0 g, e1]; /-> ⊢ c⁻¹ • (a • F.g + b • F.h) = (a / c) • F.g + (b / c) • F.h -/ module
  refine ⟨rfl, j.congr .rfl rfl (mul_left_cancel₀ c0 ?_)⟩
  --> ⊢ c * l = c * (a / c * F.l + b / c * F.m + (aa / c - d * a * a / c ^ 3) * ⟪F.g, F.g⟫ + 2 * (ab / c - d * a * b / c ^ 3) * ⟪F.g, F.h⟫ + (bb / c - d * b * b / c ^ 3) * ⟪F.h, F.h⟫)
  rw [eq_sub_of_add_eq e2, inner2]; field_simp; /-> ⊢ (a * F.l + b * F.m + aa * ⟪F.g, F.g⟫ + 2 * ab * ⟪F.g, F.h⟫ + bb * ⟪F.h, F.h⟫) * c ^ 2 - d * (a * (a * ⟪F.g, F.g⟫ + b * ⟪F.g, F.h⟫ * (1 + 1)) + b ^ 2 * ⟪F.h, F.h⟫) = (a * F.l + b * F.m) * c ^ 2 + ⟪F.g, F.g⟫ * (aa * c ^ 2 - a ^ 2 * d) + 2 * ⟪F.g, F.h⟫ * (ab * c ^ 2 - a * b * d) + ⟪F.h, F.h⟫ * (bb * c ^ 2 - b ^ 2 * d) -/ ring
end JQ

lemma J1.inv {v : ℝ} (h : 0 < v) : J1 (fun x => x⁻¹) v (-1 / v ^ 2) (2 / v ^ 3) := by
  have := J1.rpow (-1) h; simp only [rpow_neg_one] at this; /-> this : J1 (fun x => x⁻¹) v (-1 * v⁻¹ / v) (-1 * (-1 - 1) * v⁻¹ / v ^ 2) -/ convert this using 1 <;> ring

def ee (q t : ℝ) : ℝ := 4 * q * (1 + q * t ^ 2) / (1 + q)

lemma jet_norm {c x : Space} (n : x ≠ c) (R : ℝ) : Jet x (fun y => ‖y - c‖ / R) ((1 / (R * ‖x - c‖)) • (x - c)) (2 / (R * ‖x - c‖)) := by
  have := norm_sub_pos_iff.2 n
  --> this : 0 < ‖x - c‖
  refine ((Jet.const R⁻¹).mul (jet_rpow c x 0 (1 / 2) (by positivity))).congr (.of_forall fun y => ?_) ?_ ?_ <;>
    simp only [add_zero, ← sqrt_eq_rpow, sqrt_sq (norm_nonneg _), smul_zero, smul_smul, inner_zero_left]
  --> y : Space  ⊢ ‖y - c‖ / R = R⁻¹ * ‖y - c‖
  · ring
  --> ⊢ (R⁻¹ * (2 * (1 / 2) * ‖x - c‖ / ‖x - c‖ ^ 2)) • (x - c) = (1 / (R * ‖x - c‖)) • (x - c)
  · congr 1; /-> ⊢ R⁻¹ * (2 * (1 / 2) * ‖x - c‖ / ‖x - c‖ ^ 2) = 1 / (R * ‖x - c‖) -/ field_simp
  --> ⊢ R⁻¹ * (‖x - c‖ * (1 / 2) * ((4 * (1 / 2) + 2) * ‖x - c‖ ^ 2 + 6 * 0) / (‖x - c‖ ^ 2) ^ 2) + ‖x - c‖ * 0 + 2 * 0 = 2 / (R * ‖x - c‖)
  · field_simp; /-> ⊢ (‖x - c‖ ^ 2 * (4 + 2 ^ 2) + 2 * 6 * 0) / R + ‖x - c‖ ^ 4 * 2 ^ 2 * 0 + ‖x - c‖ ^ 3 * 2 ^ 3 * 0 = ‖x - c‖ ^ 2 * 2 ^ 3 / R -/ ring

set_option maxHeartbeats 2000000 in
lemma metric {F : Frame2} {Q T : Space → ℝ} {q t R : ℝ} {c : Space} (hc : ‖c‖ = R) (R0 : 0 < R) (n0 : F.x ≠ 0) (n1 : F.x ≠ c)
    (jq : JQ F Q q 1 0 0 0 0) (jt : JQ F T t 0 1 0 0 0) (q0 : 0 < q) (p0 : 0 < 1 + q * t) (m0 : 0 < 1 - q * t)
    (h1 : ∀ y, ‖y - 0‖ / R = (1 + Q y * T y) ^ 2 / ee (Q y) (T y)) (h2 : ∀ y, ‖y - c‖ / R = (1 - Q y * T y) ^ 2 / ee (Q y) (T y)) :
    ⟪F.g, F.g⟫ = ((16 * q ^ 4 * (q - 1) * (1 + q * t ^ 2) ^ 3 * (q ^ 2 * t ^ 2 + 3 * q * t ^ 2 - 3 * q - 1)) / ((1 + q) ^ 2 * (1 - q * t) ^ 4 * (1 + q * t) ^ 4)) / R ^ 2 ∧
    ⟪F.g, F.h⟫ = ((-48 * q ^ 4 * t * (q - 1) * (t - 1) * (t + 1) * (1 + q * t ^ 2) ^ 3) / ((1 + q) ^ 2 * (1 - q * t) ^ 4 * (1 + q * t) ^ 4)) / R ^ 2 ∧
    ⟪F.h, F.h⟫ = ((16 * q ^ 2 * (t - 1) * (t + 1) * (1 + q * t ^ 2) ^ 3 * (q ^ 5 * t ^ 4 + 3 * q ^ 4 * t ^ 2 + 2 * q ^ 3 * t ^ 2 - 2 * q ^ 2 * t ^ 2 - 3 * q * t ^ 2 - 1)) / ((1 + q) ^ 4 * (1 - q * t) ^ 4 * (1 + q * t) ^ 4)) / R ^ 2 ∧
    F.l = ((32 * q ^ 4 * (1 + q * t ^ 2) ^ 2 * (q ^ 4 * t ^ 4 + 3 * q ^ 3 * t ^ 4 - 4 * q ^ 3 * t ^ 2 - 3 * q ^ 2 + 2 * q * t ^ 2 - q + 2 * t ^ 2)) / ((1 + q) ^ 3 * (1 - q * t) ^ 4 * (1 + q * t) ^ 4)) / R ^ 2 ∧
    F.m = ((32 * q ^ 2 * t * (1 + q * t ^ 2) ^ 2 * (q ^ 6 * t ^ 6 + 3 * q ^ 5 * t ^ 4 + q ^ 5 * t ^ 2 + 5 * q ^ 4 * t ^ 2 - 3 * q ^ 3 * t ^ 4 + 2 * q ^ 3 * t ^ 2 + q ^ 3 - 3 * q ^ 2 * t ^ 4 - 4 * q ^ 2 * t ^ 2 + 2 * q ^ 2 - 5 * q * t ^ 2 + q - 1)) / ((1 + q) ^ 4 * (1 - q * t) ^ 4 * (1 + q * t) ^ 4)) / R ^ 2 := by
  have je : JQ F (fun y => (ee (Q y) (T y))⁻¹) ((1 + q) / (4 * q * (1 + q * t ^ 2)))
      ((-q ^ 2 * t ^ 2 - 2 * q * t ^ 2 - 1) / (4 * q ^ 2 * (1 + q * t ^ 2) ^ 2))
      ((-t * (1 + q)) / (2 * (1 + q * t ^ 2) ^ 2))
      ((q ^ 3 * t ^ 4 + 3 * q ^ 2 * t ^ 4 + 3 * q * t ^ 2 + 1) / (2 * q ^ 3 * (1 + q * t ^ 2) ^ 3))
      ((t * (q * t ^ 2 + 2 * t ^ 2 - 1)) / (2 * (1 + q * t ^ 2) ^ 3))
      (((1 + q) * (3 * q * t ^ 2 - 1)) / (2 * (1 + q * t ^ 2) ^ 3)) := by
    refine (((((JQ.const 1).add jq).mul (.const 4⁻¹)).mul (jq.comp (.inv q0))).mul (((JQ.const 1).add (jq.mul (jt.mul jt))).comp (.inv (by rw [← sq]; positivity)))).congr
      (fun y => by simp only [ee, div_eq_mul_inv, mul_inv, inv_inv, sq]; ring) ?_
    simp only [← sq, mul_zero, zero_mul, add_zero, zero_add, mul_one]; and_intros <;> field_simp <;> ring
  have j1 : JQ F (fun y => ‖y - 0‖ / R) ((1 + q * t) ^ 2 / ee q t)
      (((1 + q * t) * (q ^ 3 * t ^ 3 - q ^ 2 * t ^ 2 + 2 * q ^ 2 * t - 2 * q * t ^ 2 + q * t - 1)) / (4 * q ^ 2 * (1 + q * t ^ 2) ^ 2))
      ((-(1 + q) * (t - 1) * (1 + q * t)) / (2 * (1 + q * t ^ 2) ^ 2))
      ((2 * q ^ 3 * t ^ 5 - 2 * q ^ 3 * t ^ 3 + q ^ 3 * t ^ 2 + 3 * q ^ 2 * t ^ 4 + 3 * q * t ^ 2 + 1) / (2 * q ^ 3 * (1 + q * t ^ 2) ^ 3))
      (((t - 1) ^ 2 * (q * t ^ 2 + 2 * q * t + 2 * t + 1)) / (2 * (1 + q * t ^ 2) ^ 3))
      (((1 + q) * (2 * q ^ 2 * t ^ 3 - 3 * q ^ 2 * t ^ 2 + 3 * q * t ^ 2 - 6 * q * t + q - 1)) / (2 * (1 + q * t ^ 2) ^ 3)) := by
    have j := (JQ.const 1).add (jq.mul jt)
    --> j : JQ F (fun y => 1 + Q y * T y) (1 + q * t) (0 + (q * 0 + t * 1)) (0 + (q * 1 + t * 0)) (0 + (q * 0 + t * 0 + 2 * 1 * 0)) (0 + (q * 0 + t * 0 + 1 * 1 + 0 * 0)) (0 + (q * 0 + t * 0 + 2 * 0 * 1))
    refine ((j.mul j).mul je).congr (fun y => by rw [h1]; ring) ?_
    simp only [ee, mul_zero, zero_mul, add_zero, zero_add, mul_one]; and_intros <;> field_simp <;> ring
  have j2 : JQ F (fun y => ‖y - c‖ / R) ((1 - q * t) ^ 2 / ee q t)
      (((q * t - 1) * (q ^ 3 * t ^ 3 + q ^ 2 * t ^ 2 + 2 * q ^ 2 * t + 2 * q * t ^ 2 + q * t + 1)) / (4 * q ^ 2 * (1 + q * t ^ 2) ^ 2))
      (((1 + q) * (t + 1) * (q * t - 1)) / (2 * (1 + q * t ^ 2) ^ 2))
      ((-2 * q ^ 3 * t ^ 5 + 2 * q ^ 3 * t ^ 3 + q ^ 3 * t ^ 2 + 3 * q ^ 2 * t ^ 4 + 3 * q * t ^ 2 + 1) / (2 * q ^ 3 * (1 + q * t ^ 2) ^ 3))
      ((-(t + 1) ^ 2 * (q * t ^ 2 - 2 * q * t - 2 * t + 1)) / (2 * (1 + q * t ^ 2) ^ 3))
      ((-(1 + q) * (2 * q ^ 2 * t ^ 3 + 3 * q ^ 2 * t ^ 2 - 3 * q * t ^ 2 - 6 * q * t - q + 1)) / (2 * (1 + q * t ^ 2) ^ 3)) := by
    have j := (JQ.const 1).add ((JQ.const (-1)).mul (jq.mul jt))
    --> j : JQ F (fun y => 1 + -1 * (Q y * T y)) (1 + -1 * (q * t)) (0 + (-1 * (q * 0 + t * 1) + q * t * 0)) (0 + (-1 * (q * 1 + t * 0) + q * t * 0)) (0 + (-1 * (q * 0 + t * 0 + 2 * 1 * 0) + q * t * 0 + 2 * 0 * (q * 0 + t * 1))) (0 + (-1 * (q * 0 + t * 0 + 1 * 1 + 0 * 0) + q * t * 0 + 0 * (q * 1 + t * 0) + (q * 0 + t * 1) * 0)) (0 + (-1 * (q * 0 + t * 0 + 2 * 0 * 1) + q * t * 0 + 2 * 0 * (q * 1 + t * 0)))
    refine ((j.mul j).mul je).congr (fun y => by rw [h2]; ring) ?_
    simp only [ee, mul_zero, zero_mul, add_zero, zero_add, mul_one]; and_intros <;> field_simp <;> ring
  obtain ⟨g1, l1⟩ := j1.2.uniq (jet_norm n0 R) .rfl
  --> g1 : ((1 + q * t) * (q ^ 3 * t ^ 3 - q ^ 2 * t ^ 2 + 2 * q ^ 2 * t - 2 * q * t ^ 2 + q * t - 1) / (4 * q ^ 2 * (1 + q * t ^ 2) ^ 2)) • F.g + (-(1 + q) * (t - 1) * (1 + q * t) / (2 * (1 + q * t ^ 2) ^ 2)) • F.h = (1 / (R * ‖F.x - 0‖)) • (F.x - 0)
  obtain ⟨g2, l2⟩ := j2.2.uniq (jet_norm n1 R) .rfl
  --> g2 : ((q * t - 1) * (q ^ 3 * t ^ 3 + q ^ 2 * t ^ 2 + 2 * q ^ 2 * t + 2 * q * t ^ 2 + q * t + 1) / (4 * q ^ 2 * (1 + q * t ^ 2) ^ 2)) • F.g + ((1 + q) * (t + 1) * (q * t - 1) / (2 * (1 + q * t ^ 2) ^ 2)) • F.h = (1 / (R * ‖F.x - c‖)) • (F.x - c)
  have r1 := (div_eq_iff R0.ne').1 j1.1; have r2 := (div_eq_iff R0.ne').1 j2.1
  --> r1 : ‖F.x - 0‖ = (1 + q * t) ^ 2 / ee q t * R;  r2 : ‖F.x - c‖ = (1 - q * t) ^ 2 / ee q t * R
  have un {c} (n : F.x ≠ c) : ⟪(1 / (R * ‖F.x - c‖)) • (F.x - c), (1 / (R * ‖F.x - c‖)) • (F.x - c)⟫ = 1 / R ^ 2 := by
    have := norm_sub_pos_iff.2 n
    --> this : 0 < ‖F.x - c‖
    rw [real_inner_smul_left, real_inner_smul_right, real_inner_self_eq_norm_sq]; /-> ⊢ 1 / (R * ‖F.x - c‖) * (1 / (R * ‖F.x - c‖) * ‖F.x - c‖ ^ 2) = 1 / R ^ 2 -/ field_simp
  have e1 := un n0; have e2 := un n1
  --> e1 : ⟪(1 / (R * ‖F.x - 0‖)) • (F.x - 0), (1 / (R * ‖F.x - 0‖)) • (F.x - 0)⟫ = 1 / R ^ 2
  --> e2 : ⟪(1 / (R * ‖F.x - c‖)) • (F.x - c), (1 / (R * ‖F.x - c‖)) • (F.x - c)⟫ = 1 / R ^ 2
  have e3 : ⟪(1 / (R * ‖F.x - 0‖)) • (F.x - 0), (1 / (R * ‖F.x - c‖)) • (F.x - c)⟫ =
      ((1 + q * t) ^ 4 + (1 - q * t) ^ 4 - ee q t ^ 2) / (2 * R ^ 2 * (1 + q * t) ^ 2 * (1 - q * t) ^ 2) := by
    have : 0 < ee q t := by unfold ee; /-> ⊢ 0 < 4 * q * (1 + q * t ^ 2) / (1 + q) -/ positivity
    rw [real_inner_smul_left, real_inner_smul_right, real_inner_eq_norm_mul_self_add_norm_mul_self_sub_norm_sub_mul_self_div_two, r1, r2,
      sub_sub_sub_cancel_left, sub_zero, hc]; /-> ⊢ 1 / (R * ((1 + q * t) ^ 2 / ee q t * R)) * (1 / (R * ((1 - q * t) ^ 2 / ee q t * R)) * (((1 + q * t) ^ 2 / ee q t * R * ((1 + q * t) ^ 2 / ee q t * R) + (1 - q * t) ^ 2 / ee q t * R * ((1 - q * t) ^ 2 / ee q t * R) - R * R) / 2)) = … -/ field_simp
  rw [← g1, inner2] at e1; rw [← g2, inner2] at e2; rw [← g1, ← g2, inner2] at e3
  have cr {a b c d x y z u v w D : ℝ} (e1 : a * a * x + (a * b + b * a) * y + b * b * z = u) (e2 : c * c * x + (c * d + d * c) * y + d * d * z = v)
      (e3 : a * c * x + (a * d + b * c) * y + b * d * z = w) (hD : a * d - b * c = D) (D0 : D ≠ 0) :
      x = (d ^ 2 * u - 2 * b * d * w + b ^ 2 * v) / D ^ 2 ∧ y = ((a * d + b * c) * w - c * d * u - a * b * v) / D ^ 2 ∧ z = (c ^ 2 * u - 2 * a * c * w + a ^ 2 * v) / D ^ 2 := by
    simp only [eq_div_iff (pow_ne_zero 2 D0)]; rw [← e1, ← e2, ← e3, ← hD]; and_intros <;> ring
  have cs {a b c d x y u v p1 p2 p3 s1 s2 s3 D : ℝ} (e1 : a * x + b * y + p1 + p2 + p3 = u) (e2 : c * x + d * y + s1 + s2 + s3 = v) (hD : a * d - b * c = D) (D0 : D ≠ 0) :
      x = (d * (u - p1 - p2 - p3) - b * (v - s1 - s2 - s3)) / D ∧ y = (a * (v - s1 - s2 - s3) - c * (u - p1 - p2 - p3)) / D := by
    simp only [eq_div_iff D0]; rw [← e1, ← e2, ← hD]; /-> ⊢ x * (a * d - b * c) = d * (a * x + b * y + p1 + p2 + p3 - p1 - p2 - p3) - b * (c * x + d * y + s1 + s2 + s3 - s1 - s2 - s3) ∧ y * (a * d - b * c) = a * (c * x + d * y + s1 + s2 + s3 - s1 - s2 - s3) - c * (a * x + b * y + p1 + p2 + p3 - p1 - p2 - p3) -/ and_intros <;> ring
  have hD : (((1 + q * t) * (q ^ 3 * t ^ 3 - q ^ 2 * t ^ 2 + 2 * q ^ 2 * t - 2 * q * t ^ 2 + q * t - 1)) / (4 * q ^ 2 * (1 + q * t ^ 2) ^ 2)) * (((1 + q) * (t + 1) * (q * t - 1)) / (2 * (1 + q * t ^ 2) ^ 2)) - ((-(1 + q) * (t - 1) * (1 + q * t)) / (2 * (1 + q * t ^ 2) ^ 2)) * (((q * t - 1) * (q ^ 3 * t ^ 3 + q ^ 2 * t ^ 2 + 2 * q ^ 2 * t + 2 * q * t ^ 2 + q * t + 1)) / (4 * q ^ 2 * (1 + q * t ^ 2) ^ 2)) = (((1 + q) * (1 - q * t) ^ 2 * (1 + q * t) ^ 2) / (4 * q ^ 2 * (1 + q * t ^ 2) ^ 3)) := by
    field_simp; /-> ⊢ (q * t - 1) * ((q * t * (q * (t * (q * t - 1) + 2) - t * 2 + 1) - 1) * (t + 1) - -((t - 1) * (q * t * (q * (t * (q * t + 1) + 2) + t * 2 + 1) + 1))) = (1 + q * t) * 2 * (1 + q * t ^ 2) * (1 - q * t) ^ 2 -/ ring
  obtain ⟨a, b, d⟩ := cr e1 e2 e3 hD (by positivity)
  replace a : ⟪F.g, F.g⟫ = ((16 * q ^ 4 * (q - 1) * (1 + q * t ^ 2) ^ 3 * (q ^ 2 * t ^ 2 + 3 * q * t ^ 2 - 3 * q - 1)) / ((1 + q) ^ 2 * (1 - q * t) ^ 4 * (1 + q * t) ^ 4)) / R ^ 2 := by
    rw [a, ee]; field_simp; /-> ⊢ 4 ^ 2 * ((t + 1) * (q * t - 1) * ((1 + q) ^ 2 * (t + 1) * (q * t - 1) * (1 + q * t) * (1 - q * t) ^ 2 - -((t - 1) * ((1 + q) ^ 2 * ((1 + q * t) ^ 4 + (1 - q * t) ^ 4) - q ^ 2 * (1 + q * t ^ 2) ^ 2 * 4 ^ 2))) + (1 + q) ^ 2 * (t - 1) ^ 2 * (1 + q * t) ^ 3 * (1 - q * t) ^ 2) = 2 ^ 2 * (1 + q * t ^ 2) * (1 + q * t) * (1 - q * t) ^ 2 * 16 * (q - 1) * (q * (t ^ 2 * (q + 3) - 3) - 1) -/ ring
  replace b : ⟪F.g, F.h⟫ = ((-48 * q ^ 4 * t * (q - 1) * (t - 1) * (t + 1) * (1 + q * t ^ 2) ^ 3) / ((1 + q) ^ 2 * (1 - q * t) ^ 4 * (1 + q * t) ^ 4)) / R ^ 2 := by
    rw [b, ee]; field_simp; ring
  replace d : ⟪F.h, F.h⟫ = ((16 * q ^ 2 * (t - 1) * (t + 1) * (1 + q * t ^ 2) ^ 3 * (q ^ 5 * t ^ 4 + 3 * q ^ 4 * t ^ 2 + 2 * q ^ 3 * t ^ 2 - 2 * q ^ 2 * t ^ 2 - 3 * q * t ^ 2 - 1)) / ((1 + q) ^ 4 * (1 - q * t) ^ 4 * (1 + q * t) ^ 4)) / R ^ 2 := by
    rw [d, ee]; field_simp; ring
  obtain ⟨e, f⟩ := cs l1 l2 hD (by positivity)
  refine ⟨a, b, d, e.trans ?_, f.trans ?_⟩ <;> rw [a, b, d, r1, r2, ee] <;> field_simp <;> ring

def uh (d al be q t F : ℝ) : ℝ := 1 + 3 * (q * t) ^ 2 + 2 * d * (q * t) - (q * t) ^ 3 * (al + be * (q * t)) - q ^ 3 * (1 - (q * t) ^ 2) * F
/-- The source; `A`, `AA` and `AB` are derivatives with respect to `log q`. -/
def src (d al be q t F A B AA AB BB : ℝ) : ℝ :=
  6 * t * (1 + q * t ^ 2) * (10 * (q * t) + 4 * d + al * (1 - 5 * (q * t) ^ 2) + be * (q * t) * (2 - 7 * (q * t) ^ 2))
  + 2 * (10 * q ^ 5 * t ^ 4 + (15 * q ^ 5 + 37 * q ^ 4 + 2 * q ^ 3 - 15 * q ^ 2 - 9 * q) * t ^ 2 - 18 * q ^ 4 - 33 * q ^ 3 - 4 * q ^ 2 + 21 * q + 6) * F
  + (q + 1) * ((13 * q ^ 4 + 17 * q ^ 3 - 7 * q ^ 2 - 15 * q) * t ^ 2 - 21 * q ^ 3 - 13 * q ^ 2 + 19 * q + 7) * A
  + 2 * t * (5 * q ^ 5 * t ^ 4 + (7 * q ^ 2 + 6 * q - 4 * q ^ 5 - 6 * q ^ 4 - 11 * q ^ 3) * t ^ 2 + 9 * q ^ 4 + 13 * q ^ 3 - 9 * q ^ 2 - 9 * q - 1) * B
  + (q - 1) * (q + 1) ^ 2 * (((q ^ 2 + 3 * q) * t ^ 2 - 3 * q - 1) * AA + 6 * q * t * (1 - t ^ 2) * AB)
  + (t ^ 2 - 1) * (q ^ 5 * t ^ 4 + (3 * q ^ 4 + 2 * q ^ 3 - 2 * q ^ 2 - 3 * q) * t ^ 2 - 1) * BB
def pre (q t : ℝ) : ℝ := 64 * q ^ 6 * (1 + q * t ^ 2) ^ 4 / ((1 + q) ^ 5 * ((1 + q * t) * (1 - q * t)) ^ 3)

set_option maxHeartbeats 2000000 in
lemma poisson {F : Frame2} {Q T f : Space → ℝ} {q t R : ℝ} {c : Space} (hc : ‖c‖ = R) (R0 : 0 < R) (n0 : F.x ≠ 0) (n1 : F.x ≠ c)
    (jq : JQ F Q q 1 0 0 0 0) (jt : JQ F T t 0 1 0 0 0) (q0 : 0 < q) (p0 : 0 < 1 + q * t) (m0 : 0 < 1 - q * t)
    (h1 : ∀ y, ‖y - 0‖ / R = (1 + Q y * T y) ^ 2 / ee (Q y) (T y)) (h2 : ∀ y, ‖y - c‖ / R = (1 - Q y * T y) ^ 2 / ee (Q y) (T y))
    {v A B AA AB BB} (jf : JQ F f v (A / q) B ((AA - A) / q ^ 2) (AB / q) BB) (d al be : ℝ) :
    ∃ g, Jet F.x (fun y => ee (Q y) (T y) * uh d al be (Q y) (T y) (f y) / R) g (-(pre q t * src d al be q t v A B AA AB BB / R ^ 3)) := by
  obtain ⟨a1, a2, a3, a4, a5⟩ := metric hc R0 n0 n1 jq jt q0 p0 m0 h1 h2
  --> a1 : ⟪F.g, F.g⟫ = 16 * q ^ 4 * (q - 1) * (1 + q * t ^ 2) ^ 3 * (q ^ 2 * t ^ 2 + 3 * q * t ^ 2 - 3 * q - 1) / ((1 + q) ^ 2 * (1 - q * t) ^ 4 * (1 + q * t) ^ 4) / R ^ 2
  --> a2 : ⟪F.g, F.h⟫ = -48 * q ^ 4 * t * (q - 1) * (t - 1) * (t + 1) * (1 + q * t ^ 2) ^ 3 / ((1 + q) ^ 2 * (1 - q * t) ^ 4 * (1 + q * t) ^ 4) / R ^ 2
  --> a3 : ⟪F.h, F.h⟫ = 16 * q ^ 2 * (t - 1) * (t + 1) * (1 + q * t ^ 2) ^ 3 * (q ^ 5 * t ^ 4 + 3 * q ^ 4 * t ^ 2 + 2 * q ^ 3 * t ^ 2 - 2 * q ^ 2 * t ^ 2 - 3 * q * t ^ 2 - 1) / ((1 + q) ^ 4 * (1 - q * t) ^ 4 * (1 + q * t) ^ 4) / R ^ 2
  --> a4 : F.l = 32 * q ^ 4 * (1 + q * t ^ 2) ^ 2 * (q ^ 4 * t ^ 4 + 3 * q ^ 3 * t ^ 4 - 4 * q ^ 3 * t ^ 2 - 3 * q ^ 2 + 2 * q * t ^ 2 - q + 2 * t ^ 2) / ((1 + q) ^ 3 * (1 - q * t) ^ 4 * (1 + q * t) ^ 4) / R ^ 2
  --> a5 : F.m = 32 * q ^ 2 * t * (1 + q * t ^ 2) ^ 2 * (q ^ 6 * t ^ 6 + 3 * q ^ 5 * t ^ 4 + q ^ 5 * t ^ 2 + 5 * q ^ 4 * t ^ 2 - 3 * q ^ 3 * t ^ 4 + 2 * q ^ 3 * t ^ 2 + q ^ 3 - 3 * q ^ 2 * t ^ 4 - 4 * q ^ 2 * t ^ 2 + 2 * q ^ 2 - 5 * q * t ^ 2 + q - 1) / ((1 + q) ^ 4 * (1 - q * t) ^ 4 * (1 + q * t) ^ 4) / R ^ 2
  have je : JQ F (fun y => ee (Q y) (T y)) (4 * q * (1 + q * t ^ 2) / (1 + q))
      ((4 * q ^ 2 * t ^ 2 + 8 * q * t ^ 2 + 4) / ((1 + q) ^ 2))
      ((8 * q ^ 2 * t) / (1 + q))
      ((8 * (t - 1) * (t + 1)) / ((1 + q) ^ 3))
      ((8 * q * t * (q + 2)) / ((1 + q) ^ 2))
      ((8 * q ^ 2) / (1 + q)) := by
    refine ((((JQ.const 4).mul jq).mul ((JQ.const 1).add (jq.mul (jt.mul jt)))).mul (((JQ.const 1).add jq).comp (.inv (by positivity)))).congr
      (fun y => by simp only [ee]; ring) ?_
    simp only [mul_zero, zero_mul, add_zero, zero_add, mul_one]; and_intros <;> field_simp <;> ring
  have j := jq.mul jt
  --> j : JQ F (fun y => Q y * T y) (q * t) (q * 0 + t * 1) (q * 1 + t * 0) (q * 0 + t * 0 + 2 * 1 * 0) (q * 0 + t * 0 + 1 * 1 + 0 * 0) (q * 0 + t * 0 + 2 * 0 * 1)
  have j2 : JQ F (fun y => Q y ^ 3 * f y) (q ^ 3 * v) (q ^ 2 * (3 * v + A)) (q ^ 3 * B) (q * (6 * v + 5 * A + AA)) (q ^ 2 * (3 * B + AB)) (q ^ 3 * BB) := by
    refine (((jq.mul jq).mul jq).mul jf).congr (fun y => by ring) ?_
    and_intros <;> field_simp <;> ring
  have j3 := ((JQ.const 1).add (j.mul ((JQ.const (2 * d)).add (j.mul ((JQ.const 3).add (j.mul ((JQ.const (-al)).add (j.mul (.const (-be)))))))))).add
    (((j.mul j).add (.const (-1))).mul j2)
  have j4 := ((je.mul j3).2.mul (.const R⁻¹))
  refine ⟨_, j4.congr (.of_forall fun y => by simp only [uh]; ring) rfl ?_⟩
  simp only [inner_zero_right, mul_zero, zero_mul, add_zero, zero_add, mul_one]
  rw [a1, a2, a3, a4, a5, pre, src]; field_simp; ring
end
end

section
open MeasureTheory Real Filter Topology Set
open scoped ENNReal ContDiff RealInnerProductSpace
noncomputable section

/-! ## The coordinates (q, t), and their volume element -/

def cc (R : ℝ) : Space := !₂[0, 0, R]
lemma cc_norm {R} (h : 0 < R) : ‖cc R‖ = R := by simp [cc, EuclideanSpace.norm_eq, Fin.sum_univ_three, h.le]

structure Chart (R : ℝ) (q t : Space → ℝ) : Prop where
  R0 : 0 < R
  cq : Continuous q
  ct : Continuous t
  q0 : ∀ x, 0 < q x
  q1 : ∀ x, q x ≤ 1
  t1 : ∀ x, t x ∈ Icc (-1) 1
  r1 : ∀ x, ‖x - 0‖ / R = (1 + q x * t x) ^ 2 / ee (q x) (t x)
  r2 : ∀ x, ‖x - cc R‖ / R = (1 - q x * t x) ^ 2 / ee (q x) (t x)
  off : ∀ x, x ≠ 0 → x ≠ cc R → 0 < 1 + q x * t x ∧ 0 < 1 - q x * t x ∧ ContDiffAt ℝ 2 q x ∧ ContDiffAt ℝ 2 t x

lemma chart_alg {a b : ℝ} (a0 : 0 ≤ a) (b0 : 0 ≤ b) (h1 : 1 ≤ a ^ 2 + b ^ 2) (h2 : |a ^ 2 - b ^ 2| ≤ 1) :
    let q := 1 - 2 * (a ^ 2 + b ^ 2 - 1) / ((a + b) ^ 2 - 1); let u := (a - b) / (a + b)
    0 < a + b ∧ 0 < q ∧ q ≤ 1 ∧ |u| ≤ q ∧ (q + u ^ 2) * (a + b) ^ 2 = 1 + q := by
  intro q u
  --> q u : ℝ  ⊢ 0 < a + b ∧ 0 < q ∧ q ≤ 1 ∧ |u| ≤ q ∧ (q + u ^ 2) * (a + b) ^ 2 = 1 + q
  have ab := mul_nonneg a0 b0
  --> ab : 0 ≤ a * b
  have P1 : 1 ≤ a + b := by nlinarith
  have P0 : 0 < a + b := by linarith
  have hu : |u| = |a - b| / (a + b) := by rw [abs_div, abs_of_pos P0]
  rw [sq_sub_sq, abs_mul, abs_of_pos P0] at h2
  --> h2 : (a + b) * |a - b| ≤ 1
  have hs : a ^ 2 + b ^ 2 = ((a + b) ^ 2 + |a - b| ^ 2) / 2 := by rw [sq_abs]; /-> ⊢ a ^ 2 + b ^ 2 = ((a + b) ^ 2 + (a - b) ^ 2) / 2 -/ ring
  have M0 := abs_nonneg (a - b)
  --> M0 : 0 ≤ |a - b|
  rw [← sq_abs u, hu]; simp only [q]; rw [hs] at h1 ⊢
  --> h1 : 1 ≤ ((a + b) ^ 2 + |a - b| ^ 2) / 2  ⊢ (long)
  clear hu hs ab; clear q u
  generalize a + b = P at *; generalize |a - b| = M at *
  --> P : ℝ;  P1 : 1 ≤ P;  P0 : 0 < P;  M : ℝ;  M0 : 0 ≤ M;  h1 : 1 ≤ (P ^ 2 + M ^ 2) / 2;  h2 : P * M ≤ 1
  --> ⊢ 0 < P ∧ 0 < 1 - 2 * ((P ^ 2 + M ^ 2) / 2 - 1) / (P ^ 2 - 1) ∧ 1 - 2 * ((P ^ 2 + M ^ 2) / 2 - 1) / (P ^ 2 - 1) ≤ 1 ∧ M / P ≤ 1 - 2 * ((P ^ 2 + M ^ 2) / 2 - 1) / (P ^ 2 - 1) ∧ (1 - 2 * ((P ^ 2 + M ^ 2) / 2 - 1) / (P ^ 2 - 1) + (M / P) ^ 2) * P ^ 2 = 1 + (1 - 2 * ((P ^ 2 + M ^ 2) / 2 - 1) / (P ^ 2 - 1))
  rcases P1.eq_or_lt with rfl | P1
  --> P1 : 1 ≤ 1;  P0 : 0 < 1;  h1 : 1 ≤ (1 ^ 2 + M ^ 2) / 2;  h2 : 1 * M ≤ 1
  --> ⊢ 0 < 1 ∧ 0 < 1 - 2 * ((1 ^ 2 + M ^ 2) / 2 - 1) / (1 ^ 2 - 1) ∧ 1 - 2 * ((1 ^ 2 + M ^ 2) / 2 - 1) / (1 ^ 2 - 1) ≤ 1 ∧ M / 1 ≤ 1 - 2 * ((1 ^ 2 + M ^ 2) / 2 - 1) / (1 ^ 2 - 1) ∧ (1 - 2 * ((1 ^ 2 + M ^ 2) / 2 - 1) / (1 ^ 2 - 1) + (M / 1) ^ 2) * 1 ^ 2 = 1 + (1 - 2 * ((1 ^ 2 + M ^ 2) / 2 - 1) / (1 ^ 2 - 1))
  · obtain rfl : M = 1 := by nlinarith
    --> ⊢ 0 < 1 ∧ 0 < 1 - 2 * ((1 ^ 2 + 1 ^ 2) / 2 - 1) / (1 ^ 2 - 1) ∧ 1 - 2 * ((1 ^ 2 + 1 ^ 2) / 2 - 1) / (1 ^ 2 - 1) ≤ 1 ∧ 1 / 1 ≤ 1 - 2 * ((1 ^ 2 + 1 ^ 2) / 2 - 1) / (1 ^ 2 - 1) ∧ (1 - 2 * ((1 ^ 2 + 1 ^ 2) / 2 - 1) / (1 ^ 2 - 1) + (1 / 1) ^ 2) * 1 ^ 2 = 1 + (1 - 2 * ((1 ^ 2 + 1 ^ 2) / 2 - 1) / (1 ^ 2 - 1))
    norm_num
  --> P1 : 1 < P
  have D : 0 < P ^ 2 - 1 := by nlinarith
  have M1 : M < 1 := by nlinarith
  rw [show 1 - 2 * ((P ^ 2 + M ^ 2) / 2 - 1) / (P ^ 2 - 1) = (1 - M ^ 2) / (P ^ 2 - 1) by field_simp; /-> ⊢ P ^ 2 - 1 - (P ^ 2 + M ^ 2 - 2) = 1 - M ^ 2 -/ ring]
  --> ⊢ 0 < P ∧ 0 < (1 - M ^ 2) / (P ^ 2 - 1) ∧ (1 - M ^ 2) / (P ^ 2 - 1) ≤ 1 ∧ M / P ≤ (1 - M ^ 2) / (P ^ 2 - 1) ∧ ((1 - M ^ 2) / (P ^ 2 - 1) + (M / P) ^ 2) * P ^ 2 = 1 + (1 - M ^ 2) / (P ^ 2 - 1)
  refine ⟨P0, div_pos (by nlinarith) D, (div_le_one D).2 (by linarith), ?_, by field_simp; /-> ⊢ (1 - M ^ 2) * P ^ 2 + M ^ 2 * (P ^ 2 - 1) = P ^ 2 - 1 + (1 - M ^ 2) -/ ring⟩
  --> ⊢ M / P ≤ (1 - M ^ 2) / (P ^ 2 - 1)
  rw [div_le_div_iff₀ P0 D]; /-> ⊢ M * (P ^ 2 - 1) ≤ (1 - M ^ 2) * P -/ nlinarith

lemma chart {R} (R0 : 0 < R) : ∃ q t, Chart R q t := by
  let a (x : Space) := √(‖x - 0‖ / R); let b (x : Space) := √(‖x - cc R‖ / R)
  let q (x) := 1 - 2 * (a x ^ 2 + b x ^ 2 - 1) / ((a x + b x) ^ 2 - 1); let u (x) := (a x - b x) / (a x + b x)
  have a2 (x) : a x ^ 2 = ‖x - 0‖ / R := sq_sqrt (by positivity)
  have b2 (x) : b x ^ 2 = ‖x - cc R‖ / R := sq_sqrt (by positivity)
  have tr (x) : 1 ≤ a x ^ 2 + b x ^ 2 := by
    rw [a2, b2, ← add_div, one_le_div R0]; /-> ⊢ R ≤ ‖x - 0‖ + ‖x - cc R‖ -/ simpa [cc_norm R0] using norm_sub_le x (x - cc R)
  have A (x) : 0 < a x + b x ∧ 0 < q x ∧ q x ≤ 1 ∧ |u x| ≤ q x ∧ (q x + u x ^ 2) * (a x + b x) ^ 2 = 1 + q x :=
    chart_alg (sqrt_nonneg _) (sqrt_nonneg _) (tr x) (by
      --> x : Space  ⊢ |a x ^ 2 - b x ^ 2| ≤ 1
      rw [a2, b2, ← sub_div, abs_div, abs_of_pos R0, div_le_one R0]; /-> ⊢ |‖x - 0‖ - ‖x - cc R‖| ≤ R -/ simpa [cc_norm R0] using abs_norm_sub_norm_le x (x - cc R))
  choose P0 q0 q1 uq E using A
  --> P0 : ∀ (x : Space), 0 < a x + b x;  q0 : ∀ (x : Space), 0 < q x;  q1 : ∀ (x : Space), q x ≤ 1
  --> uq : ∀ (x : Space), |u x| ≤ q x;  E : ∀ (x : Space), (q x + u x ^ 2) * (a x + b x) ^ 2 = 1 + q x
  have ca : Continuous a := by fun_prop
  have cb : Continuous b := by fun_prop
  have cu : Continuous u := (ca.sub cb).div (ca.add cb) fun x => (P0 x).ne'
  have qu (x) : q x * (u x / q x) = u x := mul_div_cancel₀ _ (q0 x).ne'
  have up (x) : 1 + u x = 2 * a x / (a x + b x) := by have := P0 x; simp only [u]; field_simp; /-> this : 0 < a x + b x  ⊢ a x + b x + (a x - b x) = a x * 2 -/ ring
  have um (x) : 1 - u x = 2 * b x / (a x + b x) := by have := P0 x; simp only [u]; field_simp; /-> this : 0 < a x + b x  ⊢ a x + b x - (a x - b x) = b x * 2 -/ ring
  have off (x) (n0 : x ≠ 0) (n1 : x ≠ cc R) : 0 < 1 + u x ∧ 0 < 1 - u x ∧ ContDiffAt ℝ 2 q x ∧ ContDiffAt ℝ 2 (fun x => u x / q x) x := by
    have := norm_sub_pos_iff.2 n0; have := norm_sub_pos_iff.2 n1
    --> this✝ : 0 < ‖x - 0‖;  this : 0 < ‖x - cc R‖
    have a0 : 0 < a x := by positivity
    have b0 : 0 < b x := by positivity
    have da : ContDiffAt ℝ 2 a x := (((contDiffAt_id.sub contDiffAt_const).norm ℝ (sub_ne_zero.2 n0)).div_const R).sqrt (by simp only [id]; /-> ⊢ ‖x - 0‖ / R ≠ 0 -/ positivity)
    have db : ContDiffAt ℝ 2 b x := (((contDiffAt_id.sub contDiffAt_const).norm ℝ (sub_ne_zero.2 n1)).div_const R).sqrt (by simp only [id]; /-> ⊢ ‖x - cc R‖ / R ≠ 0 -/ positivity)
    have dq : ContDiffAt ℝ 2 q x := contDiffAt_const.sub ((contDiffAt_const.mul (((da.pow 2).add (db.pow 2)).sub contDiffAt_const)).div
      (((da.add db).pow 2).sub contDiffAt_const) (by linarith [tr x, mul_pos a0 b0]))
    exact ⟨by rw [up]; positivity, by rw [um]; positivity, dq, ((da.sub db).div (da.add db) (P0 x).ne').div dq (q0 x).ne'⟩
  have cq : Continuous q := continuous_iff_continuousAt.2 fun x => by
    --> x : Space  ⊢ ContinuousAt q x
    by_cases! h : x = 0 ∨ x = cc R
    --> h : x = 0 ∨ x = cc R
    · have e : |u x| = 1 := by rcases h with rfl | rfl <;> simp [u, a, b, cc_norm R0, (sqrt_pos.2 R0).ne']
      rw [ContinuousAt, le_antisymm (q1 x) (e ▸ uq x)]
      --> ⊢ Tendsto q (𝓝 x) (𝓝 1)
      exact tendsto_of_tendsto_of_tendsto_of_le_of_le (cu.abs.tendsto' x 1 e) tendsto_const_nhds uq q1
    --> h : x ≠ 0 ∧ x ≠ cc R
    exact (off x h.1 h.2).2.2.1.continuousAt
  clear_value q u a b
  have e (x) : ee (q x) (u x / q x) = 4 / (a x + b x) ^ 2 := by
    have := P0 x; have := q0 x; unfold ee; field_simp; /-> this✝ : 0 < a x + b x;  this : 0 < q x  ⊢ (q x + u x ^ 2) * (a x + b x) ^ 2 = 1 + q x -/ linarith [E x]
  refine ⟨q, fun x => u x / q x, R0, cq, cu.div cq fun x => (q0 x).ne', q0, q1, fun x => abs_le.1 ?_, fun x => ?_, fun x => ?_, by simpa only [qu] using off⟩
  --> x : Space  ⊢ |u x / q x| ≤ 1
  · rw [abs_div, abs_of_pos (q0 x), div_le_one (q0 x)]; /-> ⊢ |u x| ≤ q x -/ exact uq x
  --> x : Space  ⊢ ‖x - 0‖ / R = (1 + q x * (u x / q x)) ^ 2 / ee (q x) (u x / q x)
  · have := P0 x; rw [qu, e, up, ← a2]; field_simp; /-> this : 0 < a x + b x  ⊢ a x ^ 2 * 4 = a x ^ 2 * 2 ^ 2 -/ ring
  --> x : Space  ⊢ ‖x - cc R‖ / R = (1 - q x * (u x / q x)) ^ 2 / ee (q x) (u x / q x)
  · have := P0 x; rw [qu, e, um, ← b2]; field_simp; /-> this : 0 < a x + b x  ⊢ b x ^ 2 * 4 = b x ^ 2 * 2 ^ 2 -/ ring

def vol (R q t : ℝ) : ℝ := 2 * π * R ^ 3 * ((1 + q) ^ 3 * ((1 + q * t) * (1 - q * t)) ^ 4 / (64 * q ^ 4 * (1 + q * t ^ 2) ^ 5))

lemma cyl {R : ℝ} (R0 : 0 < R) {G : ℝ × ℝ → ℝ≥0∞} (m : Measurable G) :
    ∫⁻ x : Space, G (x 2, x 0 ^ 2 + x 1 ^ 2) = ∫⁻ p in univ ×ˢ Ioi 0, .ofReal π * G p := by
  have a := (((MeasurePreserving.id volume).prod (volume_preserving_finTwoArrow ℝ)).comp (volume_preserving_piFinSuccAbove (fun _ : Fin 3 => ℝ) 2)).comp (PiLp.volume_preserving_ofLp (Fin 3))
  --> a : MeasurePreserving ((Prod.map id ⇑MeasurableEquiv.finTwoArrow ∘ ⇑(MeasurableEquiv.piFinSuccAbove (fun x => ℝ) 2)) ∘ WithLp.ofLp) volume (volume.prod volume)
  refine (a.lintegral_comp (f := fun p => G (p.1, p.2.1 ^ 2 + p.2.2 ^ 2)) (by fun_prop)).trans ?_
  --> ⊢ ∫⁻ (b : ℝ × ℝ × ℝ), G (b.1, b.2.1 ^ 2 + b.2.2 ^ 2) ∂volume.prod volume = …
  rw [lintegral_prod _ (by fun_prop), Measure.volume_eq_prod, setLIntegral_prod _ (by fun_prop), Measure.restrict_univ]
  --> ⊢ ∫⁻ (x : ℝ), ∫⁻ (y : ℝ × ℝ), G ((x, y).1, (x, y).2.1 ^ 2 + (x, y).2.2 ^ 2) ∂volume.prod volume = ∫⁻ (x : ℝ), ∫⁻ (y : ℝ) in Ioi 0, ENNReal.ofReal π * G (x, y)
  refine lintegral_congr fun z => ?_
  --> z : ℝ
  --> ⊢ ∫⁻ (y : ℝ × ℝ), G ((z, y).1, (z, y).2.1 ^ 2 + (z, y).2.2 ^ 2) ∂volume.prod volume = ∫⁻ (y : ℝ) in Ioi 0, ENNReal.ofReal π * G (z, y)
  rw [← Measure.volume_eq_prod, ← lintegral_comp_polarCoord_symm]
  --> ⊢ ∫⁻ (p : ℝ × ℝ) in polarCoord.target, ENNReal.ofReal p.1 • G ((z, ↑polarCoord.symm p).1, (z, ↑polarCoord.symm p).2.1 ^ 2 + (z, ↑polarCoord.symm p).2.2 ^ 2) = …
  simp only [polarCoord_symm_apply, polarCoord_target, mul_pow, ← mul_add, cos_sq_add_sin_sq, mul_one, smul_eq_mul]
  --> ⊢ ∫⁻ (p : ℝ × ℝ) in Ioi 0 ×ˢ Ioo (-π) π, ENNReal.ofReal p.1 * G (z, p.1 ^ 2) = …
  rw [Measure.volume_eq_prod, setLIntegral_prod _ (by fun_prop)]
  --> ⊢ ∫⁻ (x : ℝ) in Ioi 0, ∫⁻ (y : ℝ) in Ioo (-π) π, ENNReal.ofReal (x, y).1 * G (z, (x, y).1 ^ 2) = …
  have := lintegral_image_eq_lintegral_abs_deriv_mul (measurableSet_Ioi (a := 0)) (fun x _ => (hasDerivAt_pow 2 x).hasDerivWithinAt)
    (fun x hx y hy => (sq_eq_sq₀ (le_of_lt hx) (le_of_lt hy)).1) fun s => .ofReal π * G (z, s)
  --> this : ∫⁻ (x : ℝ) in (fun x => x ^ 2) '' Ioi 0, ENNReal.ofReal π * G (z, x) = ∫⁻ (x : ℝ) in Ioi 0, ENNReal.ofReal |↑2 * x ^ (2 - 1)| * (ENNReal.ofReal π * G (z, x ^ 2))
  rw [show (fun x : ℝ => x ^ 2) '' Ioi 0 = Ioi 0 from subset_antisymm (by rintro _ ⟨x, (h : 0 < x), rfl⟩; /-> x : ℝ;  h : 0 < x  ⊢ (fun x => x ^ 2) x ∈ Ioi 0 -/ exact pow_pos h 2)
    fun x h => ⟨√x, sqrt_pos.2 h, sq_sqrt (le_of_lt h)⟩] at this
  --> this : ∫⁻ (x : ℝ) in Ioi 0, ENNReal.ofReal π * G (z, x) = …
  rw [this]; refine setLIntegral_congr_fun measurableSet_Ioi fun r (hr : 0 < r) => ?_
  --> r : ℝ;  hr : 0 < r
  --> ⊢ ∫⁻ (y : ℝ) in Ioo (-π) π, ENNReal.ofReal (r, y).1 * G (z, (r, y).1 ^ 2) = ENNReal.ofReal |↑2 * r ^ (2 - 1)| * (ENNReal.ofReal π * G (z, r ^ 2))
  simp [abs_of_pos hr, ← two_mul]; /-> ⊢ ENNReal.ofReal r * G (z, r ^ 2) * (2 * ENNReal.ofReal π) = 2 * ENNReal.ofReal r * (ENNReal.ofReal π * G (z, r ^ 2)) -/ ring

abbrev Rect : Set (ℝ × ℝ) := Ioo 0 1 ×ˢ Ioo (-1) 1

set_option maxHeartbeats 1000000 in
lemma Chart.lint {R q t} (C : Chart R q t) {G : ℝ × ℝ → ℝ≥0∞} (m : Measurable G) :
    ∫⁻ x, G (q x, t x) = ∫⁻ p in Rect, .ofReal (vol R p.1 p.2) * G p := by
  have R0 := C.R0; have := C.cq; have := C.ct
  --> R0 : 0 < R;  this✝ : Continuous q;  this : Continuous t
  let r (s : ℝ) (p : ℝ × ℝ) := (1 + s * (p.1 * p.2)) ^ 2 / ee p.1 p.2
  let z (p) := (r 1 p ^ 2 - r (-1) p ^ 2 + 1) * 2⁻¹
  let Φ (p) := (R * z p, R ^ 2 * (r 1 p ^ 2 - z p ^ 2))
  let X (p : ℝ × ℝ) : Space := !₂[√p.2, 0, p.1]
  have cX : Continuous X := by fun_prop
  have E (x : Space) : Φ (q x, t x) = (x 2, x 0 ^ 2 + x 1 ^ 2) := by
    simp only [Φ, z, r, one_mul, neg_one_mul, ← sub_eq_add_neg]
    --> ⊢ (R * ((((1 + q x * t x) ^ 2 / ee (q x) (t x)) ^ 2 - ((1 - q x * t x) ^ 2 / ee (q x) (t x)) ^ 2 + 1) * 2⁻¹), R ^ 2 * (((1 + q x * t x) ^ 2 / ee (q x) (t x)) ^ 2 - ((((1 + q x * t x) ^ 2 / ee (q x) (t x)) ^ 2 - ((1 - q x * t x) ^ 2 / ee (q x) (t x)) ^ 2 + 1) * 2⁻¹) ^ 2)) = …
    rw [← C.r1, ← C.r2]; simp only [div_pow, norm3, Fin.sum_univ_three]
    simp [cc]; /-> ⊢ R * (((x.ofLp 0 ^ 2 + x.ofLp 1 ^ 2 + x.ofLp 2 ^ 2) / R ^ 2 - (x.ofLp 0 ^ 2 + x.ofLp 1 ^ 2 + (x.ofLp 2 - R) ^ 2) / R ^ 2 + 1) * 2⁻¹) = x.ofLp 2 ∧ R ^ 2 * ((x.ofLp 0 ^ 2 + x.ofLp 1 ^ 2 + x.ofLp 2 ^ 2) / R ^ 2 - (((x.ofLp 0 ^ 2 + x.ofLp 1 ^ 2 + x.ofLp 2 ^ 2) / R ^ 2 - (x.ofLp 0 ^ 2 + x.ofLp 1 ^ 2 + (x.ofLp 2 - R) ^ 2) / R ^ 2 + 1) * 2⁻¹) ^ 2) = x.ofLp 0 ^ 2 + x.ofLp 1 ^ 2 -/ constructor <;> field_simp <;> ring
  have S (q t : ℝ) (q0 : 0 < q) : (Φ (q, t)).2 = (1 - q) * ((1 - t) * ((t - -1) * (R ^ 2 * ((1 + q * t) * (1 - q * t)) ^ 2 *
      (q ^ 3 * t ^ 2 + 3 * q ^ 2 * t ^ 2 + 3 * q + 1) / (16 * q ^ 2 * (1 + q * t ^ 2) ^ 4)))) := by
    simp only [Φ, z, r, ee]; field_simp; /-> ⊢ (q ^ 2 * (1 + q * t) ^ 4 * 4 ^ 2 * (1 + q * t ^ 2) ^ 2 * (1 + q) ^ 2 * 2 ^ 2 - ((1 + q) ^ 2 * ((1 + q * t) ^ 4 - (1 + -(q * t)) ^ 4) + q ^ 2 * 4 ^ 2 * (1 + q * t ^ 2) ^ 2) ^ 2) * 16 = q ^ 2 * (1 + q * t) ^ 2 * 4 ^ 4 * 2 ^ 2 * (1 - q) * (1 - t) * (t - -1) * (1 - q * t) ^ 2 * (q * (q * t ^ 2 * (q + 3) + 3) + 1) -/ ring
  have pm {q t : ℝ} (h : (q, t) ∈ Rect) : 0 < q ∧ 0 < 1 + q * t ∧ 0 < 1 - q * t := by
    obtain ⟨⟨a, b⟩, c, d⟩ := h; dsimp only at a b c d; /-> a : 0 < q;  b : q < 1;  c : -1 < t;  d : t < 1 -/ exact ⟨a, by nlinarith, by nlinarith⟩
  have mem (x : Space) (h : 0 < x 0 ^ 2 + x 1 ^ 2) : (q x, t x) ∈ Rect := by
    have : (Φ (q x, t x)).2 ≠ 0 := E x ▸ h.ne'
    rw [S _ _ (C.q0 x)] at this; simp only [mul_ne_zero_iff, sub_ne_zero] at this
    --> this : 1 ≠ q x ∧ 1 ≠ t x ∧ t x ≠ -1 ∧ R ^ 2 * ((1 + q x * t x) * (1 - q x * t x)) ^ 2 * (q x ^ 3 * t x ^ 2 + 3 * q x ^ 2 * t x ^ 2 + 3 * q x + 1) / (16 * q x ^ 2 * (1 + q x * t x ^ 2) ^ 4) ≠ 0
    exact ⟨⟨C.q0 x, (C.q1 x).lt_of_ne' this.1⟩, (C.t1 x).1.lt_of_ne' this.2.2.1, (C.t1 x).2.lt_of_ne' this.2.1⟩
  have inj : InjOn Φ Rect := by
    rintro ⟨a, b⟩ h ⟨c, d⟩ h' e
    --> a b : ℝ;  h : (a, b) ∈ Rect;  c d : ℝ;  h' : (c, d) ∈ Rect;  e : Φ (a, b) = Φ (c, d)
    --> ⊢ (a, b) = (c, d)
    obtain ⟨a0, a1, a2⟩ := pm h; obtain ⟨c0, c1, c2⟩ := pm h'
    --> a0 : 0 < a;  a1 : 0 < 1 + a * b;  a2 : 0 < 1 - a * b;  c0 : 0 < c;  c1 : 0 < 1 + c * d
    --> c2 : 0 < 1 - c * d
    simp only [Φ, Prod.mk.injEq, mul_right_inj' R0.ne', mul_right_inj' (pow_pos R0 2).ne'] at e
    --> e : z (a, b) = z (c, d) ∧ r 1 (a, b) ^ 2 - z (a, b) ^ 2 = r 1 (c, d) ^ 2 - z (c, d) ^ 2
    obtain ⟨e1, e2⟩ := e; rw [e1] at e2; simp only [z] at e1
    --> e1 : (r 1 (a, b) ^ 2 - r (-1) (a, b) ^ 2 + 1) * 2⁻¹ = (r 1 (c, d) ^ 2 - r (-1) (c, d) ^ 2 + 1) * 2⁻¹
    --> e2 : r 1 (a, b) ^ 2 - z (c, d) ^ 2 = r 1 (c, d) ^ 2 - z (c, d) ^ 2
    have p1 : 0 < ee a b := by unfold ee; /-> ⊢ 0 < 4 * a * (1 + a * b ^ 2) / (1 + a) -/ positivity
    have p2 : 0 < ee c d := by unfold ee; /-> ⊢ 0 < 4 * c * (1 + c * d ^ 2) / (1 + c) -/ positivity
    have f1 : r 1 (a, b) = r 1 (c, d) := (sq_eq_sq₀ (by positivity) (by positivity)).1 (by linarith)
    have f2 : r (-1) (a, b) = r (-1) (c, d) := (sq_eq_sq₀ (by positivity) (by positivity)).1 (by linarith)
    simp only [r, one_mul, neg_one_mul, ← sub_eq_add_neg, div_eq_div_iff p1.ne' p2.ne'] at f1 f2
    --> f1 : (1 + a * b) ^ 2 * ee c d = (1 + c * d) ^ 2 * ee a b
    --> f2 : (1 - a * b) ^ 2 * ee c d = (1 - c * d) ^ 2 * ee a b
    have f3 : (1 + a * b) * (1 - c * d) = (1 + c * d) * (1 - a * b) := (sq_eq_sq₀ (by positivity) (by positivity)).1
      (mul_right_cancel₀ p2.ne' (by linear_combination (1 - c * d) ^ 2 * f1 - (1 + c * d) ^ 2 * f2))
    have f4 : c * d = a * b := by linarith
    rw [f4, mul_right_inj' (by positivity), ee, ee, div_eq_div_iff (by positivity) (by positivity)] at f1
    --> f1 : 4 * c * (1 + c * d ^ 2) * (1 + a) = 4 * a * (1 + a * b ^ 2) * (1 + c)
    obtain rfl : c = a := mul_right_cancel₀ (mul_pos a1 a2).ne' (by linear_combination f1 / 4 - (1 + a) * (c * d + a * b) * f4)
    --> ⊢ (c, b) = (c, d)
    rw [mul_left_cancel₀ c0.ne' f4]
  have XS (p : ℝ × ℝ) (h : 0 < p.2) : (q (X p), t (X p)) ∈ Rect ∧ Φ (q (X p), t (X p)) = p :=
    ⟨mem _ (by simpa [X, h.le]), by rw [E]; /-> p : ℝ × ℝ;  h : 0 < p.2  ⊢ ((X p).ofLp 2, (X p).ofLp 0 ^ 2 + (X p).ofLp 1 ^ 2) = p -/ simp [X, h.le]⟩
  have pos (p) (h : p ∈ Rect) : 0 < (Φ p).2 := by
    obtain ⟨a, b⟩ := p; obtain ⟨a0, a1, a2⟩ := pm h
    --> a b : ℝ;  h : (a, b) ∈ Rect;  a0 : 0 < a;  a1 : 0 < 1 + a * b;  a2 : 0 < 1 - a * b
    --> ⊢ 0 < (Φ (a, b)).2
    rw [S _ _ a0]; /-> ⊢ 0 < (1 - a) * ((1 - b) * ((b - -1) * (R ^ 2 * ((1 + a * b) * (1 - a * b)) ^ 2 * (a ^ 3 * b ^ 2 + 3 * a ^ 2 * b ^ 2 + 3 * a + 1) / (16 * a ^ 2 * (1 + a * b ^ 2) ^ 4)))) -/ exact mul_pos (sub_pos.2 h.1.2) (mul_pos (sub_pos.2 h.2.2) (mul_pos (sub_pos.2 h.2.1) (by positivity)))
  have li (p) (h : p ∈ Rect) : (q (X (Φ p)), t (X (Φ p))) = p := inj (XS _ (pos p h)).1 h (XS _ (pos p h)).2
  have der (p) (h : p ∈ Rect) : ∃ L : ℝ × ℝ →L[ℝ] ℝ × ℝ, HasFDerivAt Φ L p ∧ L.det = vol R p.1 p.2 / π := by
    clear * - h pm R0
    obtain ⟨q, t⟩ := p; obtain ⟨a0, a1, a2⟩ := pm h
    --> q t : ℝ;  h : (q, t) ∈ Rect;  a0 : 0 < q;  a1 : 0 < 1 + q * t;  a2 : 0 < 1 - q * t
    --> ⊢ ∃ L, HasFDerivAt Φ L (q, t) ∧ L.det = vol R (q, t).1 (q, t).2 / π
    have dq := hasFDerivAt_fst (𝕜 := ℝ) (p := (q, t)); have dt := hasFDerivAt_snd (𝕜 := ℝ) (p := (q, t))
    --> dq : HasFDerivAt Prod.fst (ContinuousLinearMap.fst ℝ ℝ ℝ) (q, t)
    --> dt : HasFDerivAt Prod.snd (ContinuousLinearMap.snd ℝ ℝ ℝ) (q, t)
    have dr (s : ℝ) : ∃ L : ℝ × ℝ →L[ℝ] ℝ, HasFDerivAt (r s) L (q, t) ∧
        L (1, 0) = (1 + s * (q * t)) * (2 * s * t * q * (1 + q) * (1 + q * t ^ 2) - (1 + s * (q * t)) * (1 + 2 * q * t ^ 2 + q ^ 2 * t ^ 2)) / (4 * q ^ 2 * (1 + q * t ^ 2) ^ 2) ∧
        L (0, 1) = (1 + s * (q * t)) * (1 + q) * (s - t) / (2 * (1 + q * t ^ 2) ^ 2) := by
      have := (((((dq.fun_mul dt).const_mul s).const_add 1).pow 2).fun_mul (dq.const_add 1)).fun_mul
        ((hasDerivAt_inv (show 4 * q * (1 + q * t ^ 2) ≠ 0 by positivity)).comp_hasFDerivAt (q, t) ((dq.const_mul 4).fun_mul ((dq.fun_mul (dt.pow 2)).const_add 1)))
      refine ⟨_, this.congr_of_eventuallyEq (.of_forall fun p => by simp only [r, ee, Function.comp, div_div_eq_mul_div]; rfl), ?_, ?_⟩ <;> simp <;> field_simp <;> ring
    obtain ⟨A, dA, A1, A2⟩ := dr 1; obtain ⟨B, dB, B1, B2⟩ := dr (-1)
    --> A : ℝ × ℝ →L[ℝ] ℝ;  dA : HasFDerivAt (r 1) A (q, t)
    --> A1 : A (1, 0) = (1 + 1 * (q * t)) * (2 * 1 * t * q * (1 + q) * (1 + q * t ^ 2) - (1 + 1 * (q * t)) * (1 + 2 * q * t ^ 2 + q ^ 2 * t ^ 2)) / (4 * q ^ 2 * (1 + q * t ^ 2) ^ 2)
    --> A2 : A (0, 1) = (1 + 1 * (q * t)) * (1 + q) * (1 - t) / (2 * (1 + q * t ^ 2) ^ 2);  B : ℝ × ℝ →L[ℝ] ℝ
    --> dB : HasFDerivAt (r (-1)) B (q, t)
    --> B1 : B (1, 0) = (1 + -1 * (q * t)) * (2 * -1 * t * q * (1 + q) * (1 + q * t ^ 2) - (1 + -1 * (q * t)) * (1 + 2 * q * t ^ 2 + q ^ 2 * t ^ 2)) / (4 * q ^ 2 * (1 + q * t ^ 2) ^ 2)
    --> B2 : B (0, 1) = (1 + -1 * (q * t)) * (1 + q) * (-1 - t) / (2 * (1 + q * t ^ 2) ^ 2)
    have dz : HasFDerivAt z _ (q, t) := (((dA.pow 2).fun_sub (dB.pow 2)).add_const 1).mul_const 2⁻¹
    --> dz : HasFDerivAt z (2⁻¹ • ((2 • r 1 (q, t) ^ (2 - 1)) • A - (2 • r (-1) (q, t) ^ (2 - 1)) • B)) (q, t)
    refine ⟨_, (dz.const_mul R).prodMk (((dA.pow 2).fun_sub (dz.pow 2)).const_mul (R ^ 2)), ?_⟩
    --> ⊢ ((R • 2⁻¹ • ((2 • r 1 (q, t) ^ (2 - 1)) • A - (2 • r (-1) (q, t) ^ (2 - 1)) • B)).prod (R ^ 2 • ((2 • r 1 (q, t) ^ (2 - 1)) • A - (2 • z (q, t) ^ (2 - 1)) • 2⁻¹ • ((2 • r 1 (q, t) ^ (2 - 1)) • A - (2 • r (-1) (q, t) ^ (2 - 1)) • B)))).det = vol R (q, t).1 (q, t).2 / π
    trans 2 * R ^ 3 * r 1 (q, t) * r (-1) (q, t) * (A (1, 0) * B (0, 1) - A (0, 1) * B (1, 0))
    --> ⊢ … = 2 * R ^ 3 * r 1 (q, t) * r (-1) (q, t) * (A (1, 0) * B (0, 1) - A (0, 1) * B (1, 0))
    · rw [ContinuousLinearMap.det, ← LinearMap.det_toMatrix (Module.Basis.finTwoProd ℝ), Matrix.det_fin_two]
      simp [LinearMap.toMatrix_apply]; /-> ⊢ R * (2⁻¹ * (2 * r 1 (q, t) * A (1, 0) - 2 * r (-1) (q, t) * B (1, 0))) * (R ^ 2 * (2 * r 1 (q, t) * A (0, 1) - 2 * z (q, t) * (2⁻¹ * (2 * r 1 (q, t) * A (0, 1) - 2 * r (-1) (q, t) * B (0, 1))))) - R * (2⁻¹ * (2 * r 1 (q, t) * A (0, 1) - 2 * r (-1) (q, t) * B (0, 1))) * (R ^ 2 * (2 * r 1 (q, t) * A (1, 0) - 2 * z (q, t) * (2⁻¹ * (2 * r 1 (q, t) * A (1, 0) - 2 * r (-1) (q, t) * B (1, 0))))) = … -/ ring
    --> ⊢ 2 * R ^ 3 * r 1 (q, t) * r (-1) (q, t) * (A (1, 0) * B (0, 1) - A (0, 1) * B (1, 0)) = vol R (q, t).1 (q, t).2 / π
    rw [A1, A2, B1, B2]; simp only [r, ee, vol]; field_simp; /-> ⊢ (1 + -(q * t)) ^ 3 * ((2 * q * t * (1 + q * t ^ 2) * (1 + q) - (1 + q * t) * (1 + 2 * q * t ^ 2 + q ^ 2 * t ^ 2)) * (-1 - t) - (1 - t) * (-(2 * q * t * (1 + q * t ^ 2) * (1 + q)) - (1 + -(q * t)) * (1 + 2 * q * t ^ 2 + q ^ 2 * t ^ 2))) * 64 = 2 * (1 + q * t) * 4 ^ 3 * (1 + q * t ^ 2) * (1 - q * t) ^ 4 -/ ring
  choose! L L1 L2 using der
  --> L : ℝ × ℝ → ℝ × ℝ →L[ℝ] ℝ × ℝ;  L1 : ∀ p ∈ Rect, HasFDerivAt Φ (L p) p
  --> L2 : ∀ p ∈ Rect, (L p).det = vol R p.1 p.2 / π
  have mR : MeasurableSet Rect := measurableSet_Ioo.prod measurableSet_Ioo
  have c := cyl R0 (G := fun p => G (q (X p), t (X p))) (by fun_prop)
  --> c : ∫⁻ (x : Space), G (q (X (x.ofLp 2, x.ofLp 0 ^ 2 + x.ofLp 1 ^ 2)), t (X (x.ofLp 2, x.ofLp 0 ^ 2 + x.ofLp 1 ^ 2))) = ∫⁻ (p : ℝ × ℝ) in univ ×ˢ Ioi 0, ENNReal.ofReal π * G (q (X p), t (X p))
  rw [show univ ×ˢ Ioi 0 = Φ '' Rect from subset_antisymm (fun p h => ⟨_, XS p h.2⟩) (by rintro _ ⟨p, h, rfl⟩; /-> p : ℝ × ℝ;  h : p ∈ Rect  ⊢ Φ p ∈ univ ×ˢ Ioi 0 -/ exact ⟨trivial, pos p h⟩),
    lintegral_image_eq_lintegral_abs_det_fderiv_mul _ mR (fun p h => (L1 p h).hasFDerivWithinAt) inj] at c
  --> c : … = ∫⁻ (x : ℝ × ℝ) in Rect, ENNReal.ofReal |(L x).det| * (ENNReal.ofReal π * G (q (X (Φ x)), t (X (Φ x)))) ∂volume
  refine (lintegral_congr_ae ?_).trans (c.trans (setLIntegral_congr_fun mR fun p h => ?_))
  --> ⊢ (fun x => G (q x, t x)) =ᵐ[volume] fun a => G (q (X (a.ofLp 2, a.ofLp 0 ^ 2 + a.ofLp 1 ^ 2)), t (X (a.ofLp 2, a.ofLp 0 ^ 2 + a.ofLp 1 ^ 2)))
  · filter_upwards [(PiLp.volume_preserving_ofLp (Fin 3)).quasiMeasurePreserving.ae (Measure.ae_eval_ne (fun _ => volume) 0 0)] with x (hx : x 0 ≠ 0)
    --> x : Space;  hx : x.ofLp 0 ≠ 0
    --> ⊢ G (q x, t x) = G (q (X (x.ofLp 2, x.ofLp 0 ^ 2 + x.ofLp 1 ^ 2)), t (X (x.ofLp 2, x.ofLp 0 ^ 2 + x.ofLp 1 ^ 2)))
    rw [← E, li _ (mem x (by positivity))]
  --> p : ℝ × ℝ;  h : p ∈ Rect
  --> ⊢ ENNReal.ofReal |(L p).det| * (ENNReal.ofReal π * G (q (X (Φ p)), t (X (Φ p)))) = …
  have := h.1.1
  --> this : 0 < p.1
  simp only [li p h, L2 p h, ← mul_assoc, ← ENNReal.ofReal_mul' pi_pos.le]
  --> ⊢ ENNReal.ofReal (|vol R p.1 p.2 / π| * π) * G p = ENNReal.ofReal (vol R p.1 p.2) * G p
  rw [abs_of_nonneg (by unfold vol; positivity), div_mul_cancel₀ _ pi_ne_zero]

lemma Chart.int {R q t} (C : Chart R q t) {G : ℝ × ℝ → ℝ} (i : IntegrableOn G Rect) :
    Integrable (fun x => G (q x, t x) / vol R (q x) (t x)) ∧ ∫ x, G (q x, t x) / vol R (q x) (t x) = ∫ a in 0..1, ∫ b in -1..1, G (a, b) := by
  have R0 := C.R0; have := C.cq; have := C.ct
  --> R0 : 0 < R;  this✝ : Continuous q;  this : Continuous t
  have mv : Measurable fun x => ENNReal.ofReal (vol R (q x) (t x))⁻¹ := by unfold vol; /-> ⊢ Measurable fun x => ENNReal.ofReal (2 * π * R ^ 3 * ((1 + q x) ^ 3 * ((1 + q x * t x) * (1 - q x * t x)) ^ 4 / (64 * q x ^ 4 * (1 + q x * t x ^ 2) ^ 5)))⁻¹ -/ fun_prop
  have mp : MeasurePreserving (fun x => (q x, t x)) (volume.withDensity fun x => .ofReal (vol R (q x) (t x))⁻¹) (volume.restrict Rect) := by
    refine ⟨by fun_prop, Measure.ext_of_lintegral _ fun G m => ?_⟩
    --> i : IntegrableOn G✝ Rect volume;  G : ℝ × ℝ → ℝ≥0∞;  m : Measurable G
    --> ⊢ ∫⁻ (a : ℝ × ℝ), G a ∂Measure.map (fun x => (q x, t x)) … = ∫⁻ (a : ℝ × ℝ) in Rect, G a
    rw [lintegral_map m (by fun_prop), lintegral_withDensity_eq_lintegral_mul _ mv (by fun_prop)]
    --> ⊢ ∫⁻ (a : Space), ((fun x => …) * fun a => G (q a, t a)) a ∂volume = ∫⁻ (a : ℝ × ℝ) in Rect, G a
    refine (C.lint (G := fun p => .ofReal (vol R p.1 p.2)⁻¹ * G p) (by unfold vol; fun_prop)).trans (setLIntegral_congr_fun (measurableSet_Ioo.prod measurableSet_Ioo) ?_)
    --> ⊢ EqOn (fun p => ENNReal.ofReal (vol R p.1 p.2) * (ENNReal.ofReal (vol R p.1 p.2)⁻¹ * G p)) G Rect
    rintro p ⟨⟨a, b⟩, c, d⟩
    --> p : ℝ × ℝ;  a : 0 < p.1;  b : p.1 < 1;  c : -1 < p.2;  d : p.2 < 1
    --> ⊢ (fun p => ENNReal.ofReal (vol R p.1 p.2) * (ENNReal.ofReal (vol R p.1 p.2)⁻¹ * G p)) p = G p
    have : 0 < (1 + p.1 * p.2) * (1 - p.1 * p.2) := mul_pos (by nlinarith) (by nlinarith)
    have : 0 < vol R p.1 p.2 := by unfold vol; /-> ⊢ 0 < 2 * π * R ^ 3 * ((1 + p.1) ^ 3 * ((1 + p.1 * p.2) * (1 - p.1 * p.2)) ^ 4 / (64 * p.1 ^ 4 * (1 + p.1 * p.2 ^ 2) ^ 5)) -/ positivity
    simp only [← mul_assoc, ← ENNReal.ofReal_mul this.le, mul_inv_cancel₀ this.ne']; /-> ⊢ ENNReal.ofReal 1 * G p = G p -/ simp
  have e (x) : (ENNReal.ofReal (vol R (q x) (t x))⁻¹).toReal • G (q x, t x) = G (q x, t x) / vol R (q x) (t x) := by
    have := C.q0 x
    --> this : 0 < q x
    rw [ENNReal.toReal_ofReal (by unfold vol; positivity), smul_eq_mul, inv_mul_eq_div]
  simp only [← e]
  --> ⊢ Integrable (fun x => (ENNReal.ofReal (vol R (q x) (t x))⁻¹).toReal • G (q x, t x)) volume ∧ ∫ (x : Space), (ENNReal.ofReal (vol R (q x) (t x))⁻¹).toReal • G (q x, t x) = …
  refine ⟨(integrable_withDensity_iff_integrable_smul' mv (.of_forall fun _ => ENNReal.ofReal_lt_top)).1 (mp.integrable_comp_of_integrable i), ?_⟩
  --> ⊢ ∫ (x : Space), (ENNReal.ofReal (vol R (q x) (t x))⁻¹).toReal • G (q x, t x) = ∫ (a : ℝ) in 0..1, ∫ (b : ℝ) in -1..1, G (a, b)
  rw [← integral_withDensity_eq_integral_toReal_smul mv (.of_forall fun _ => ENNReal.ofReal_lt_top), ← integral_map (f := G) mp.aemeasurable (mp.map_eq ▸ i.1), mp.map_eq,
    Measure.volume_eq_prod, setIntegral_prod _ i]
  --> ⊢ ∫ (x : ℝ) in Ioo 0 1, ∫ (y : ℝ) in Ioo (-1) 1, G (x, y) = ∫ (a : ℝ) in 0..1, ∫ (b : ℝ) in -1..1, G (a, b)
  simp [intervalIntegral.integral_of_le, integral_Ioc_eq_integral_Ioo]

lemma Chart.pole {R q t} (C : Chart R q t) {s : ℝ} (hs : s = 1 ∨ s = -1) :
    ∫ x, q x / (1 + q x) ^ 2 / (1 - s * (q x * t x)) / vol R (q x) (t x) = 1 / 2 := by
  let G (p : ℝ × ℝ) := p.1 / (1 + p.1) ^ 2 / (1 - s * (p.1 * p.2))
  have pos {a b : ℝ} (h : a ∈ Ioo 0 1) (h' : b ∈ Icc (-1) 1) : 0 < 1 - s * (a * b) := by
    rcases hs with rfl | rfl <;> nlinarith [h.1, h.2, h'.1, h'.2]
  have G0 {a b : ℝ} (h : a ∈ Ioo 0 1) (h' : b ∈ Icc (-1) 1) : 0 ≤ G (a, b) := by have := pos h h'; have := h.1; /-> this✝ : 0 < 1 - s * (a * b);  this : 0 < a -/ positivity
  have cG {a : ℝ} (h : a ∈ Ioo 0 1) : ContinuousOn (fun b => G (a, b)) (Icc (-1) 1) := (continuousOn_const (c := a / (1 + a) ^ 2)).div (by fun_prop) fun b hb => (pos h hb).ne'
  let H (a : ℝ) := ((1 - a) * log (1 - a) - (1 - a) * log (1 + a) - 2) / (2 * (1 + a))
  have cH : ContinuousOn H (Icc 0 1) := by
    refine .div (.sub (.sub (continuous_mul_log.comp (f := fun a => 1 - a) (by fun_prop)).continuousOn (.mul (by fun_prop) (.log (by fun_prop) ?_))) (by fun_prop)) (by fun_prop) ?_ <;>
      intro a h <;> linarith [h.1]
  have dH (a : ℝ) (h : a ∈ Ioo 0 1) : HasDerivAt H (∫ b in -1..1, G (a, b)) a := by
    have a0 := h.1; have a1 := sub_pos.2 h.2
    --> a0 : 0 < a;  a1 : 0 < 1 - a
    rw [intervalIntegral.integral_eq_sub_of_hasDerivAt (f := fun b => -s / (1 + a) ^ 2 * log (1 - s * (a * b))) _ ((cG h).intervalIntegrable_of_Icc (by simp))]
    --> ⊢ HasDerivAt H (-s / (1 + a) ^ 2 * log (1 - s * (a * 1)) - -s / (1 + a) ^ 2 * log (1 - s * (a * -1))) a
    · have d := (hasDerivAt_id' a).const_sub 1; have e := (hasDerivAt_id' a).const_add 1
      --> d : HasDerivAt (fun x => 1 - x) (-1) a;  e : HasDerivAt (fun x => 1 + x) 1 a
      refine ((((d.fun_mul (d.log a1.ne')).fun_sub (d.fun_mul (e.log (by positivity)))).sub_const 2).fun_div (e.const_mul 2) (by positivity)).congr_deriv ?_
      --> ⊢ ((-1 * log (1 - a) + (1 - a) * (-1 / (1 - a)) - (-1 * log (1 + a) + (1 - a) * (1 / (1 + a)))) * (2 * (1 + a)) - ((1 - a) * log (1 - a) - (1 - a) * log (1 + a) - 2) * (2 * 1)) / (2 * (1 + a)) ^ 2 = … - …
      rcases hs with rfl | rfl <;> simp only [mul_one, one_mul, mul_neg, neg_mul, neg_neg, sub_neg_eq_add] <;> field_simp <;> ring
    --> ⊢ ∀ x ∈ uIcc (-1) 1, HasDerivAt (fun b => -s / (1 + a) ^ 2 * log (1 - s * (a * b))) (G (a, x)) x
    intro b hb
    --> b : ℝ;  hb : b ∈ uIcc (-1) 1
    --> ⊢ HasDerivAt (fun b => -s / (1 + a) ^ 2 * log (1 - s * (a * b))) (G (a, b)) b
    refine ((((((hasDerivAt_id' b).const_mul a).const_mul s).const_sub 1).log (pos h (by simpa using hb)).ne').const_mul _).congr_deriv ?_
    --> ⊢ -s / (1 + a) ^ 2 * (-(s * (a * 1)) / (1 - s * (a * b))) = G (a, b)
    simp only [G]; /-> ⊢ -s / (1 + a) ^ 2 * (-(s * (a * 1)) / (1 - s * (a * b))) = a / (1 + a) ^ 2 / (1 - s * (a * b)) -/ rcases hs with rfl | rfl <;> ring
  have iH := intervalIntegral.integrableOn_deriv_of_nonneg cH dH fun a h => intervalIntegral.integral_nonneg (by simp) fun b => G0 h
  --> iH : IntegrableOn (fun x => ∫ (b : ℝ) in -1..1, G (x, b)) (Ioc 0 1) volume
  have i : IntegrableOn G Rect := by
    rw [IntegrableOn, Measure.volume_eq_prod, ← Measure.prod_restrict, integrable_prod_iff (Measurable.aestronglyMeasurable (by fun_prop))]
    --> ⊢ (∀ᵐ (x : ℝ) ∂volume.restrict (Ioo 0 1), Integrable (fun y => G (x, y)) (volume.restrict (Ioo (-1) 1))) ∧ Integrable (fun x => ∫ (y : ℝ) in Ioo (-1) 1, ‖G (x, y)‖) (volume.restrict (Ioo 0 1))
    refine ⟨ae_restrict_of_forall_mem measurableSet_Ioo fun a h => (cG h).integrableOn_Icc.mono_set Ioo_subset_Icc_self,
      (iH.mono_set Ioo_subset_Ioc_self).congr_fun (fun a h => ?_) measurableSet_Ioo⟩
    --> a : ℝ;  h : a ∈ Ioo 0 1
    --> ⊢ (fun x => ∫ (b : ℝ) in -1..1, G (x, b)) a = ∫ (y : ℝ) in Ioo (-1) 1, ‖G (a, y)‖
    dsimp only; rw [intervalIntegral.integral_of_le (by simp), integral_Ioc_eq_integral_Ioo]
    --> ⊢ ∫ (t : ℝ) in Ioo (-1) 1, G (a, t) ∂volume = ∫ (y : ℝ) in Ioo (-1) 1, ‖G (a, y)‖
    exact setIntegral_congr_fun measurableSet_Ioo fun b hb => (norm_of_nonneg (G0 h (Ioo_subset_Icc_self hb))).symm
  refine (C.int i).2.trans ?_
  --> ⊢ ∫ (a : ℝ) in 0..1, ∫ (b : ℝ) in -1..1, G (a, b) = 1 / 2
  rw [intervalIntegral.integral_eq_sub_of_hasDerivAt_of_le zero_le_one cH dH ((intervalIntegrable_iff_integrableOn_Ioc_of_le zero_le_one).2 iH)]
  --> ⊢ H 1 - H 0 = 1 / 2
  norm_num [H]

abbrev II : Set ℝ := Icc (-1) 1

lemma inverse {P D : ℝ → ℝ} (cd : ContDiff ℝ 2 P) (dP : ∀ x, HasDerivAt P (D x) x) (n : ∀ x ∈ II, D x ≠ 0) {a : ℝ} (a1 : a < 1) (h0 : P (-1) = a) (h1 : P 1 = 1) :
    ∃ Y : ℝ → ℝ, (∀ y ∈ II, P y ∈ Icc a 1 ∧ Y (P y) = y) ∧ ∀ v ∈ Icc a 1, Y v ∈ II ∧ P (Y v) = v ∧ ContDiffAt ℝ 2 Y v := by
  have cD : Continuous D := (funext fun x => (dP x).deriv) ▸ cd.continuous_deriv (by simp)
  obtain ⟨d, d0, hd⟩ := isCompact_Icc.exists_thickening_subset_open (isOpen_ne_fun cD continuous_const) n
  --> d : ℝ;  d0 : 0 < d;  hd : Metric.thickening d (Icc (-1) 1) ⊆ {y | D y ≠ 0}
  have sub := Metric.self_subset_thickening d0 II
  --> sub : II ⊆ Metric.thickening d II
  have inj : InjOn P (Metric.thickening d II) := fun x hx y hy e => by
    --> x : ℝ;  hx : x ∈ Metric.thickening d II;  y : ℝ;  hy : y ∈ Metric.thickening d II;  e : P x = P y
    --> ⊢ x = y
    by_contra ne
    --> ne : ¬x = y  ⊢ False
    wlog h : x < y generalizing x y
    --> this : ∀ x ∈ Metric.thickening d II, ∀ y ∈ Metric.thickening d II, P x = P y → ¬x = y → x < y → False
    --> h : ¬x < y
    · exact this y hy x hx e.symm (Ne.symm ne) (by grind)
    --> h : x < y
    obtain ⟨z, hz, e⟩ := exists_hasDerivAt_eq_zero h cd.continuous.continuousOn e fun x _ => dP x
    --> z : ℝ;  hz : z ∈ Ioo x y;  e : D z = 0
    exact hd (((convex_Icc _ _).thickening d).ordConnected.out hx hy (Ioo_subset_Icc_self hz)) e
  have li := inj.leftInvOn_invFunOn
  --> li : LeftInvOn (Function.invFunOn P (Metric.thickening d II)) P (Metric.thickening d II)
  have mono := (cd.continuous.continuousOn.strictMonoOn_of_injOn_Icc (by simp) (by linarith) (inj.mono sub)).monotoneOn
  --> mono : MonotoneOn P (Icc (-1) 1)
  refine ⟨_, fun y hy => ⟨⟨h0.ge.trans (mono (by simp) hy hy.1), (mono hy (by simp) hy.2).trans h1.le⟩, li (sub hy)⟩, fun v hv => ?_⟩
  --> v : ℝ;  hv : v ∈ Icc a 1
  --> ⊢ Function.invFunOn P (Metric.thickening d II) v ∈ II ∧ P (Function.invFunOn P (Metric.thickening d II) v) = v ∧ ContDiffAt ℝ 2 (Function.invFunOn P (Metric.thickening d II)) v
  obtain ⟨y, hy, rfl⟩ := intermediate_value_Icc (show (-1:ℝ) ≤ 1 by simp) cd.continuous.continuousOn (show v ∈ _ by rwa [h0, h1])
  --> y : ℝ;  hy : y ∈ Icc (-1) 1;  hv : P y ∈ Icc a 1
  --> ⊢ Function.invFunOn P (Metric.thickening d II) (P y) ∈ II ∧ P (Function.invFunOn P (Metric.thickening d II) (P y)) = P y ∧ ContDiffAt ℝ 2 … (P y)
  rw [li (sub hy)]; refine ⟨hy, rfl, ?_⟩
  --> ⊢ ContDiffAt ℝ 2 (Function.invFunOn P (Metric.thickening d II)) (P y)
  have f := (dP y).hasFDerivAt_equiv (n y hy)
  --> f : HasFDerivAt P (↑((ContinuousLinearEquiv.unitsEquivAut ℝ) (Units.mk0 (D y) ⋯))) y
  exact (cd.contDiffAt.to_localInverse f (by simp)).congr_of_eventuallyEq
    ((cd.contDiffAt.hasStrictFDerivAt' f (by simp)).localInverse_unique (eventually_of_mem (Metric.isOpen_thickening.mem_nhds (sub hy)) li))
end
end

section
open MeasureTheory Real Filter Topology Set
open Polynomial.Chebyshev (T U)
noncomputable section

/-! ## Weighted Chebyshev norms, and the error of a quadrature rule -/

structure Alg {X : Type} (P : (X → ℝ) → ℝ → Prop) : Prop where
  const : ∀ c, P (fun _ => c) |c|
  add : ∀ {f g A B}, P f A → P g B → P (fun x => f x + g x) (A + B)
  mul : ∀ {f g A B}, P f A → P g B → P (fun x => f x * g x) (A * B)
  nn : ∀ {f A}, P f A → 0 ≤ A
  mono : ∀ {f A B}, P f A → A ≤ B → P f B

namespace Alg
variable {X : Type} {P : (X → ℝ) → ℝ → Prop} (h : Alg P)
include h
lemma pos {c : ℝ} (c0 : 0 ≤ c) : P (fun _ => c) c := by simpa [abs_of_nonneg c0] using h.const c
lemma neg : P (fun _ => -1) 1 := by simpa using h.const (-1)
lemma congr {f g A B} (a : P f A) (e : ∀ x, g x = f x) (l : A ≤ B) : P g B := funext e ▸ h.mono a l
lemma pow {f A} {n : ℕ} (a : P f A) : P (fun x => f x ^ n) (A ^ n) := by
  induction n with
  --> ⊢ P (fun x => f x ^ 0) (A ^ 0)
  | zero => simpa using h.const 1
  --> ih : P (fun x => f x ^ n) (A ^ n)  ⊢ P (fun x => f x ^ (n + 1)) (A ^ (n + 1))
  | succ n ih => simpa only [pow_succ] using h.mul ih a
lemma sum {f : ℕ → X → ℝ} {A : ℕ → ℝ} {n : ℕ} (a : ∀ i, P (f i) (A i)) : P (fun x => ∑ i ∈ Finset.range n, f i x) (∑ i ∈ Finset.range n, A i) := by
  induction n with
  --> ⊢ P (fun x => ∑ i ∈ Finset.range 0, f i x) (∑ i ∈ Finset.range 0, A i)
  | zero => simpa using h.const 0
  --> ih : P (fun x => ∑ i ∈ Finset.range n, f i x) (∑ i ∈ Finset.range n, A i)
  --> ⊢ P (fun x => ∑ i ∈ Finset.range (n + 1), f i x) (∑ i ∈ Finset.range (n + 1), A i)
  | succ n ih => simpa only [Finset.sum_range_succ] using h.add ih (a n)
/-- The norm of a divided difference. -/
lemma divide {u : X → ℝ} {A M s : ℝ} (a : P u A) (hs : s = 1 ∨ s = -1) (G : ℝ → X → ℝ)
    (H : ∀ Q : (X × Bool → ℝ) → ℝ → Prop, Alg Q → (∀ {f B}, P f B → Q (fun y => f y.1) B) → ∀ v, Q v (A + 2) → Q (fun y => G (v y) y.1) M) :
    ∃ d, P d M ∧ ∀ y, G (u y) y = G s y + (1 - s * u y) * d y := by
  have s1 : |s| = 1 := by rcases hs with rfl | rfl <;> simp
  have A0 := h.nn a
  --> A0 : 0 ≤ A
  let Q (f : X × Bool → ℝ) (M : ℝ) := ∃ d B C, P (fun y => f (y, false)) B ∧ P d C ∧ (∀ y, f (y, true) = f (y, false) + (1 - s * u y) * d y) ∧ B + (1 + A) * C ≤ M
  have lift {f B} (b : P f B) : Q (fun y => f y.1) B := ⟨_, _, _, b, h.const 0, by simp, by simp⟩
  have alg : Alg Q := by
    refine ⟨fun c => lift (h.const c), ?_, ?_, ?_, ?_⟩
    --> ⊢ ∀ {f g : X × Bool → ℝ} {A B : ℝ}, Q f A → Q g B → Q (fun x => f x + g x) (A + B)
    · rintro f g _ _ ⟨d, B, C, b, c, e, l⟩ ⟨d', B', C', b', c', e', l'⟩
      --> f g : X × Bool → ℝ;  d : X → ℝ;  B C : ℝ;  b : P (fun y => f (y, false)) B;  c : P d C
      --> e : ∀ (y : X), f (y, true) = f (y, false) + (1 - s * u y) * d y;  l : B + (1 + A) * C ≤ A✝
      --> d' : X → ℝ;  B' C' : ℝ;  b' : P (fun y => g (y, false)) B';  c' : P d' C'
      --> e' : ∀ (y : X), g (y, true) = g (y, false) + (1 - s * u y) * d' y;  l' : B' + (1 + A) * C' ≤ B✝
      --> ⊢ Q (fun x => f x + g x) (A✝ + B✝)
      exact ⟨_, _, _, h.add b b', h.add c c', fun y => by simp only [e, e']; ring, by linarith⟩
    --> ⊢ ∀ {f g : X × Bool → ℝ} {A B : ℝ}, Q f A → Q g B → Q (fun x => f x * g x) (A * B)
    · rintro f g _ _ ⟨d, B, C, b, c, e, l⟩ ⟨d', B', C', b', c', e', l'⟩
      --> f g : X × Bool → ℝ;  d : X → ℝ;  B C : ℝ;  b : P (fun y => f (y, false)) B;  c : P d C
      --> e : ∀ (y : X), f (y, true) = f (y, false) + (1 - s * u y) * d y;  l : B + (1 + A) * C ≤ A✝
      --> d' : X → ℝ;  B' C' : ℝ;  b' : P (fun y => g (y, false)) B';  c' : P d' C'
      --> e' : ∀ (y : X), g (y, true) = g (y, false) + (1 - s * u y) * d' y;  l' : B' + (1 + A) * C' ≤ B✝
      --> ⊢ Q (fun x => f x * g x) (A✝ * B✝)
      have := h.nn b; have := h.nn c; have := h.nn b'; have := h.nn c'
      --> this✝² : 0 ≤ B;  this✝¹ : 0 ≤ C;  this✝ : 0 ≤ B';  this : 0 ≤ C'
      exact ⟨_, _, _, h.mul b b', h.add (h.add (h.mul b c') (h.mul b' c)) (h.mul (h.add (h.const 1) (h.mul (h.const (-s)) a)) (h.mul c c')),
        fun y => by simp only [e, e']; ring, le_trans (le_of_eq (by simp [s1]; ring)) (mul_le_mul l l' (by positivity) (le_trans (by positivity) l))⟩
    --> ⊢ ∀ {f : X × Bool → ℝ} {A : ℝ}, Q f A → 0 ≤ A
    · rintro f _ ⟨d, B, C, b, c, e, l⟩; have := h.nn b; have := h.nn c; /-> f : X × Bool → ℝ;  d : X → ℝ;  B C : ℝ;  b : P (fun y => f (y, false)) B;  c : P d C;  e : ∀ (y : X), f (y, true) = f (y, false) + (1 - s * u y) * d y;  l : B + (1 + A) * C ≤ A✝;  this✝ : 0 ≤ B;  this : 0 ≤ C  ⊢ 0 ≤ A✝ -/ exact le_trans (by positivity) l
    --> ⊢ ∀ {f : X × Bool → ℝ} {A B : ℝ}, Q f A → A ≤ B → Q f B
    · rintro f _ _ ⟨d, B, C, b, c, e, l⟩ m; /-> f : X × Bool → ℝ;  d : X → ℝ;  B C : ℝ;  b : P (fun y => f (y, false)) B;  c : P d C;  e : ∀ (y : X), f (y, true) = f (y, false) + (1 - s * u y) * d y;  l : B + (1 + A) * C ≤ A✝;  m : A✝ ≤ B✝  ⊢ Q f B✝ -/ exact ⟨d, B, C, b, c, e, l.trans m⟩
  obtain ⟨d, B, C, b, c, e, l⟩ := H Q alg lift (fun y => cond y.2 (u y.1) s)
    ⟨_, _, _, h.const s, h.const (-s), fun y => by rcases hs with rfl | rfl <;> simp, by simp [s1]; /-> ⊢ 1 + (1 + A) ≤ A + 2 -/ linarith⟩
  --> d : X → ℝ;  B C : ℝ;  b : P (fun y => (fun y => G (bif y.2 then u y.1 else s) y.1) (y, false)) B
  --> c : P d C
  --> e : ∀ (y : X), (fun y => G (bif y.2 then u y.1 else s) y.1) (y, true) = (fun y => G (bif y.2 then u y.1 else s) y.1) (y, false) + (1 - s * u y) * d y
  --> l : B + (1 + A) * C ≤ M
  exact ⟨d, h.mono c (by nlinarith [h.nn b, h.nn c]), e⟩
end Alg

/-- The `a`th derivative of the Chebyshev polynomial `T n`. -/
def TD (a n : ℕ) (x : ℝ) : ℝ := (Polynomial.derivative^[a] (T ℝ n)).eval x
@[fun_prop] lemma TD_ct (a n) : Continuous (TD a n) := Polynomial.continuous _
lemma TD_der (a n x) : HasDerivAt (TD a n) (TD (a + 1) n x) x := by
  unfold TD; rw [Function.iterate_succ_apply']; exact Polynomial.hasDerivAt _ _
lemma TD_cos (n : ℕ) (x) : TD 0 n (cos x) = cos (n * x) := by simp [TD]
lemma TD_le (n) {x} (h : x ∈ Icc (-1) 1) : |TD 0 n x| ≤ 1 := by rw [← cos_arccos h.1 h.2, TD_cos]; /-> ⊢ |cos (↑n * arccos x)| ≤ 1 -/ exact abs_cos_le_one _
lemma TD_cos1 (n : ℕ) (x) : TD 1 n (cos x) * sin x = n * sin (n * x) := by
  have a := (TD_der 0 n _).comp x (hasDerivAt_cos x)
  simp only [Function.comp_def, TD_cos] at a
  linarith [a.unique ((hasDerivAt_id' x).const_mul (n : ℝ)).cos]
lemma TD_cos2 (n : ℕ) (x) : TD 2 n (cos x) * sin x ^ 2 = cos x * TD 1 n (cos x) - n ^ 2 * cos (n * x) := by
  have a := ((TD_der 1 n _).comp x (hasDerivAt_cos x)).fun_mul (hasDerivAt_sin x)
  --> a : HasDerivAt (fun i => (TD 1 n ∘ cos) i * sin i) (TD (1 + 1) n (cos x) * -sin x * sin x + (TD 1 n ∘ cos) x * cos x) x
  simp only [Function.comp_def, TD_cos1] at a
  --> a : HasDerivAt (fun i => ↑n * sin (↑n * i)) (TD (1 + 1) n (cos x) * -sin x * sin x + TD 1 n (cos x) * cos x) x
  linarith [a.unique (((hasDerivAt_id' x).const_mul (n : ℝ)).sin.const_mul (n : ℝ))]

inductive WW (r : ℝ) (n : ℕ) : (ℝ → ℝ) → ℝ → Prop
  | cheb (j : ℕ) : WW r n (TD 0 j) (cosh (j * r))
  | tiny {f M} : ContinuousOn f (Icc (-1) 1) → (∀ x ∈ Icc (-1) 1, |f x| ≤ M / cosh (n * r)) → WW r n f M
  | add {f g A B} : WW r n f A → WW r n g B → WW r n (fun x => f x + g x) (A + B)
  | smul {f A} (c) : WW r n f A → WW r n (fun x => c * f x) (|c| * A)
  | mono {f g A B} : WW r n f A → (∀ x ∈ Icc (-1) 1, g x = f x) → A ≤ B → WW r n g B

namespace WW
variable {r : ℝ} {n : ℕ} {f g : ℝ → ℝ} {A B : ℝ}
lemma ct (h : WW r n f A) : ContinuousOn f (Icc (-1) 1) := by
  induction h with
  --> j : ℕ  ⊢ ContinuousOn (TD 0 j) (Icc (-1) 1)
  | cheb j => fun_prop
  --> a : ContinuousOn f✝ (Icc (-1) 1);  a✝ : ∀ x ∈ Icc (-1) 1, |f✝ x| ≤ M✝ / cosh (↑n * r)
  --> ⊢ ContinuousOn f✝ (Icc (-1) 1)
  | tiny a _ => exact a
  --> a✝¹ : WW r n f✝ A✝;  a✝ : WW r n g✝ B✝;  a : ContinuousOn f✝ (Icc (-1) 1)
  --> b : ContinuousOn g✝ (Icc (-1) 1)  ⊢ ContinuousOn (fun x => f✝ x + g✝ x) (Icc (-1) 1)
  | add _ _ a b => exact a.add b
  --> c : ℝ;  a✝ : WW r n f✝ A✝;  a : ContinuousOn f✝ (Icc (-1) 1)
  --> ⊢ ContinuousOn (fun x => c * f✝ x) (Icc (-1) 1)
  | smul c _ a => exact continuousOn_const.mul a
  --> a✝¹ : WW r n f✝ A✝;  e : ∀ x ∈ Icc (-1) 1, g✝ x = f✝ x;  a✝ : A✝ ≤ B✝
  --> a : ContinuousOn f✝ (Icc (-1) 1)  ⊢ ContinuousOn g✝ (Icc (-1) 1)
  | mono _ e _ a => exact a.congr e
lemma le (h : WW r n f A) {x} (hx : x ∈ Icc (-1) 1) : |f x| ≤ A := by
  induction h with
  --> j : ℕ  ⊢ |TD 0 j x| ≤ cosh (↑j * r)
  | cheb j => exact (TD_le j hx).trans (one_le_cosh _)
  --> a✝ : ContinuousOn f✝ (Icc (-1) 1);  b : ∀ x ∈ Icc (-1) 1, |f✝ x| ≤ M✝ / cosh (↑n * r)  ⊢ |f✝ x| ≤ M✝
  | tiny _ b => exact (le_mul_of_one_le_right (abs_nonneg _) (one_le_cosh _)).trans ((le_div_iff₀ (cosh_pos _)).1 (b x hx))
  --> a✝¹ : WW r n f✝ A✝;  a✝ : WW r n g✝ B✝;  a : |f✝ x| ≤ A✝;  b : |g✝ x| ≤ B✝
  --> ⊢ |(fun x => f✝ x + g✝ x) x| ≤ A✝ + B✝
  | add _ _ a b => exact (abs_add_le _ _).trans (add_le_add a b)
  --> c : ℝ;  a✝ : WW r n f✝ A✝;  a : |f✝ x| ≤ A✝  ⊢ |(fun x => c * f✝ x) x| ≤ |c| * A✝
  | smul c _ a => grw [abs_mul, a]
  --> a✝ : WW r n f✝ A✝;  e : ∀ x ∈ Icc (-1) 1, g✝ x = f✝ x;  l : A✝ ≤ B✝;  a : |f✝ x| ≤ A✝  ⊢ |g✝ x| ≤ B✝
  | mono _ e l a => grw [e x hx, a, l]
lemma nn (h : WW r n f A) : 0 ≤ A := (abs_nonneg _).trans (h.le (x := 0) (by simp))
lemma alg : Alg (WW r n) := by
  have k {g B} (b : WW r n g B) (H : ∀ j : ℕ, WW r n (fun x => TD 0 j x * g x) (cosh (j * r) * B)) {f A} (h : WW r n f A) : WW r n (fun x => f x * g x) (A * B) := by
    induction h with
    --> j : ℕ  ⊢ WW r n (fun x => TD 0 j x * g x) (cosh (↑j * r) * B)
    | cheb j => exact H j
    --> c : ContinuousOn f✝ (Icc (-1) 1);  l : ∀ x ∈ Icc (-1) 1, |f✝ x| ≤ M✝ / cosh (↑n * r)
    --> ⊢ WW r n (fun x => f✝ x * g x) (M✝ * B)
    | tiny c l => exact tiny (c.mul b.ct) fun x hx => by have := b.nn; /-> x : ℝ;  hx : x ∈ Icc (-1) 1;  this : 0 ≤ B  ⊢ |f✝ x * g x| ≤ M✝ * B / cosh (↑n * r) -/ grw [abs_mul, b.le hx, l x hx, div_mul_eq_mul_div]
    --> a✝¹ : WW r n f✝ A✝;  a✝ : WW r n g✝ B✝;  p : WW r n (fun x => f✝ x * g x) (A✝ * B)
    --> q : WW r n (fun x => g✝ x * g x) (B✝ * B)
    --> ⊢ WW r n (fun x => (fun x => f✝ x + g✝ x) x * g x) ((A✝ + B✝) * B)
    | add _ _ p q => simpa only [add_mul] using p.add q
    --> c : ℝ;  a✝ : WW r n f✝ A✝;  p : WW r n (fun x => f✝ x * g x) (A✝ * B)
    --> ⊢ WW r n (fun x => (fun x => c * f✝ x) x * g x) (|c| * A✝ * B)
    | smul c _ p => simpa only [mul_assoc] using p.smul c
    --> a✝ : WW r n f✝ A✝;  e : ∀ x ∈ Icc (-1) 1, g✝ x = f✝ x;  l : A✝ ≤ B✝
    --> p : WW r n (fun x => f✝ x * g x) (A✝ * B)  ⊢ WW r n (fun x => g✝ x * g x) (B✝ * B)
    | mono _ e l p => exact p.mono (fun x hx => by rw [e x hx]) (mul_le_mul_of_nonneg_right l b.nn)
  have c (i j : ℕ) : WW r n (fun x => TD 0 i x * TD 0 j x) (cosh (i * r) * cosh (j * r)) := by
    wlog h : j ≤ i generalizing i j
    --> this : ∀ (i j : ℕ), j ≤ i → WW r n (fun x => TD 0 i x * TD 0 j x) (cosh (↑i * r) * cosh (↑j * r))
    --> h : ¬j ≤ i
    · simpa only [mul_comm] using this j i (by omega)
    --> h : j ≤ i
    refine (((cheb (i + j)).add (cheb (i - j))).smul (1 / 2)).mono (fun x hx => ?_) ?_
    --> x : ℝ;  hx : x ∈ Icc (-1) 1  ⊢ TD 0 i x * TD 0 j x = 1 / 2 * (TD 0 (i + j) x + TD 0 (i - j) x)
    · rw [← cos_arccos hx.1 hx.2]; simp only [TD_cos]; push_cast [h]; rw [add_mul, sub_mul, cos_add, cos_sub]; /-> ⊢ cos (↑i * arccos x) * cos (↑j * arccos x) = 1 / 2 * (cos (↑i * arccos x) * cos (↑j * arccos x) - sin (↑i * arccos x) * sin (↑j * arccos x) + (cos (↑i * arccos x) * cos (↑j * arccos x) + sin (↑i * arccos x) * sin (↑j * arccos x))) -/ ring
    --> ⊢ |1 / 2| * (cosh (↑(i + j) * r) + cosh (↑(i - j) * r)) ≤ cosh (↑i * r) * cosh (↑j * r)
    · push_cast [h]; rw [add_mul, sub_mul, cosh_add, cosh_sub, abs_of_pos (by simp)]; /-> ⊢ 1 / 2 * (cosh (↑i * r) * cosh (↑j * r) + sinh (↑i * r) * sinh (↑j * r) + (cosh (↑i * r) * cosh (↑j * r) - sinh (↑i * r) * sinh (↑j * r))) ≤ cosh (↑i * r) * cosh (↑j * r) -/ linarith
  refine ⟨fun c => by simpa [TD] using (cheb (r := r) (n := n) 0).smul c, add, fun a b => k b (fun j => ?_) a, nn, fun a l => a.mono (fun _ _ => rfl) l⟩
  --> f✝ g✝ : ℝ → ℝ;  a : WW r n f✝ A✝;  b : WW r n g✝ B✝;  j : ℕ
  --> ⊢ WW r n (fun x => TD 0 j x * g✝ x) (cosh (↑j * r) * B✝)
  simpa only [mul_comm] using k (cheb j) (fun i => c i j) b

lemma inv {a : ℝ → ℝ} (h : WW r n a A) (e : WW r n (fun x => 1 - f x * a x) B) (l : B ≤ 0.1) :
    WW r n (fun x => 1 / f x) (1.2 * A) ∧ ∀ x ∈ Icc (-1) 1, f x ≠ 0 := by
  have e := alg.mono e l
  --> e : WW r n (fun x => 1 - f x * a x) 0.1
  have b (x) (hx : x ∈ Icc (-1) 1) : 0.9 ≤ f x * a x := by linarith [(abs_le.1 (e.le hx)).2]
  have z (x) (hx : x ∈ Icc (-1) 1) : f x * a x ≠ 0 := by linarith [b x hx]
  refine ⟨?_, fun x hx => left_ne_zero_of_mul (z x hx)⟩
  --> ⊢ WW r n (fun x => 1 / f x) (1.2 * A)
  have p (j : ℕ) : WW r n (fun x => (1 - (1 - f x * a x) ^ j) / (f x * a x)) 1.15 := by
    induction j with
    --> ⊢ WW r n (fun x => (1 - (1 - f x * a x) ^ 0) / (f x * a x)) 1.15
    | zero => exact (alg.const 0).mono (by simp) (by norm_num)
    --> ih : WW r n (fun x => (1 - (1 - f x * a x) ^ j) / (f x * a x)) 1.15
    --> ⊢ WW r n (fun x => (1 - (1 - f x * a x) ^ (j + 1)) / (f x * a x)) 1.15
    | succ j ih => exact ((alg.const 1).add (alg.mul e ih)).mono (fun x hx => by have := z x hx; generalize f x * a x = v at *; rw [pow_succ]; field_simp; ring) (by norm_num)
  obtain ⟨j, hj⟩ := exists_pow_lt_of_lt_one (x := 0.045 / cosh (n * r)) (y := 0.1) (by positivity) (by norm_num)
  --> j : ℕ;  hj : 0.1 ^ j < 45e-3 / cosh (↑n * r)
  have t : WW r n (fun x => (1 - f x * a x) ^ j / (f x * a x)) 0.05 :=
    tiny ((e.ct.pow j).div ((continuousOn_const (c := 1).sub e.ct).congr fun x _ => by simp) z) fun x hx => by
      --> x : ℝ;  hx : x ∈ Icc (-1) 1  ⊢ |(1 - f x * a x) ^ j / (f x * a x)| ≤ 5e-2 / cosh (↑n * r)
      grw [abs_div, abs_pow, e.le hx, hj.le, ← (b x hx).trans (le_abs_self _)]; /-> ⊢ 45e-3 / cosh (↑n * r) / 0.9 ≤ 5e-2 / cosh (↑n * r) -/ exact le_of_eq (by ring)
  refine (alg.mul ((p j).add t) h).mono (fun x hx => ?_) (by linarith)
  --> x : ℝ;  hx : x ∈ Icc (-1) 1
  --> ⊢ 1 / f x = ((1 - (1 - f x * a x) ^ j) / (f x * a x) + (1 - f x * a x) ^ j / (f x * a x)) * a x
  obtain ⟨u, v⟩ := mul_ne_zero_iff.1 (z x hx); field_simp; /-> u : f x ≠ 0;  v : a x ≠ 0  ⊢ 1 = 1 - (1 - f x * a x) ^ j + (1 - f x * a x) ^ j -/ ring

lemma der (a j : ℕ) : WW r n (TD a j) ((j ^ 2) ^ a * cosh (j * r)) := by
  have m {i j : ℕ} (h : i ≤ j) : cosh (i * r) ≤ cosh (j * r) := cosh_le_cosh.2 (by simp only [abs_mul, Nat.abs_cast]; /-> i : ℕ;  h : i ≤ j  ⊢ ↑i * |r| ≤ ↑j * |r| -/ gcongr)
  induction a generalizing j with
  --> ⊢ WW r n (TD 0 j) ((↑j ^ 2) ^ 0 * cosh (↑j * r))
  | zero => simpa using cheb j
  | succ a ih =>
    --> ih : ∀ (j : ℕ), WW r n (TD a j) ((↑j ^ 2) ^ a * cosh (↑j * r))
    --> ⊢ WW r n (TD (a + 1) j) ((↑j ^ 2) ^ (a + 1) * cosh (↑j * r))
    have u (i : ℕ) (h : i ≤ j) : WW r n (fun x => (Polynomial.derivative^[a] (U ℝ (i - 1))).eval x) (i * ((j ^ 2) ^ a * cosh (j * r))) := by
      have t {i} (h : i ≤ j) : WW r n (TD a i) ((j ^ 2) ^ a * cosh (j * r)) := alg.mono (ih i) (by grw [m h]; /-> h✝ : i✝ ≤ j  ⊢ (↑i ^ 2) ^ a * cosh (↑j * r) ≤ (↑j ^ 2) ^ a * cosh (↑j * r) -/ gcongr)
      induction i using Nat.twoStepInduction with
      --> h : 0 ≤ j
      --> ⊢ WW r n (fun x => Polynomial.eval x ((⇑Polynomial.derivative)^[a] (U ℝ (↑0 - 1)))) (↑0 * ((↑j ^ 2) ^ a * cosh (↑j * r)))
      | zero => simpa using alg.const 0
      --> h : 1 ≤ j
      --> ⊢ WW r n (fun x => Polynomial.eval x ((⇑Polynomial.derivative)^[a] (U ℝ (↑1 - 1)))) (↑1 * ((↑j ^ 2) ^ a * cosh (↑j * r)))
      | one => exact (t j.zero_le).mono (by simp [TD]) (by simp)
      | more i p _ =>
        --> p : i ≤ j → WW r n (fun x => Polynomial.eval x ((⇑Polynomial.derivative)^[a] (U ℝ (↑i - 1)))) (↑i * ((↑j ^ 2) ^ a * cosh (↑j * r)))
        --> a✝ : i + 1 ≤ j → WW r n (fun x => Polynomial.eval x ((⇑Polynomial.derivative)^[a] (U ℝ (↑(i + 1) - 1)))) (↑(i + 1) * ((↑j ^ 2) ^ a * cosh (↑j * r)))
        --> h : i + 2 ≤ j
        --> ⊢ WW r n (fun x => Polynomial.eval x ((⇑Polynomial.derivative)^[a] (U ℝ (↑(i + 2) - 1)))) (↑(i + 2) * ((↑j ^ 2) ^ a * cosh (↑j * r)))
        refine (((t (i := i + 1) (by omega)).add (t (i := i + 1) (by omega))).add (p (by omega))).mono (fun x _ => ?_) (by push_cast; /-> ⊢ (↑j ^ 2) ^ a * cosh (↑j * r) + (↑j ^ 2) ^ a * cosh (↑j * r) + ↑i * ((↑j ^ 2) ^ a * cosh (↑j * r)) ≤ (↑i + 2) * ((↑j ^ 2) ^ a * cosh (↑j * r)) -/ linarith)
        --> x : ℝ;  x✝ : x ∈ Icc (-1) 1
        --> ⊢ … = TD a (i + 1) x + TD a (i + 1) x + Polynomial.eval x ((⇑Polynomial.derivative)^[a] (U ℝ (↑i - 1)))
        rw [show ((i + 2 : ℕ) : ℤ) - 1 = i - 1 + 2 by omega, Polynomial.Chebyshev.U_eq_two_mul_T_add_U, two_mul, show (i : ℤ) - 1 + 2 = i + 1 by omega]
        --> ⊢ Polynomial.eval x ((⇑Polynomial.derivative)^[a] (T ℝ (↑i + 1) + T ℝ (↑i + 1) + U ℝ (↑i - 1))) = …
        simp [TD, iterate_map_add]
    refine ((u j le_rfl).smul j).mono (fun x _ => ?_) (le_of_eq (by simp; /-> ⊢ ↑j * (↑j * ((↑j ^ 2) ^ a * cosh (↑j * r))) = (↑j ^ 2) ^ (a + 1) * cosh (↑j * r) -/ ring))
    --> x : ℝ;  x✝ : x ∈ Icc (-1) 1
    --> ⊢ TD (a + 1) j x = ↑j * Polynomial.eval x ((⇑Polynomial.derivative)^[a] (U ℝ (↑j - 1)))
    simp [TD, Polynomial.Chebyshev.T_derivative_eq_U]

lemma err {K : ℝ → ℝ} {C D : ℝ} {m : ℕ} {w x : ℕ → ℝ} (cK : Continuous K) (bK : ∀ y, |K y| ≤ C) (hx : ∀ i, x i ∈ Icc (-1) 1) (hw : ∑ i ∈ Finset.range m, |w i| ≤ D)
    (H : ∀ j < n, |(∫ y in -1..1, K y * TD 0 j y) - ∑ i ∈ Finset.range m, w i * TD 0 j (x i)| ≤ (2 * C + D) * (cosh (j * r) / cosh (n * r))) (h : WW r n f A) :
    |(∫ y in -1..1, K y * f y) - ∑ i ∈ Finset.range m, w i * f (x i)| ≤ (2 * C + D) * (A / cosh (n * r)) := by
  have C0 := (abs_nonneg _).trans (bK 0)
  --> C0 : 0 ≤ C
  have D0 : 0 ≤ D := le_trans (by positivity) hw
  have s {f : ℝ → ℝ} {M} (b : ∀ x ∈ Icc (-1) 1, |f x| ≤ M) : |(∫ y in -1..1, K y * f y) - ∑ i ∈ Finset.range m, w i * f (x i)| ≤ (2 * C + D) * M := by
    have M0 := (abs_nonneg _).trans (b 0 (by simp))
    --> M0 : 0 ≤ M
    have p := intervalIntegral.norm_integral_le_of_norm_le_const (a := -1) (b := 1) (f := fun y => K y * f y) (C := C * M) fun y hy => by
      --> y : ℝ;  hy : y ∈ uIoc (-1) 1  ⊢ ‖K y * f y‖ ≤ C * M
      grw [norm_eq_abs, abs_mul, bK, b y (by simpa using uIoc_subset_uIcc hy)]
    --> p : ‖∫ (x : ℝ) in -1..1, K x * f x‖ ≤ C * M * |1 - -1|
    have q : ∑ i ∈ Finset.range m, |w i * f (x i)| ≤ D * M := by
      grw [← hw, Finset.sum_mul]; /-> ⊢ ∑ i ∈ Finset.range m, |w i * f (x i)| ≤ ∑ i ∈ Finset.range m, |w i| * M -/ exact Finset.sum_le_sum fun i _ => by grw [abs_mul, b _ (hx i)]
    grw [abs_sub, Finset.abs_sum_le_sum_abs]; norm_num at p; /-> p : |∫ (x : ℝ) in -1..1, K x * f x| ≤ C * M * 2  ⊢ |∫ (y : ℝ) in -1..1, K y * f y| + ∑ i ∈ Finset.range m, |w i * f (x i)| ≤ (2 * C + D) * M -/ linarith
  induction h with
  | cheb j =>
    --> j : ℕ
    --> ⊢ |(∫ (y : ℝ) in -1..1, K y * TD 0 j y) - ∑ i ∈ Finset.range m, w i * TD 0 j (x i)| ≤ (2 * C + D) * (cosh (↑j * r) / cosh (↑n * r))
    rcases lt_or_ge j n with l | l; /-> l : j < n -/ exact H j l
    --> l : n ≤ j
    exact s fun x hx => (TD_le j hx).trans ((one_le_div (cosh_pos _)).2 (cosh_le_cosh.2 (by simp only [abs_mul, Nat.abs_cast]; /-> hx✝ : ∀ (i : ℕ), x✝ i ∈ Icc (-1) 1;  H : ∀ j < n, |… - ∑ i ∈ Finset.range m, w i * TD 0 j (x✝ i)| ≤ …;  s : ∀ {f : ℝ → ℝ} {M : ℝ}, (∀ x ∈ Icc (-1) 1, |f x| ≤ M) → |(∫ (y : ℝ) in -1..1, K y * f y) - ∑ i ∈ Finset.range m, w i * f (x✝ i)| ≤ (2 * C + D) * M;  x : ℝ;  hx : x ∈ Icc (-1) 1  ⊢ ↑n * |r| ≤ ↑j * |r| -/ gcongr)))
  --> a✝ : ContinuousOn f✝ (Icc (-1) 1);  b : ∀ x ∈ Icc (-1) 1, |f✝ x| ≤ M✝ / cosh (↑n * r)
  --> ⊢ |(∫ (y : ℝ) in -1..1, K y * f✝ y) - ∑ i ∈ Finset.range m, w i * f✝ (x i)| ≤ (2 * C + D) * (M✝ / cosh (↑n * r))
  | tiny _ b => exact s b
  | add a b p q =>
    --> a : WW r n f✝ A✝;  b : WW r n g✝ B✝
    --> p : |(∫ (y : ℝ) in -1..1, K y * f✝ y) - ∑ i ∈ Finset.range m, w i * f✝ (x i)| ≤ (2 * C + D) * (A✝ / cosh (↑n * r))
    --> q : |(∫ (y : ℝ) in -1..1, K y * g✝ y) - ∑ i ∈ Finset.range m, w i * g✝ (x i)| ≤ (2 * C + D) * (B✝ / cosh (↑n * r))
    --> ⊢ |(∫ (y : ℝ) in -1..1, K y * (fun x => f✝ x + g✝ x) y) - ∑ i ∈ Finset.range m, w i * (fun x => f✝ x + g✝ x) (x i)| ≤ (2 * C + D) * ((A✝ + B✝) / cosh (↑n * r))
    simp only [mul_add (K _), mul_add (w _), Finset.sum_add_distrib]
    --> ⊢ |(∫ (y : ℝ) in -1..1, K y * f✝ y + K y * g✝ y) - (∑ x_1 ∈ Finset.range m, w x_1 * f✝ (x x_1) + ∑ x_1 ∈ Finset.range m, w x_1 * g✝ (x x_1))| ≤ …
    rw [intervalIntegral.integral_add ((cK.continuousOn.fun_mul a.ct).intervalIntegrable_of_Icc (by simp)) ((cK.continuousOn.fun_mul b.ct).intervalIntegrable_of_Icc (by simp))]
    --> ⊢ |((∫ (x : ℝ) in -1..1, K x * f✝ x) + ∫ (x : ℝ) in -1..1, K x * g✝ x) - …| ≤ …
    grw [add_sub_add_comm, abs_add_le, p, q, add_div, mul_add]
  | smul c _ p =>
    --> c : ℝ;  a✝ : WW r n f✝ A✝
    --> p : |(∫ (y : ℝ) in -1..1, K y * f✝ y) - ∑ i ∈ Finset.range m, w i * f✝ (x i)| ≤ (2 * C + D) * (A✝ / cosh (↑n * r))
    --> ⊢ |(∫ (y : ℝ) in -1..1, K y * (fun x => c * f✝ x) y) - ∑ i ∈ Finset.range m, w i * (fun x => c * f✝ x) (x i)| ≤ (2 * C + D) * (|c| * A✝ / cosh (↑n * r))
    simp only [mul_left_comm _ c, intervalIntegral.integral_const_mul, ← Finset.mul_sum, ← mul_sub, abs_mul]
    --> ⊢ |c| * |(∫ (x : ℝ) in -1..1, K x * f✝ x) - ∑ i ∈ Finset.range m, w i * f✝ (x i)| ≤ …
    grw [p]; /-> ⊢ |c| * ((2 * C + D) * (A✝ / cosh (↑n * r))) ≤ (2 * C + D) * (|c| * A✝ / cosh (↑n * r)) -/ exact le_of_eq (by ring)
  | mono _ e l p =>
    --> a✝ : WW r n f✝ A✝;  e : ∀ x ∈ Icc (-1) 1, g✝ x = f✝ x;  l : A✝ ≤ B✝
    --> p : |(∫ (y : ℝ) in -1..1, K y * f✝ y) - ∑ i ∈ Finset.range m, w i * f✝ (x i)| ≤ (2 * C + D) * (A✝ / cosh (↑n * r))
    --> ⊢ |(∫ (y : ℝ) in -1..1, K y * g✝ y) - ∑ i ∈ Finset.range m, w i * g✝ (x i)| ≤ (2 * C + D) * (B✝ / cosh (↑n * r))
    grw [← l, ← p, intervalIntegral.integral_congr fun y hy => congrArg (K y * ·) (e y (by simpa using hy))]; /-> ⊢ |(∫ (x : ℝ) in -1..1, K x * f✝ x) - …| ≤ |(∫ (y : ℝ) in -1..1, K y * f✝ y) - ∑ i ∈ Finset.range m, w i * f✝ (x i)| -/ simp only [e _ (hx _), le_rfl]

lemma subst_cos (c : Continuous f) : ∫ y in -1..1, f y = ∫ t in 0..π, f (cos t) * sin t := by
  have := intervalIntegral.integral_comp_mul_deriv (a := 0) (b := π) (fun x _ => hasDerivAt_cos x) (by fun_prop) c
  simpa [intervalIntegral.integral_symm (-1) 1] using this.symm

lemma sup_le (h : WW r n f A) (f0 : ∀ y, 0 ≤ f y) {x} (hx : x ∈ Icc (-1) 1) :
    f x ≤ n ^ 2 * (∫ y in -1..1, f y) + (2 * n ^ 2 + 1) * (A / cosh (n * r)) := by
  let K (y) := ∑ j ∈ Finset.range n, 2 / π * (U ℝ j).eval x * sin ((j + 1) * arccos y)
  have cK : Continuous K := by fun_prop
  have bU (j : ℕ) : |(U ℝ j).eval x| ≤ j + 1 := by
    induction j with
    --> ⊢ |Polynomial.eval x (U ℝ ↑0)| ≤ ↑0 + 1
    | zero => simp
    | succ j ih =>
      --> ih : |Polynomial.eval x (U ℝ ↑j)| ≤ ↑j + 1  ⊢ |Polynomial.eval x (U ℝ ↑(j + 1))| ≤ ↑(j + 1) + 1
      have := TD_le (j + 1) hx; simp only [TD, Function.iterate_zero, id] at this; push_cast at this ⊢
      --> this : |Polynomial.eval x (T ℝ (↑j + 1))| ≤ 1  ⊢ |Polynomial.eval x (U ℝ (↑j + 1))| ≤ ↑j + 1 + 1
      grw [Polynomial.Chebyshev.U_eq_X_mul_U_add_T, Polynomial.eval_add, Polynomial.eval_mul, abs_add_le, abs_mul, ih, this, Polynomial.eval_X, abs_le.2 hx, one_mul]
  have bK (y) : |K y| ≤ n ^ 2 := by
    refine (Finset.abs_sum_le_sum_abs _ _).trans ((Finset.sum_le_sum (g := fun _ => (n : ℝ)) fun j hj => ?_).trans (by simp [sq]))
    --> j : ℕ;  hj : j ∈ Finset.range n
    --> ⊢ |2 / π * Polynomial.eval x (U ℝ ↑j) * sin ((↑j + 1) * arccos y)| ≤ ↑n
    grw [abs_mul, abs_mul, abs_sin_le_one, bU, abs_of_pos (by positivity), (div_le_one pi_pos).2 two_le_pi]; norm_cast; /-> ⊢ 1 * (j + 1) * 1 ≤ n -/ simpa using hj
  have ic (k : ℤ) : ∫ t in 0..π, cos (k * t) = if k = 0 then π else 0 := by
    split_ifs with h <;> simp [h]
  have is (m : ℕ) (hm : m ≤ n) : ∫ t in 0..π, K (cos t) * sin (m * t) = (U ℝ (m - 1)).eval x := by
    rw [intervalIntegral.integral_congr (g := fun t => ∑ j ∈ Finset.range n, (U ℝ j).eval x / π * (cos ((j + 1 - m : ℤ) * t) - cos ((j + 1 + m : ℤ) * t))),
      intervalIntegral.integral_finset_sum fun _ _ => Continuous.intervalIntegrable (by fun_prop) _ _]
    --> ⊢ ∑ i ∈ Finset.range n, ∫ (x_1 : ℝ) in 0..π, Polynomial.eval x (U ℝ ↑i) / π * (cos (↑(↑i + 1 - ↑m) * x_1) - cos (↑(↑i + 1 + ↑m) * x_1)) = Polynomial.eval x (U ℝ (↑m - 1))
    · simp (disch := exact Continuous.intervalIntegrable (by fun_prop) _ _) only [intervalIntegral.integral_const_mul, intervalIntegral.integral_sub, ic]
      --> ⊢ ∑ x_1 ∈ Finset.range n, Polynomial.eval x (U ℝ ↑x_1) / π * ((if ↑x_1 + 1 - ↑m = 0 then π else 0) - if ↑x_1 + 1 + ↑m = 0 then π else 0) = Polynomial.eval x (U ℝ (↑m - 1))
      rcases m with _ | m
      --> hm : 0 ≤ n
      --> ⊢ ∑ x_1 ∈ Finset.range n, Polynomial.eval x (U ℝ ↑x_1) / π * ((if ↑x_1 + 1 - ↑0 = 0 then π else 0) - if ↑x_1 + 1 + ↑0 = 0 then π else 0) = Polynomial.eval x (U ℝ (↑0 - 1))
      · simp [Nat.cast_add_one_ne_zero]
      --> hm : m + 1 ≤ n
      --> ⊢ ∑ x_1 ∈ Finset.range n, Polynomial.eval x (U ℝ ↑x_1) / π * ((if ↑x_1 + 1 - ↑(m + 1) = 0 then π else 0) - if ↑x_1 + 1 + ↑(m + 1) = 0 then π else 0) = Polynomial.eval x (U ℝ (↑(m + 1) - 1))
      · simp [sub_eq_zero, show ∀ j : ℕ, (j + 1 + (m + 1) : ℤ) ≠ 0 by omega, show m < n from hm]
    --> ⊢ EqOn (fun t => K (cos t) * sin (↑m * t)) (fun t => ∑ j ∈ Finset.range n, Polynomial.eval x (U ℝ ↑j) / π * (cos (↑(↑j + 1 - ↑m) * t) - cos (↑(↑j + 1 + ↑m) * t))) (uIcc 0 π)
    intro t ht; rw [uIcc_of_le pi_pos.le] at ht
    --> t : ℝ;  ht : t ∈ Icc 0 π  ⊢ (fun t => K (cos t) * sin (↑m * t)) t = … t
    simp only [K, arccos_cos ht.1 ht.2, Finset.sum_mul]; refine Finset.sum_congr rfl fun j _ => ?_
    --> j : ℕ;  x✝ : j ∈ Finset.range n
    --> ⊢ 2 / π * Polynomial.eval x (U ℝ ↑j) * sin ((↑j + 1) * t) * sin (↑m * t) = …
    push_cast; rw [sub_mul _ _ t, add_mul _ (m : ℝ), cos_sub, cos_add]; /-> ⊢ … = Polynomial.eval x (U ℝ ↑j) / π * (cos ((↑j + 1) * t) * cos (↑m * t) + sin ((↑j + 1) * t) * sin (↑m * t) - (cos ((↑j + 1) * t) * cos (↑m * t) - sin ((↑j + 1) * t) * sin (↑m * t))) -/ ring
  have e := err (m := 1) (w := fun _ => 1) (D := 1) cK bK (fun _ => hx) (by simp) (fun j hj => by
    --> j : ℕ;  hj : j < n
    --> ⊢ |(∫ (y : ℝ) in -1..1, K y * TD 0 j y) - ∑ i ∈ Finset.range 1, 1 * TD 0 j x| ≤ (2 * ↑n ^ 2 + 1) * (cosh (↑j * r) / cosh (↑n * r))
    suffices ∫ y in -1..1, K y * TD 0 j y = TD 0 j x by simp [this]; /-> this : ∫ (y : ℝ) in -1..1, K y * TD 0 j y = TD 0 j x  ⊢ 0 ≤ (2 * ↑n ^ 2 + 1) * (cosh (↑j * r) / cosh (↑n * r)) -/ positivity
    rw [subst_cos (by fun_prop)]; simp only [TD_cos]
    --> ⊢ ∫ (t : ℝ) in 0..π, K (cos t) * cos (↑j * t) * sin t = TD 0 j x
    rcases j with _ | j
    --> hj : 0 < n  ⊢ ∫ (t : ℝ) in 0..π, K (cos t) * cos (↑0 * t) * sin t = TD 0 0 x
    · simpa [TD] using is 1 hj
    --> hj : j + 1 < n  ⊢ ∫ (t : ℝ) in 0..π, K (cos t) * cos (↑(j + 1) * t) * sin t = TD 0 (j + 1) x
    have (t : ℝ) : K (cos t) * cos ((j + 1 : ℕ) * t) * sin t = (K (cos t) * sin ((j + 2 : ℕ) * t) - K (cos t) * sin (j * t)) / 2 := by
      rw [← mul_sub, sin_sub_sin]; push_cast; /-> ⊢ K (cos t) * cos ((↑j + 1) * t) * sin t = K (cos t) * (2 * sin (((↑j + 2) * t - ↑j * t) / 2) * cos (((↑j + 2) * t + ↑j * t) / 2)) / 2 -/ ring_nf
    simp (disch := exact Continuous.intervalIntegrable (by fun_prop) _ _) only [this, intervalIntegral.integral_div, intervalIntegral.integral_sub]
    --> ⊢ ((∫ (x : ℝ) in 0..π, K (cos x) * sin (↑(j + 2) * x)) - ∫ (x : ℝ) in 0..π, K (cos x) * sin (↑j * x)) / 2 = TD 0 (j + 1) x
    rw [is _ hj, is _ (by omega), show ((j + 2 : ℕ) : ℤ) - 1 = j - 1 + 2 by omega, Polynomial.Chebyshev.U_eq_two_mul_T_add_U, show (j : ℤ) - 1 + 2 = j + 1 by omega]
    --> ⊢ (Polynomial.eval x (2 * T ℝ (↑j + 1) + U ℝ (↑j - 1)) - Polynomial.eval x (U ℝ (↑j - 1))) / 2 = TD 0 (j + 1) x
    simp [TD]) h
  --> e : |(∫ (y : ℝ) in -1..1, K y * f y) - ∑ i ∈ Finset.range 1, 1 * f x| ≤ (2 * ↑n ^ 2 + 1) * (A / cosh (↑n * r))
  have : ∫ y in -1..1, K y * f y ≤ ∫ y in -1..1, n ^ 2 * f y := intervalIntegral.integral_mono (by simp) ((cK.continuousOn.fun_mul h.ct).intervalIntegrable_of_Icc (by simp))
    ((h.ct.intervalIntegrable_of_Icc (by simp)).const_mul _) fun y => mul_le_mul_of_nonneg_right (abs_le.1 (bK y)).2 (f0 y)
  rw [intervalIntegral.integral_const_mul] at this; rw [Finset.sum_range_one] at e; /-> e : |(∫ (y : ℝ) in -1..1, K y * f y) - 1 * f x| ≤ (2 * ↑n ^ 2 + 1) * (A / cosh (↑n * r));  this : ∫ (y : ℝ) in -1..1, K y * f y ≤ ↑n ^ 2 * ∫ (x : ℝ) in -1..1, f x -/ linarith [(abs_le.1 e).1]

/-- The norm of a polynomial, from its values at Chebyshev points. -/
lemma dct (p : Polynomial ℝ) {m : ℕ} (hm : p.natDegree < m) : WW r n (fun x => p.eval x)
    (∑ j ∈ Finset.range m, |∑ i ∈ Finset.range m, p.eval (cos ((2 * i + 1) / (2 * m) * π)) * cos (j * ((2 * i + 1) / (2 * m) * π))| * (if j = 0 then 1 else 2) / m * cosh ((min j n : ℕ) * r)) := by
  have cheb (j : ℕ) : WW r n (TD 0 j) (cosh ((min j n : ℕ) * r)) := by
    rcases le_total j n with h | h
    --> h : j ≤ n
    · rw [min_eq_left h]; /-> ⊢ WW r n (TD 0 j) (cosh (↑j * r)) -/ exact cheb j
    --> h : n ≤ j
    · rw [min_eq_right h]; /-> ⊢ WW r n (TD 0 j) (cosh (↑n * r)) -/ exact tiny (by fun_prop) fun x hx => by rw [div_self (cosh_pos _).ne']; /-> x : ℝ;  hx : x ∈ Icc (-1) 1  ⊢ |TD 0 j x| ≤ 1 -/ exact TD_le j hx
  have m0 : m ≠ 0 := by omega
  have mem : p ∈ Polynomial.degreeLT ℝ m := Polynomial.mem_degreeLT.2 (Polynomial.degree_le_natDegree.trans_lt (by exact_mod_cast hm))
  rw [← (Polynomial.Chebyshev.chebyshevTsequence ℝ).span_degreeLT (by simp), show Set.Iio m = Finset.range m by simp, Submodule.mem_span_image_finset_iff_exists_fun'] at mem
  --> mem : ∃ c, ∑ i ∈ Finset.range m, c i • ↑(Polynomial.Chebyshev.chebyshevTsequence ℝ) i = p
  obtain ⟨c, hc⟩ := mem
  --> c : ℕ → ℝ;  hc : ∑ i ∈ Finset.range m, c i • ↑(Polynomial.Chebyshev.chebyshevTsequence ℝ) i = p
  have e (x) : p.eval x = ∑ j ∈ Finset.range m, c j * TD 0 j x := by simp [← hc, Polynomial.eval_finset_sum, TD, Polynomial.Chebyshev.chebyshevTsequence]
  have z (k : ℤ) (hk : |k| < 2 * m) : ∑ i ∈ Finset.range m, cos (k * ((2 * i + 1) / (2 * m) * π)) = if k = 0 then (m : ℝ) else 0 := by
    split_ifs with h; /-> h : k = 0  ⊢ ∑ i ∈ Finset.range m, cos (↑k * ((2 * ↑i + 1) / (2 * ↑m) * π)) = ↑m -/ simp [h]
    --> h : ¬k = 0  ⊢ ∑ i ∈ Finset.range m, cos (↑k * ((2 * ↑i + 1) / (2 * ↑m) * π)) = 0
    simpa [Polynomial.Chebyshev.sumZeroes, m0] using Polynomial.Chebyshev.sumZeroes_T_of_not_dvd (n := m) (k := k) fun d => h (Int.eq_zero_of_abs_lt_dvd d hk)
  simp only [e]
  --> ⊢ WW r n (fun x => ∑ j ∈ Finset.range m, c j * TD 0 j x) (∑ x ∈ Finset.range m, (|∑ x_1 ∈ Finset.range m, (∑ j ∈ Finset.range m, c j * TD 0 j (cos ((2 * ↑x_1 + 1) / (2 * ↑m) * π))) * cos (↑x * ((2 * ↑x_1 + 1) / (2 * ↑m) * π))| * if x = 0 then 1 else 2) / ↑m * cosh (↑(min x n) * r))
  refine alg.mono (alg.sum fun j => (cheb j).smul (c j)) (Finset.sum_le_sum fun j hj => ?_)
  --> j : ℕ;  hj : j ∈ Finset.range m
  --> ⊢ |c j| * cosh (↑(min j n) * r) ≤ (|∑ x ∈ Finset.range m, (∑ j ∈ Finset.range m, c j * TD 0 j (cos ((2 * ↑x + 1) / (2 * ↑m) * π))) * cos (↑j * ((2 * ↑x + 1) / (2 * ↑m) * π))| * if j = 0 then 1 else 2) / ↑m * cosh (↑(min j n) * r)
  have o (k) (hk : k ∈ Finset.range m) : ∑ i ∈ Finset.range m, cos (k * ((2 * i + 1) / (2 * m) * π)) * cos (j * ((2 * i + 1) / (2 * m) * π)) =
      if k = j then (m : ℝ) / (if j = 0 then 1 else 2) else 0 := by
    rw [Finset.mem_range] at hj hk
    --> hj : j < m;  hk : k < m
    have a := z (k + j) (by rw [abs_lt]; omega); have b := z (k - j) (by rw [abs_lt]; /-> a : ∑ i ∈ Finset.range m, cos (↑(↑k + ↑j) * ((2 * ↑i + 1) / (2 * ↑m) * π)) = if ↑k + ↑j = 0 then ↑m else 0  ⊢ -(2 * ↑m) < ↑k - ↑j ∧ ↑k - ↑j < 2 * ↑m -/ omega)
    --> a : ∑ i ∈ Finset.range m, cos (↑(↑k + ↑j) * ((2 * ↑i + 1) / (2 * ↑m) * π)) = if ↑k + ↑j = 0 then ↑m else 0
    --> b : ∑ i ∈ Finset.range m, cos (↑(↑k - ↑j) * ((2 * ↑i + 1) / (2 * ↑m) * π)) = if ↑k - ↑j = 0 then ↑m else 0
    simp only [Int.cast_add, Int.cast_sub, Int.cast_natCast, add_mul (k : ℝ), sub_mul, cos_add, cos_sub, Finset.sum_add_distrib, Finset.sum_sub_distrib] at a b
    --> a : ∑ x ∈ Finset.range m, cos (↑k * ((2 * ↑x + 1) / (2 * ↑m) * π)) * cos (↑j * ((2 * ↑x + 1) / (2 * ↑m) * π)) - ∑ x ∈ Finset.range m, sin (↑k * ((2 * ↑x + 1) / (2 * ↑m) * π)) * sin (↑j * ((2 * ↑x + 1) / (2 * ↑m) * π)) = if ↑k + ↑j = 0 then ↑m else 0
    --> b : ∑ x ∈ Finset.range m, cos (↑k * ((2 * ↑x + 1) / (2 * ↑m) * π)) * cos (↑j * ((2 * ↑x + 1) / (2 * ↑m) * π)) + ∑ x ∈ Finset.range m, sin (↑k * ((2 * ↑x + 1) / (2 * ↑m) * π)) * sin (↑j * ((2 * ↑x + 1) / (2 * ↑m) * π)) = if ↑k - ↑j = 0 then ↑m else 0
    split_ifs at a b ⊢ <;> first | omega | linarith
  simp only [TD_cos, Finset.sum_mul, mul_assoc (c _)]
  --> ⊢ |c j| * cosh (↑(min j n) * r) ≤ (|∑ x ∈ Finset.range m, ∑ x_1 ∈ Finset.range m, c x_1 * (cos (↑x_1 * ((2 * ↑x + 1) / (2 * ↑m) * π)) * …)| * if j = 0 then 1 else 2) / ↑m * cosh (↑(min j n) * r)
  rw [Finset.sum_comm, Finset.sum_congr rfl fun k hk => by rw [← Finset.mul_sum, o k hk]]
  --> ⊢ |c j| * cosh (↑(min j n) * r) ≤ (|∑ k ∈ Finset.range m, c k * if k = j then ↑m / if j = 0 then 1 else 2 else 0| * if j = 0 then 1 else 2) / ↑m * cosh (↑(min j n) * r)
  simp only [mul_ite (_ = j), mul_zero, Finset.sum_ite_eq', hj, if_true]
  --> ⊢ |c j| * cosh (↑(min j n) * r) ≤ (|c j * (↑m / if j = 0 then 1 else 2)| * if j = 0 then 1 else 2) / ↑m * cosh (↑(min j n) * r)
  apply le_of_eq; /-> ⊢ |c j| * cosh (↑(min j n) * r) = … -/ split_ifs <;> simp [abs_div] <;> left <;> field_simp
end WW

/-- A rule with `m` nodes that nearly integrates the Chebyshev polynomials below degree `2 m`. -/
structure Rule (r : ℝ) (m : ℕ) (w t : ℕ → ℝ) : Prop where
  m0 : 0 < m
  w0 : ∀ i < m, 0 ≤ w i
  w3 : ∑ i ∈ Finset.range m, w i ≤ 3
  mom : ∀ j < 2 * m, |(if j % 2 = 0 then 2 / (1 - (j : ℝ) ^ 2) else 0) - ∑ i ∈ Finset.range m, w i * cos (j * t i)| ≤ cosh (j * r) / cosh ((2 * m : ℕ) * r)

lemma Rule.err {r m w t f A} (R : Rule r m w t) (h : WW r (2 * m) f A) :
    |(∫ y in -1..1, f y) - ∑ i ∈ Finset.range m, w i * f (cos (t i))| ≤ 5 * (A / cosh ((2 * m : ℕ) * r)) := by
  have s (k : ℝ) : ∫ t in 0..π, sin (k * t) = (1 - cos (k * π)) / k := by
    by_cases h : k = 0 <;> simp [h, div_eq_inv_mul]
  have mo (j : ℕ) : ∫ y in -1..1, TD 0 j y = if j % 2 = 0 then 2 / (1 - (j : ℝ) ^ 2) else 0 := by
    have (t : ℝ) : cos (j * t) * sin t = (sin ((j + 1) * t) - sin ((j - 1) * t)) / 2 := by rw [sin_sub_sin]; /-> ⊢ cos (↑j * t) * sin t = 2 * sin (((↑j + 1) * t - (↑j - 1) * t) / 2) * cos (((↑j + 1) * t + (↑j - 1) * t) / 2) / 2 -/ ring_nf
    rw [WW.subst_cos (TD_ct _ _)]
    --> ⊢ ∫ (t : ℝ) in 0..π, TD 0 j (cos t) * sin t = if j % 2 = 0 then 2 / (1 - ↑j ^ 2) else 0
    simp (disch := exact Continuous.intervalIntegrable (by fun_prop) _ _) only [TD_cos, this, intervalIntegral.integral_div, intervalIntegral.integral_sub, s]
    --> ⊢ ((1 - cos ((↑j + 1) * π)) / (↑j + 1) - (1 - cos ((↑j - 1) * π)) / (↑j - 1)) / 2 = …
    rw [add_mul, sub_mul, one_mul, cos_add_pi, cos_sub_pi, cos_nat_mul_pi, neg_one_pow_eq_pow_mod_two]
    --> ⊢ ((1 - -(-1) ^ (j % 2)) / (↑j + 1) - (1 - -(-1) ^ (j % 2)) / (↑j - 1)) / 2 = …
    split_ifs with h
    --> h : j % 2 = 0
    --> ⊢ ((1 - -(-1) ^ (j % 2)) / (↑j + 1) - (1 - -(-1) ^ (j % 2)) / (↑j - 1)) / 2 = 2 / (1 - ↑j ^ 2)
    · have : (j : ℝ) - 1 ≠ 0 := sub_ne_zero.2 (by norm_cast; /-> ⊢ ¬j = 1 -/ omega)
      rw [h, show 1 - (j : ℝ) ^ 2 = -((j + 1) * (j - 1)) by ring]; field_simp; /-> ⊢ (1 - -1) * (↑j - 1 - (↑j + 1)) = -2 ^ 2 -/ ring
    --> h : ¬j % 2 = 0  ⊢ ((1 - -(-1) ^ (j % 2)) / (↑j + 1) - (1 - -(-1) ^ (j % 2)) / (↑j - 1)) / 2 = 0
    · simp [show j % 2 = 1 by omega]
  have := WW.err (K := fun _ => 1) (C := 1) (D := 3) (w := w) (m := m) continuous_const (by simp) (fun i => cos_mem_Icc (t i))
    ((Finset.sum_congr rfl fun i hi => abs_of_nonneg (R.w0 i (by simpa using hi))).trans_le R.w3) (fun j hj => by
      --> j : ℕ;  hj : j < 2 * m
      --> ⊢ |(∫ (y : ℝ) in -1..1, 1 * TD 0 j y) - ∑ i ∈ Finset.range m, w i * TD 0 j (cos (t i))| ≤ (2 * 1 + 3) * (cosh (↑j * r) / cosh (↑(2 * m) * r))
      simp only [one_mul, mo, TD_cos]; exact (R.mom j hj).trans (le_mul_of_one_le_left (by positivity) (by norm_num))) h
  --> this : |(∫ (y : ℝ) in -1..1, 1 * f y) - ∑ i ∈ Finset.range m, w i * f (cos (t i))| ≤ (2 * 1 + 3) * (A / cosh (↑(2 * m) * r))
  simp only [one_mul] at this; /-> this : |(∫ (y : ℝ) in -1..1, f y) - …| ≤ … -/ linarith

structure W2 (r s : ℝ) (m n : ℕ) (f : ℝ × ℝ → ℝ) (A : ℝ) : Prop where
  ct : ContinuousOn f (Icc (-1) 1 ×ˢ Icc (-1) 1)
  l : ∀ y ∈ Icc (-1) 1, WW r (2 * m) (fun x => f (x, y)) A
  r : ∀ x ∈ Icc (-1) 1, WW s (2 * n) (fun y => f (x, y)) A

namespace W2
variable {r s A : ℝ} {m n : ℕ}
lemma fst {f} (h : WW r (2 * m) f A) : W2 r s m n (fun y => f y.1) A :=
  ⟨h.ct.comp continuousOn_fst fun _ h => h.1, fun _ _ => h, fun x hx => WW.alg.mono (WW.alg.const (f x)) (h.le hx)⟩
lemma snd {f} (h : WW s (2 * n) f A) : W2 r s m n (fun y => f y.2) A :=
  ⟨h.ct.comp continuousOn_snd fun _ h => h.2, fun x hx => WW.alg.mono (WW.alg.const (f x)) (h.le hx), fun _ _ => h⟩
lemma alg : Alg (W2 r s m n) :=
  ⟨fun c => fst (WW.alg.const c), fun a b => ⟨a.ct.add b.ct, fun y h => (a.l y h).add (b.l y h), fun y h => (a.r y h).add (b.r y h)⟩,
    fun a b => ⟨a.ct.mul b.ct, fun y h => WW.alg.mul (a.l y h) (b.l y h), fun y h => WW.alg.mul (a.r y h) (b.r y h)⟩,
    fun a => (a.l 0 (by simp)).nn, fun a l => ⟨a.ct, fun y h => WW.alg.mono (a.l y h) l, fun y h => WW.alg.mono (a.r y h) l⟩⟩
variable {v t w u : ℕ → ℝ} {f : ℝ × ℝ → ℝ}
lemma row (h : W2 r s m n f A) (S : Rule s n w u) : WW r (2 * m) (fun x => ∑ j ∈ Finset.range n, w j * f (x, cos (u j))) (3 * A) := by
  refine WW.alg.mono (WW.alg.sum fun j => (h.l _ (cos_mem_Icc _)).smul (w j)) ?_
  --> ⊢ ∑ i ∈ Finset.range n, |w i| * A ≤ 3 * A
  rw [← Finset.sum_mul, Finset.sum_congr rfl fun i hi => abs_of_nonneg (S.w0 i (by simpa using hi))]
  --> ⊢ (Finset.range n).sum w * A ≤ 3 * A
  exact mul_le_mul_of_nonneg_right S.w3 (alg.nn h)
lemma quad (h : W2 r s m n f A) (R : Rule r m v t) (S : Rule s n w u) :
    |(∫ x in -1..1, ∫ y in -1..1, f (x, y)) - ∑ i ∈ Finset.range m, v i * ∑ j ∈ Finset.range n, w j * f (cos (t i), cos (u j))| ≤
      15 * (A / cosh ((2 * m : ℕ) * r) + A / cosh ((2 * n : ℕ) * s)) := by
  have a := abs_le.1 (R.err (h.row S))
  --> a : -(5 * (3 * A / cosh (↑(2 * m) * r))) ≤ (∫ (y : ℝ) in -1..1, ∑ j ∈ Finset.range n, w j * f (y, cos (u j))) - ∑ i ∈ Finset.range m, v i * ∑ j ∈ Finset.range n, w j * f (cos (t i), cos (u j)) ∧ (∫ (y : ℝ) in -1..1, ∑ j ∈ Finset.range n, w j * f (y, cos (u j))) - ∑ i ∈ Finset.range m, v i * ∑ j ∈ Finset.range n, w j * f (cos (t i), cos (u j)) ≤ 5 * (3 * A / cosh (↑(2 * m) * r))
  have b := intervalIntegral.norm_integral_le_of_norm_le_const (a := -1) (b := 1) fun x hx => (norm_eq_abs _).trans_le (S.err (h.r x (by simpa using uIoc_subset_uIcc hx)))
  --> b : ‖∫ (x : ℝ) in -1..1, (∫ (y : ℝ) in -1..1, f (x, y)) - ∑ i ∈ Finset.range n, w i * f (x, cos (u i))‖ ≤ 5 * (A / cosh (↑(2 * n) * s)) * |1 - -1|
  have i : IntervalIntegrable (fun x => ∫ y in -1..1, f (x, y)) volume (-1) 1 := by
    have := h.ct.integrableOn_compact (μ := volume) (isCompact_Icc.prod isCompact_Icc)
    --> this : IntegrableOn f (Icc (-1) 1 ×ˢ Icc (-1) 1) volume
    rw [IntegrableOn, Measure.volume_eq_prod, ← Measure.prod_restrict] at this
    --> this : Integrable f ((volume.restrict (Icc (-1) 1)).prod (volume.restrict (Icc (-1) 1)))
    simp only [intervalIntegral.integral_of_le (show (-1:ℝ) ≤ 1 by simp), ← integral_Icc_eq_integral_Ioc]
    --> ⊢ IntervalIntegrable (fun x => ∫ (y : ℝ) in Icc (-1) 1, f (x, y) ∂volume) volume (-1) 1
    exact (intervalIntegrable_iff_integrableOn_Icc_of_le (by simp)).2 this.integral_prod_left
  rw [intervalIntegral.integral_sub i ((h.row S).ct.intervalIntegrable_of_Icc (by simp)), norm_eq_abs, abs_le, show |(1:ℝ) - -1| = 2 by norm_num] at b
  --> b : -(5 * (A / cosh (↑(2 * n) * s)) * 2) ≤ (∫ (x : ℝ) (y : ℝ) in -1..1, f (x, y)) - ∫ (x : ℝ) in -1..1, ∑ j ∈ Finset.range n, w j * f (x, cos (u j)) ∧ (∫ (x : ℝ) (y : ℝ) in -1..1, f (x, y)) - ∫ (x : ℝ) in -1..1, ∑ j ∈ Finset.range n, w j * f (x, cos (u j)) ≤ 5 * (A / cosh (↑(2 * n) * s)) * 2
  have := div_nonneg (alg.nn h) (cosh_pos ((2 * n : ℕ) * s)).le
  --> this : 0 ≤ A / cosh (↑(2 * n) * s)
  rw [mul_div_assoc] at a; rw [abs_le]; /-> a : -(5 * (3 * (A / cosh (↑(2 * m) * r)))) ≤ … ∧ … ≤ 5 * (3 * (A / cosh (↑(2 * m) * r)))  ⊢ -(15 * …) ≤ (∫ (x : ℝ) (y : ℝ) in -1..1, f (x, y)) - ∑ i ∈ Finset.range m, v i * ∑ j ∈ Finset.range n, w j * f (cos (t i), cos (u j)) ∧ (∫ (x : ℝ) (y : ℝ) in -1..1, f (x, y)) - ∑ i ∈ Finset.range m, v i * ∑ j ∈ Finset.range n, w j * f (cos (t i), cos (u j)) ≤ 15 * (A / cosh (↑(2 * m) * r) + A / cosh (↑(2 * n) * s)) -/ constructor <;> linarith [a.1, a.2, b.1, b.2]
lemma sup_le (h : W2 r s m n f A) (R : Rule r m v t) (S : Rule s n w u) (f0 : ∀ y, 0 ≤ f y) {y} (hy : y ∈ Icc (-1) 1 ×ˢ Icc (-1) 1) :
    f y ≤ (4 * m * n) ^ 2 * (∑ i ∈ Finset.range m, v i * ∑ j ∈ Finset.range n, w j * f (cos (t i), cos (u j)) +
      24 * (A / cosh ((2 * m : ℕ) * r) + A / cosh ((2 * n : ℕ) * s))) := by
  have k {r m w t f A} (R : Rule r m w t) (h : WW r (2 * m) f A) (f0 : ∀ y, 0 ≤ f y) {x} (hx : x ∈ Icc (-1) 1) :
      f x ≤ (2 * m) ^ 2 * (∑ i ∈ Finset.range m, w i * f (cos (t i)) + 8 * (A / cosh ((2 * m : ℕ) * r))) := by
    have a := (abs_le.1 (R.err h)).2; have b := h.sup_le f0 hx; have c := div_nonneg h.nn (cosh_pos ((2 * m : ℕ) * r)).le
    --> a : (∫ (y : ℝ) in -1..1, f y) - ∑ i ∈ Finset.range m, w i * f (cos (t i)) ≤ 5 * (A / cosh (↑(2 * m) * r))
    --> b : f x ≤ (↑(2 * m) ^ 2 * ∫ (y : ℝ) in -1..1, f y) + (2 * ↑(2 * m) ^ 2 + 1) * (A / cosh (↑(2 * m) * r))
    --> c : 0 ≤ A / cosh (↑(2 * m) * r)
    generalize A / cosh _ = e at *; push_cast at b
    --> e : ℝ;  a : (∫ (y : ℝ) in -1..1, f y) - ∑ i ∈ Finset.range m, w i * f (cos (t i)) ≤ 5 * e;  c : 0 ≤ e
    --> b : f x ≤ ((2 * ↑m) ^ 2 * ∫ (y : ℝ) in -1..1, f y) + (2 * (2 * ↑m) ^ 2 + 1) * e
    --> ⊢ f x ≤ (2 * ↑m) ^ 2 * (∑ i ∈ Finset.range m, w i * f (cos (t i)) + 8 * e)
    have d : (1:ℝ) ≤ (2 * m) ^ 2 := one_le_pow₀ (by have := R.m0; norm_cast; /-> this : 0 < m  ⊢ 1 ≤ 2 * m -/ omega)
    linear_combination b + (2 * (m : ℝ)) ^ 2 * a + e * d
  have a := k S (h.r _ hy.1) (fun _ => f0 _) hy.2
  --> a : f (y.1, y.2) ≤ (2 * ↑n) ^ 2 * (∑ i ∈ Finset.range n, w i * f (y.1, cos (u i)) + 8 * (A / cosh (↑(2 * n) * s)))
  have b := k R (h.row S) (fun _ => Finset.sum_nonneg fun j hj => mul_nonneg (S.w0 j (by simpa using hj)) (f0 _)) hy.1
  --> b : ∑ j ∈ Finset.range n, w j * f (y.1, cos (u j)) ≤ (2 * ↑m) ^ 2 * (∑ i ∈ Finset.range m, v i * ∑ j ∈ Finset.range n, w j * f (cos (t i), cos (u j)) + 8 * (3 * A / cosh (↑(2 * m) * r)))
  have c := div_nonneg (alg.nn h) (cosh_pos ((2 * n : ℕ) * s)).le
  --> c : 0 ≤ A / cosh (↑(2 * n) * s)
  generalize A / cosh (_ * s) = e at *
  --> e : ℝ;  a : f (y.1, y.2) ≤ (2 * ↑n) ^ 2 * (∑ i ∈ Finset.range n, w i * f (y.1, cos (u i)) + 8 * e)
  --> c : 0 ≤ e  ⊢ f y ≤ (4 * ↑m * ↑n) ^ 2 * (… + 24 * (A / cosh (↑(2 * m) * r) + e))
  have d : (1:ℝ) ≤ (2 * m) ^ 2 := one_le_pow₀ (by have := R.m0; norm_cast; omega)
  rw [Prod.mk.eta] at a
  --> a : f y ≤ (2 * ↑n) ^ 2 * (∑ i ∈ Finset.range n, w i * f (y.1, cos (u i)) + 8 * e)
  linear_combination a + (2 * (n : ℝ)) ^ 2 * b + 8 * (2 * (n : ℝ)) ^ 2 * e * d + 256 * (n * m : ℝ) ^ 2 * c
end W2
end
end

section
open MeasureTheory Real Filter Topology Set
noncomputable section

/-! ## An approximate solution of the Thomas–Fermi equation bounds the energy on both sides, to second order -/

theorem two_sided (M : Mol) (hz : M.z = share) (hc : M.c = !₂[0, 0, distance]) {σ u G : Space → ℝ} (h : Pot σ u) (m1 : ∫ x, σ x = 1)
    (cσ : ∀ᵐ x, ContinuousAt σ x) (iG : Integrable G) {e : ℝ} (e1 : e ^ 2 ≤ 0.01)
    (H : ∀ᵐ x, ∃ p ≥ 0, M.V x - u x = p ^ 2 / 2 ∧ (∃ d, d ^ 2 ≤ e ^ 2 ∧ σ x = (1 + d) * (p ^ 3 / (3 * π ^ 2))) ∧
      ∃ d ∈ Icc 0 (e ^ 2), G x = (1 - d) * (p ^ 5 / (15 * π ^ 2))) {E A B : ℝ} (hE : ∫ x, (G x + σ x * u x / 2) = E)
    (hA : A < M.z * (1 - M.z) / ‖M.c‖ - (1 + 3 * e ^ 2) * E) (hB : M.z * (1 - M.z) / ‖M.c‖ - (1 - 3 * e ^ 2) * E < B) : Claim A ∧ ¬Claim B := by
  rw [integral_add iG (h.iu.div_const 2), integral_div] at hE; subst hE
  --> hA : A < M.z * (1 - M.z) / ‖M.c‖ - (1 + 3 * e ^ 2) * ((∫ (a : Space), G a) + (∫ (a : Space), σ a * u a) / 2)
  --> hB : M.z * (1 - M.z) / ‖M.c‖ - (1 - 3 * e ^ 2) * ((∫ (a : Space), G a) + (∫ (a : Space), σ a * u a) / 2) < B
  have D0 : 0 ≤ e ^ 2 * ∫ x, σ x * u x := mul_nonneg (sq_nonneg e) (integral_nonneg fun x => mul_nonneg (h.nn x) (h.u0 x))
  have := h.ct; have := h.me; have e0 := sq_nonneg e
  --> this✝ : Continuous u;  this : Measurable σ;  e0 : 0 ≤ e ^ 2
  apply claims M hz hc
  --> ⊢ ∀ᶠ (l : ℝ) in atTop, ∀ (N up : ℕ), ↑N = l ^ 3 → Scaled M l N up (A - M.z * (1 - M.z) / ‖M.c‖)
  · let P (x) := √(2 * (M.V x - u x))
    have mP : Measurable P := by simp only [P, Mol.V]; /-> ⊢ Measurable fun x => √(2 * (M.z * (1 / ‖x - 0‖) + (1 - M.z) * (1 / ‖x - M.c‖) - u x)) -/ fun_prop
    have b : ∀ᵐ x, P x ^ 5 / (15 * π ^ 2) ≤ (1 + 3 * e ^ 2) * G x := H.mono fun x ⟨p, p0, a, _, d, ⟨d0, d1⟩, b⟩ => by
      --> x : Space
      --> x✝ : ∃ p ≥ 0, M.V x - u x = p ^ 2 / 2 ∧ (∃ d, d ^ 2 ≤ e ^ 2 ∧ σ x = (1 + d) * (p ^ 3 / (3 * π ^ 2))) ∧ ∃ d ∈ Icc 0 (e ^ 2), G x = (1 - d) * (p ^ 5 / (15 * π ^ 2))
      --> p : ℝ;  p0 : p ≥ 0;  a : M.V x - u x = p ^ 2 / 2
      --> left✝ : ∃ d, d ^ 2 ≤ e ^ 2 ∧ σ x = (1 + d) * (p ^ 3 / (3 * π ^ 2));  d : ℝ;  d0 : 0 ≤ d
      --> d1 : d ≤ e ^ 2;  b : G x = (1 - d) * (p ^ 5 / (15 * π ^ 2))
      --> ⊢ P x ^ 5 / (15 * π ^ 2) ≤ (1 + 3 * e ^ 2) * G x
      rw [show P x = p by simp only [P, a]; rw [mul_div_cancel₀ _ two_ne_zero, sqrt_sq p0], b, ← mul_assoc]
      --> ⊢ p ^ 5 / (15 * π ^ 2) ≤ (1 + 3 * e ^ 2) * (1 - d) * (p ^ 5 / (15 * π ^ 2))
      exact le_mul_of_one_le_left (by positivity) (by clear * - d0 d1 e1; /-> ⊢ 1 ≤ (1 + 3 * e ^ 2) * (1 - d) -/ nlinarith)
    have i : Integrable fun x => P x ^ 5 / (15 * π ^ 2) := (iG.const_mul _).mono' (Measurable.aestronglyMeasurable (by fun_prop))
      (b.mono fun x hx => (norm_of_nonneg (by positivity)).trans_le hx)
    have := integral_mono_ae i (iG.const_mul _) b
    --> this : ∫ (x : Space), P x ^ 5 / (15 * π ^ 2) ≤ ∫ (x : Space), (1 + 3 * e ^ 2) * G x
    rw [integral_const_mul] at this
    --> this : ∫ (x : Space), P x ^ 5 / (15 * π ^ 2) ≤ (1 + 3 * e ^ 2) * ∫ (a : Space), G a
    exact lower M h mP (fun _ => sqrt_nonneg _) (.of_forall fun x => by simp only [P, sq_sqrt']; linarith [le_max_left (2 * (M.V x - u x)) 0]) i (by linarith)
  --> ⊢ ∀ᶠ (l : ℝ) in atTop, ∀ (n : ℕ), ↑(n + n) = l ^ 3 → ¬Scaled M l (n + n) n (B - M.z * (1 - M.z) / ‖M.c‖)
  let P (x) := (3 * π ^ 2 * σ x) ^ (((3 : ℕ) : ℝ)⁻¹)
  have P0 (x) : 0 ≤ P x := by have := h.nn x; /-> this : 0 ≤ σ x -/ positivity
  have P3 (x) : P x ^ 3 = 3 * π ^ 2 * σ x := rpow_inv_natCast_pow (by have := h.nn x; positivity) (by simp)
  have b : ∀ᵐ x, P x ^ 5 / (10 * π ^ 2) ≤ σ x * M.V x - σ x * u x - (1 - 3 * e ^ 2) * G x := H.mono fun x ⟨p, p0, a, ⟨c, c1, hc⟩, d, ⟨d0, d1⟩, b⟩ => by
    --> x : Space
    --> x✝ : ∃ p ≥ 0, M.V x - u x = p ^ 2 / 2 ∧ (∃ d, d ^ 2 ≤ e ^ 2 ∧ σ x = (1 + d) * (p ^ 3 / (3 * π ^ 2))) ∧ ∃ d ∈ Icc 0 (e ^ 2), G x = (1 - d) * (p ^ 5 / (15 * π ^ 2))
    --> p : ℝ;  p0 : p ≥ 0;  a : M.V x - u x = p ^ 2 / 2;  c : ℝ;  c1 : c ^ 2 ≤ e ^ 2
    --> hc : σ x = (1 + c) * (p ^ 3 / (3 * π ^ 2));  d : ℝ;  d0 : 0 ≤ d;  d1 : d ≤ e ^ 2
    --> b : G x = (1 - d) * (p ^ 5 / (15 * π ^ 2))
    --> ⊢ P x ^ 5 / (10 * π ^ 2) ≤ σ x * M.V x - σ x * u x - (1 - 3 * e ^ 2) * G x
    have c0 : 0 ≤ 1 + c := by clear * - c1 e1; nlinarith
    obtain ⟨w, w0, hw⟩ : ∃ w ≥ 0, w ^ 3 = 1 + c := ⟨_, rpow_nonneg c0 _, rpow_inv_natCast_pow c0 (by simp)⟩
    rw [show P x = w * p from (pow_left_inj₀ (P0 x) (by positivity) three_ne_zero).1 (by rw [P3, hc, ← hw]; field_simp), ← mul_sub, a, b, hc, ← hw]
    --> ⊢ (w * p) ^ 5 / (10 * π ^ 2) ≤ w ^ 3 * (p ^ 3 / (3 * π ^ 2)) * (p ^ 2 / 2) - (1 - 3 * e ^ 2) * ((1 - d) * (p ^ 5 / (15 * π ^ 2)))
    obtain rfl : c = w ^ 3 - 1 := by linarith
    have k : 0 ≤ (w - 1) ^ 2 * (5 * w ^ 4 + 7 * w ^ 3 + 9 * w ^ 2 + 6 * w + 3) := by positivity
    have : 3 * w ^ 5 ≤ 5 * w ^ 3 - 2 * (1 - 3 * e ^ 2) * (1 - d) := by linarith [mul_le_mul_of_nonneg_left e1 d0]
    linear_combination p ^ 5 / (30 * π ^ 2) * this
  have j := ((h.iV M).sub h.iu).sub (iG.const_mul (1 - 3 * e ^ 2))
  --> j : Integrable (((fun x => σ x * M.V x) - fun x => σ x * u x) - fun x => (1 - 3 * e ^ 2) * G x) volume
  have i : Integrable fun x => P x ^ 5 / (10 * π ^ 2) := j.mono' (Measurable.aestronglyMeasurable (by fun_prop))
    (b.mono fun x hx => (norm_of_nonneg (by have := P0 x; positivity)).trans_le hx)
  have := integral_mono_ae i j b
  --> this : ∫ (x : Space), P x ^ 5 / (10 * π ^ 2) ≤ ∫ (x : Space), (((fun x => σ x * M.V x) - fun x => σ x * u x) - fun x => (1 - 3 * e ^ 2) * G x) x
  rw [integral_sub' ((h.iV M).sub h.iu) (iG.const_mul _), integral_sub' (h.iV M) h.iu, integral_const_mul] at this
  --> this : … ≤ ((∫ (a : Space), σ a * M.V a) - ∫ (a : Space), σ a * u a) - (1 - 3 * e ^ 2) * ∫ (a : Space), G a
  exact upper M h m1 P0 (cσ.mono fun x hx => (continuousAt_const.mul hx).rpow_const (by simp)) (fun x => by rw [P3]; field_simp) i (by linarith)

lemma pos_conn {X} [TopologicalSpace X] {s : Set X} {f : X → ℝ} (hs : IsPreconnected s) (c : ContinuousOn f s) (n : ∀ x ∈ s, f x ≠ 0)
    {a} (ha : a ∈ s) (p : 0 < f a) : ∀ x ∈ s, 0 < f x := fun x hx => by
  --> ⊢ 0 < f x
  by_contra! h
  --> h : f x ≤ 0  ⊢ False
  obtain ⟨y, hy, e⟩ := hs.intermediate_value hx ha c ⟨h, p.le⟩; /-> y : X;  hy : y ∈ s;  e : f y = 0 -/ exact n y hy e

open Numerics (z1 z2 R lam c1 c2 e1 e2 alpha beta fpoly apoly bpoly upoly npoly rpoly epoly resid)

lemma near_sol {q f b a s e A : ℝ} (l0 : 0 < lam) (q0 : 0 < q) (b0 : 0 < b) (b1 : b ≤ 1) (a0 : 0 < a) (a1 : a ≤ A) (e0 : 0 ≤ e) (he : e ≤ 0.1)
    (h : rpoly (-1) q f b a s ≤ e ^ 2) : ∃ r > 0, f = r ^ 2 / b ^ 5 ∧ (∃ d, |d| ≤ e * (1 + 2 * A ^ 3 / lam) ∧ s = (1 + d) * (lam * (1 + q) * r ^ 3 / b ^ 10)) ∧
      ∃ d ∈ Icc 0 (e ^ 2), npoly (-1) q f b a = (1 - d) * (q ^ 6 * r ^ 5 / b ^ 15) := by
  have h1 := (le_add_of_nonneg_right (sq_nonneg _)).trans h; have h2 := (le_add_of_nonneg_left (sq_nonneg _)).trans h
  --> h1 : (1 + -1 * f * b ^ 5 * a ^ 2) ^ 2 ≤ e ^ 2;  h2 : (s + -1 * lam * (1 + q) * f ^ 2 * a) ^ 2 ≤ e ^ 2
  have h3 := abs_le.1 (abs_le_of_sq_le_sq h1 e0); have h4 := abs_le_of_sq_le_sq h2 e0
  --> h3 : -e ≤ 1 + -1 * f * b ^ 5 * a ^ 2 ∧ 1 + -1 * f * b ^ 5 * a ^ 2 ≤ e
  --> h4 : |s + -1 * lam * (1 + q) * f ^ 2 * a| ≤ e
  have X0 : 0 < f * b ^ 5 := pos_of_mul_pos_left (b := a ^ 2) (by linarith) (sq_nonneg a)
  obtain ⟨r, r0, hr⟩ : ∃ r > 0, r ^ 2 = f * b ^ 5 := ⟨_, sqrt_pos.2 X0, sq_sqrt X0.le⟩
  obtain ⟨v, v0, hv⟩ : ∃ v > 0, v = r * a := ⟨_, by positivity, rfl⟩
  rw [show 1 + -1 * f * b ^ 5 * a ^ 2 = 1 - v ^ 2 by rw [hv, mul_pow, hr]; ring] at h1 h3
  --> h3 : -e ≤ 1 - v ^ 2 ∧ 1 - v ^ 2 ≤ e;  h1 : (1 - v ^ 2) ^ 2 ≤ e ^ 2
  obtain rfl : f = r ^ 2 / b ^ 5 := by rw [hr]; /-> ⊢ f = f * b ^ 5 / b ^ 5 -/ field_simp
  --> ⊢ ∃ r_1 > 0, r ^ 2 / b ^ 5 = r_1 ^ 2 / b ^ 5 ∧ (∃ d, |d| ≤ e * (1 + 2 * A ^ 3 / lam) ∧ s = (1 + d) * (lam * (1 + q) * r_1 ^ 3 / b ^ 10)) ∧ ∃ d ∈ Icc 0 (e ^ 2), npoly (-1) q (r ^ 2 / b ^ 5) b a = (1 - d) * (q ^ 6 * r_1 ^ 5 / b ^ 15)
  have v1 : |v - 1| ≤ e := by clear * - h3 v0 e0; rw [abs_le]; /-> ⊢ -e ≤ v - 1 ∧ v - 1 ≤ e -/ constructor <;> nlinarith
  have v2 : 0.9 ≤ v := by linarith [(abs_le.1 v1).1]
  have A0 := a0.trans_le a1
  --> A0 : 0 < A
  refine ⟨r, r0, rfl, ⟨v - 1 + (s + -1 * lam * (1 + q) * (r ^ 2 / b ^ 5) ^ 2 * a) * (a ^ 3 * b ^ 10 / (lam * (1 + q) * v ^ 3)), ?_, by rw [hv]; field_simp; /-> ⊢ s * b ^ 10 = r ^ 3 * lam * (1 + q) + (r ^ 3 * (r * a - 1) * lam * (1 + q) + (s * b ^ 10 + -(r ^ 4 * a * lam * (1 + q)))) -/ ring⟩,
    (1 - v) ^ 2 * (2 + v) / 2, ⟨by positivity, ?_⟩, by rw [hv, npoly]; field_simp; /-> ⊢ r * a * (3 + -(r ^ 2 * a ^ 2)) * 0.5 * 2 = 2 - (1 - r * a) ^ 2 * (2 + r * a) -/ ring⟩
  --> ⊢ |v - 1 + (s + -1 * lam * (1 + q) * (r ^ 2 / b ^ 5) ^ 2 * a) * (a ^ 3 * b ^ 10 / (lam * (1 + q) * v ^ 3))| ≤ e * (1 + 2 * A ^ 3 / lam)
  · have : a ^ 3 * b ^ 10 / (lam * (1 + q) * v ^ 3) ≤ A ^ 3 * 1 ^ 10 / (lam * (1 + 0) * (1 / 2)) := by
      gcongr; grw [← v2]; /-> ⊢ 1 / 2 ≤ 0.9 ^ 3 -/ norm_num
    grw [abs_add_le, v1, abs_mul, h4, abs_of_pos (by positivity), this]; /-> ⊢ e + e * (A ^ 3 * 1 ^ 10 / (lam * (1 + 0) * (1 / 2))) ≤ e * (1 + 2 * A ^ 3 / lam) -/ exact le_of_eq (by ring)
  --> ⊢ (1 - v) ^ 2 * (2 + v) / 2 ≤ e ^ 2
  · linarith [show 0 ≤ (1 - v) ^ 2 * (3 * v + 2 * v ^ 2) by positivity]

abbrev KK : Set (ℝ × ℝ) := Icc 0 1 ×ˢ Icc (-1) 1

set_option maxHeartbeats 1000000 in
theorem certificate (hz : z1 = share) (hR : R = distance) (z0 : 0 < z1) (z0' : 0 < z2) {q t} (C : Chart R q t) {F S W H : ℝ × ℝ → ℝ}
    (cF : ContinuousOn F KK) (cS : ContinuousOn S KK) (cW : ContinuousOn W KK) (cH : ContinuousOn H KK)
    (poi : ∀ x, x ≠ 0 → x ≠ cc R → ∃ g, Jet x (fun y => ee (q y) (t y) * uh (z2 - z1) alpha beta (q y) (t y) (F (q y, t y)) / R) g (-(pre (q x) (t x) * S (q x, t x) / R ^ 3)))
    {w e r E A B : ℝ} (bW : ∀ p ∈ KK, |W p| ≤ w) (e0 : 0 ≤ e) (hr : r = e * (1 + 2 * (2 * (c1 + c2) + w) ^ 3 / lam)) (r1 : r ≤ 0.1)
    (res : ∀ p ∈ KK, resid p.1 p.2 (F p) (W p) (S p) ≤ e ^ 2)
    (hH : ∀ p ∈ KK, npoly (-1) p.1 (fpoly (-1) p.2 (p.1 * p.2) (F p) alpha beta) (bpoly (-1) p.2 (p.1 * p.2) (1 / (1 + p.1))) (apoly (-1) p.1 (p.1 * p.2) (W p)) =
      16 * p.1 * (e2 * (1 + p.1 * p.2) + e1 * (1 - p.1 * p.2)) + (1 - (p.1 * p.2) ^ 2) * H p)
    (hE : E = (6.4 * lam * (e1 + e2) + ∫ a in 0..1, ∫ b in -1..1, epoly (-1) a (a * b) (1 / (1 + a)) (H (a, b)) (S (a, b)) (upoly (-1) a (a * b) (F (a, b)) (z2 - z1) alpha beta)) / R)
    (hA : A < z1 * z2 / R - (1 + 3 * r ^ 2) * E) (hB : z1 * z2 / R - (1 - 3 * r ^ 2) * E < B) : Claim A ∧ ¬Claim B := by
  have R0 := C.R0; have cq := C.cq; have ct := C.ct; have q0 := C.q0
  --> R0 : 0 < R;  cq : Continuous q;  ct : Continuous t;  q0 : ∀ (x : Space), 0 < q x
  have l0 : 0 < lam := by unfold lam; /-> ⊢ 0 < √(2 * R ^ 3) / (3 * π) -/ positivity
  have c10 : 0 < c1 := by unfold c1; /-> ⊢ 0 < 1 / (4 * √z1) -/ positivity
  have c20 : 0 < c2 := by unfold c2; /-> ⊢ 0 < 1 / (4 * √z2) -/ positivity
  have w0 := (abs_nonneg _).trans (bW (1, 1) (by simp))
  --> w0 : 0 ≤ w
  have er : e ≤ r := hr ▸ le_mul_of_one_le_right e0 (le_add_of_nonneg_right (by positivity))
  have mem (x) : (q x, t x) ∈ KK := ⟨⟨(q0 x).le, C.q1 x⟩, C.t1 x⟩
  have cK : IsCompact KK := isCompact_Icc.prod isCompact_Icc
  have co {f : ℝ × ℝ → ℝ} (c : ContinuousOn f KK) : Continuous fun x => f (q x, t x) := c.comp_continuous (by fun_prop) mem
  have it {f : ℝ × ℝ → ℝ} (c : ContinuousOn f KK) := C.int ((c.integrableOn_compact cK).mono_set (prod_mono Ioo_subset_Icc_self Ioo_subset_Icc_self))
  --> it : ∀ {f : ℝ × ℝ → ℝ}, ContinuousOn f KK → Integrable (fun x => f (q x, t x) / vol R (q x) (t x)) volume ∧ ∫ (x : Space), f (q x, t x) / vol R (q x) (t x) = ∫ (a : ℝ) in 0..1, ∫ (b : ℝ) in -1..1, f (a, b)
  have a0 := pos_conn (s := KK) (f := fun p => apoly (-1) p.1 (p.1 * p.2) (W p)) (isPreconnected_Icc.prod isPreconnected_Icc) (by unfold apoly; /-> ⊢ ContinuousOn (fun p => p.1 ^ 4 * (c2 * (1 + p.1 * p.2) + c1 * (1 + -1 * (p.1 * p.2))) + (1 + -1 * (p.1 * p.2) ^ 2) * W p) KK -/ fun_prop)
    (fun p hp z => by
      --> p : ℝ × ℝ;  hp : p ∈ KK;  z : apoly (-1) p.1 (p.1 * p.2) (W p) = 0  ⊢ False
      have := res p hp; simp only [resid, rpoly, z] at this; clear * - this e0 er r1; nlinarith [sq_nonneg (S p)]) (a := (1, 1)) (by simp) (by simp [apoly, c20])
  --> a0 : ∀ x ∈ KK, 0 < apoly (-1) x.1 (x.1 * x.2) (W x)
  let b (x) := (1 + q x * t x ^ 2) / (1 + q x)
  have hb (x) : bpoly (-1) (t x) (q x * t x) (1 / (1 + q x)) = b x := by have := q0 x; simp only [bpoly, b]; field_simp; /-> this : 0 < q x  ⊢ t x ^ 2 * q x * (1 + q x) + (1 + -(t x ^ 2 * q x ^ 2)) = 1 + t x ^ 2 * q x -/ ring
  have pm (x) : 0 ≤ 1 + q x * t x ∧ 0 ≤ 1 - q x * t x := by clear * - C; constructor <;> nlinarith [C.q0 x, C.q1 x, (C.t1 x).1, (C.t1 x).2]
  have res' (x) := res _ (mem x)
  --> res' : ∀ (x : Space), resid (q x, t x).1 (q x, t x).2 (F (q x, t x)) (W (q x, t x)) (S (q x, t x)) ≤ e ^ 2
  simp only [resid, hb] at res'
  --> res' : ∀ (x : Space), rpoly (-1) (q x) (fpoly (-1) (t x) (q x * t x) (F (q x, t x)) alpha beta) (b x) (apoly (-1) (q x) (q x * t x) (W (q x, t x))) (S (q x, t x)) ≤ e ^ 2
  have N (x) := near_sol (a := apoly (-1) (q x) (q x * t x) (W (q x, t x))) (b := b x) (A := 2 * (c1 + c2) + w) l0 (q0 x) (by have := q0 x; /-> x : Space;  this : 0 < q x  ⊢ 0 < b x -/ positivity)
    (div_le_one_of_le₀ (add_le_add le_rfl (mul_le_of_le_one_right (q0 x).le ((sq_le_one_iff_abs_le_one _).2 (abs_le.2 (C.t1 x))))) (by linarith [q0 x])) (a0 _ (mem x)) (by
      --> x : Space  ⊢ apoly (-1) (q x) (q x * t x) (W (q x, t x)) ≤ 2 * (c1 + c2) + w
      obtain ⟨p, m⟩ := pm x; have := (q0 x).le; have J := mul_nonneg p m
      --> p : 0 ≤ 1 + q x * t x;  m : 0 ≤ 1 - q x * t x;  this : 0 ≤ q x
      --> J : 0 ≤ (1 + q x * t x) * (1 - q x * t x)
      calc _ = q x ^ 4 * (c2 * (1 + q x * t x) + c1 * (1 - q x * t x)) + (1 + q x * t x) * (1 - q x * t x) * W (q x, t x) := by simp only [apoly]; /-> ⊢ q x ^ 4 * (c2 * (1 + q x * t x) + c1 * (1 + -1 * (q x * t x))) + (1 + -1 * (q x * t x) ^ 2) * W (q x, t x) = … -/ ring
        _ ≤ 1 ^ 4 * (c2 * 2 + c1 * 2) + 1 * w := by
          grw [(abs_le.1 (bW _ (mem x))).2]; /-> ⊢ … + (1 + q x * t x) * (1 - q x * t x) * w ≤ 1 ^ 4 * (c2 * 2 + c1 * 2) + 1 * w -/ gcongr ?_ ^ 4 * (_ * ?_ + _ * ?_) + ?_ * _ <;> linarith [C.q1 x, sq_nonneg (q x * t x)]
        _ = _ := by ring) e0 (er.trans r1) (res' x)
  --> N : ∀ (x : Space), ∃ r > 0, fpoly (-1) (t x) (q x * t x) (F (q x, t x)) alpha beta = r ^ 2 / b x ^ 5 ∧ (∃ d, |d| ≤ e * (1 + 2 * (2 * (c1 + c2) + w) ^ 3 / lam) ∧ S (q x, t x) = (1 + d) * (lam * (1 + q x) * r ^ 3 / b x ^ 10)) ∧ ∃ d ∈ Icc 0 (e ^ 2), npoly (-1) (q x) (fpoly (-1) (t x) (q x * t x) (F (q x, t x)) alpha beta) (b x) (apoly (-1) (q x) (q x * t x) (W (q x, t x))) = (1 - d) * (q x ^ 6 * r ^ 5 / b x ^ 15)
  simp only [← hr] at N
  --> N : ∀ (x : Space), ∃ r_1 > 0, … = r_1 ^ 2 / b x ^ 5 ∧ (∃ d, |d| ≤ r ∧ S (q x, t x) = (1 + d) * (lam * (1 + q x) * r_1 ^ 3 / b x ^ 10)) ∧ ∃ d ∈ Icc 0 (e ^ 2), … = (1 - d) * (q x ^ 6 * r_1 ^ 5 / b x ^ 15)
  set u := fun y => ee (q y) (t y) * uh (z2 - z1) alpha beta (q y) (t y) (F (q y, t y)) / R with hu
  let σ (x) := pre (q x) (t x) * S (q x, t x) / (4 * π * R ^ 3)
  have off : ∀ᵐ x, 0 < 1 + q x * t x ∧ 0 < 1 - q x * t x := by
    filter_upwards [Measure.ae_ne volume 0, Measure.ae_ne volume (cc R)] with x a b using ⟨(C.off x a b).1, (C.off x a b).2.1⟩
  have cu : ContinuousOn (fun p => ee p.1 p.2 * uh (z2 - z1) alpha beta p.1 p.2 (F p) / R) KK := by
    unfold ee uh; /-> ⊢ ContinuousOn (fun p => 4 * p.1 * (1 + p.1 * p.2 ^ 2) / (1 + p.1) * (1 + 3 * (p.1 * p.2) ^ 2 + 2 * (z2 - z1) * (p.1 * p.2) - (p.1 * p.2) ^ 3 * (alpha + beta * (p.1 * p.2)) - p.1 ^ 3 * (1 - (p.1 * p.2) ^ 2) * F p) / R) KK -/ fun_prop (disch := refine fun (p : ℝ × ℝ) (hp : p ∈ KK) => ?_; have := hp.1.1; positivity)
  have nx (x) := (div_eq_iff R0.ne').1 (C.r1 x); have nc (x) := (div_eq_iff R0.ne').1 (C.r2 x)
  --> nx : ∀ (x : Space), ‖x - 0‖ = (1 + q x * t x) ^ 2 / ee (q x) (t x) * R
  --> nc : ∀ (x : Space), ‖x - cc R‖ = (1 - q x * t x) ^ 2 / ee (q x) (t x) * R
  obtain ⟨B, hB⟩ : ∃ B, ∀ x, |u x| ≤ B ∧ |u x| * ‖x‖ ≤ B ∧ |u x * ‖x‖ - 1| * ‖x‖ ≤ B := by
    let D (p : ℝ × ℝ) := p.2 * (2 + p.1 * p.2) + (1 + p.1 * p.2) ^ 2 * (3 * p.1 * p.2 ^ 2 + 2 * (z2 - z1) * p.2 - p.1 ^ 2 * (p.2 ^ 3 * (alpha + beta * (p.1 * p.2)) + (1 - (p.1 * p.2) ^ 2) * F p))
    obtain ⟨B, hB⟩ := cK.exists_bound_of_continuousOn (cu.prodMk (g := fun p => (1 + p.1 * D p, D p * R * (1 + p.1 * p.2) ^ 2 * (1 + p.1) / (4 * (1 + p.1 * p.2 ^ 2))))
      (by simp only [D]; fun_prop (disch := refine fun (p : ℝ × ℝ) (hp : p ∈ KK) => ?_; have := hp.1.1; /-> p : ℝ × ℝ;  hp : p ∈ KK;  this : 0 ≤ p.1  ⊢ 4 * (1 + p.1 * p.2 ^ 2) ≠ 0 -/ positivity)))
    --> hB✝ : z1 * z2 / R - (1 - 3 * r ^ 2) * E < B✝
    --> hB : ∀ x ∈ KK, ‖(ee x.1 x.2 * uh (z2 - z1) alpha beta x.1 x.2 (F x) / R, 1 + x.1 * D x, D x * R * (1 + x.1 * x.2) ^ 2 * (1 + x.1) / (4 * (1 + x.1 * x.2 ^ 2)))‖ ≤ B
    refine ⟨B, fun x => ?_⟩
    --> x : Space
    have h := hB _ (mem x); have := q0 x; have nx := nx x; rw [sub_zero] at nx
    --> h : ‖(ee (q x, t x).1 (q x, t x).2 * uh (z2 - z1) alpha beta (q x, t x).1 (q x, t x).2 (F (q x, t x)) / R, 1 + (q x, t x).1 * D (q x, t x), D (q x, t x) * R * (1 + (q x, t x).1 * (q x, t x).2) ^ 2 * (1 + (q x, t x).1) / (4 * (1 + (q x, t x).1 * (q x, t x).2 ^ 2)))‖ ≤ B
    --> this : 0 < q x;  nx : ‖x‖ = (1 + q x * t x) ^ 2 / ee (q x) (t x) * R
    have a : u x * ‖x‖ = 1 + q x * D (q x, t x) := by simp only [hu, nx, D, uh, ee]; field_simp; /-> ⊢ (1 + q x ^ 2 * t x ^ 2 * 3 + q x * t x * 2 * (z2 - z1) - q x ^ 3 * t x ^ 3 * (alpha + q x * t x * beta) - q x ^ 3 * (1 - q x ^ 2 * t x ^ 2) * F (q x, t x)) * (1 + q x * t x) ^ 2 = 1 + q x * (t x * (2 + q x * t x) + (1 + q x * t x) ^ 2 * (t x * (q x * t x * 3 + 2 * (z2 - z1)) - q x ^ 2 * (t x ^ 3 * (alpha + q x * t x * beta) + (1 - q x ^ 2 * t x ^ 2) * F (q x, t x)))) -/ ring
    simp only [Prod.norm_mk, max_le_iff, norm_eq_abs] at h
    --> h : |ee (q x) (t x) * uh (z2 - z1) alpha beta (q x) (t x) (F (q x, t x)) / R| ≤ B ∧ |1 + q x * D (q x, t x)| ≤ B ∧ |D (q x, t x) * R * (1 + q x * t x) ^ 2 * (1 + q x) / (4 * (1 + q x * t x ^ 2))| ≤ B
    have k (v : ℝ) : |v| * ‖x‖ = |v * ‖x‖| := by simp
    refine ⟨h.1, by rw [k, a]; exact h.2.1, le_trans (le_of_eq ?_) h.2.2⟩
    --> ⊢ |u x * ‖x‖ - 1| * ‖x‖ = |D (q x, t x) * R * (1 + q x * t x) ^ 2 * (1 + q x) / (4 * (1 + q x * t x ^ 2))|
    rw [k, a, nx, ee]; congr 1; field_simp; /-> ⊢ (1 + q x * D (q x, t x) - 1) * (1 + q x * t x) ^ 2 = q x * D (q x, t x) * (1 + q x * t x) ^ 2 -/ ring
  --> ⊢ Claim A ∧ ¬Claim B✝
  have cS' := co cS
  --> cS' : Continuous fun x => S (q x, t x)
  obtain ⟨pot, m1⟩ := green (σ := σ) (u := u) (cc R) ((Measurable.mul (by unfold pre; fun_prop) cS'.measurable).div_const _) (fun x => by
      --> x : Space  ⊢ 0 ≤ σ x
      obtain ⟨v, v0, -, ⟨d, d1, h⟩, -⟩ := N x; obtain ⟨_, _⟩ := pm x; have := q0 x
      --> v : ℝ;  v0 : v > 0;  d : ℝ;  d1 : |d| ≤ r
      --> h : S (q x, t x) = (1 + d) * (lam * (1 + q x) * v ^ 3 / b x ^ 10);  left✝ : 0 ≤ 1 + q x * t x
      --> right✝ : 0 ≤ 1 - q x * t x;  this : 0 < q x
      have : 0 ≤ 1 + d := by linarith [(abs_le.1 d1).1]
      simp only [σ, h, pre]; /-> ⊢ 0 ≤ 64 * q x ^ 6 * (1 + q x * t x ^ 2) ^ 4 / ((1 + q x) ^ 5 * ((1 + q x * t x) * (1 - q x * t x)) ^ 3) * ((1 + d) * (lam * (1 + q x) * v ^ 3 / b x ^ 10)) / (4 * π * R ^ 3) -/ positivity)
    ((it (f := fun p => p.1 ^ 2 * (1 + p.1 * p.2) * (1 - p.1 * p.2) * S p / (2 * (1 + p.1 * p.2 ^ 2) * (1 + p.1) ^ 2))
      (by fun_prop (disch := refine fun (p : ℝ × ℝ) (hp : p ∈ KK) => ?_; have := hp.1.1; positivity))).1.congr (off.mono fun x ⟨_, _⟩ => by have := q0 x; simp only [σ, pre, vol]; field_simp; /-> x : Space;  x✝ : 0 < 1 + q x * t x ∧ 0 < 1 - q x * t x;  left✝ : 0 < 1 + q x * t x;  right✝ : 0 < 1 - q x * t x;  this : 0 < q x  ⊢ S (q x, t x) * 4 = S (q x, t x) * 2 ^ 2 -/ ring))
    (co cu) (fun x => (hB x).1) (fun x => (hB x).2.1) (fun x => (hB x).2.2) fun x a b => (poi x a b).imp fun g j => j.congr .rfl rfl (by simp only [σ]; field_simp)
  --> pot : Pot σ u;  m1 : ∫ (x : Space), σ x = 1
  obtain ⟨iE, vE⟩ := it (f := fun p => epoly (-1) p.1 (p.1 * p.2) (1 / (1 + p.1)) (H p) (S p) (upoly (-1) p.1 (p.1 * p.2) (F p) (z2 - z1) alpha beta))
    (by unfold epoly upoly; /-> ⊢ ContinuousOn (fun p => 0.8 * lam * (1 / (1 + p.1)) ^ 2 * H p + (p.1 * (1 / (1 + p.1))) ^ 3 * (1 + -1 * (p.1 * p.2) ^ 2) * S p * (1 + p.1 * p.2 * (2 * (z2 - z1) + p.1 * p.2 * (3 + -1 * (p.1 * p.2) * (alpha + beta * (p.1 * p.2)))) + -1 * p.1 ^ 3 * (1 + -1 * (p.1 * p.2) ^ 2) * F p)) KK -/ fun_prop (disch := refine fun (p : ℝ × ℝ) (hp : p ∈ KK) => ?_; have := hp.1.1; /-> p : ℝ × ℝ;  hp : p ∈ KK;  this : 0 ≤ p.1  ⊢ 1 + p.1 ≠ 0 -/ positivity))
  --> iE : Integrable (fun x => epoly (-1) (q x, t x).1 ((q x, t x).1 * (q x, t x).2) (1 / (1 + (q x, t x).1)) (H (q x, t x)) (S (q x, t x)) (upoly (-1) (q x, t x).1 ((q x, t x).1 * (q x, t x).2) (F (q x, t x)) (z2 - z1) alpha beta) / vol R (q x) (t x)) volume
  have p1 := C.pole (.inl rfl); have p2 := C.pole (.inr rfl)
  --> p1 : ∫ (x : Space), q x / (1 + q x) ^ 2 / (1 - 1 * (q x * t x)) / vol R (q x) (t x) = 1 / 2
  --> p2 : ∫ (x : Space), q x / (1 + q x) ^ 2 / (1 - -1 * (q x * t x)) / vol R (q x) (t x) = 1 / 2
  have i1 := (Integrable.of_integral_ne_zero (p1.trans_ne (by simp))).const_mul (12.8 * lam * e2)
  --> i1 : Integrable (fun x => 12.8 * lam * e2 * (q x / (1 + q x) ^ 2 / (1 - 1 * (q x * t x)) / vol R (q x) (t x))) volume
  have i2 := (Integrable.of_integral_ne_zero (p2.trans_ne (by simp))).const_mul (12.8 * lam * e1)
  --> i2 : Integrable (fun x => 12.8 * lam * e1 * (q x / (1 + q x) ^ 2 / (1 - -1 * (q x * t x)) / vol R (q x) (t x))) volume
  refine two_sided ⟨z1, cc R, z0.le, z0'.le⟩ hz (by simp [cc, hR]) pot m1 (off.mono fun x ⟨_, _⟩ => ?_) ((((i1.add i2).add iE).div_const R).sub (pot.iu.div_const 2))
    (e := r) (by clear * - e0 er r1; nlinarith) (off.mono fun x ⟨p0, m0⟩ => ?_) (E := E) ?_ (by rwa [cc_norm R0]) (by rwa [cc_norm R0])
  --> x : Space;  x✝ : 0 < 1 + q x * t x ∧ 0 < 1 - q x * t x;  left✝ : 0 < 1 + q x * t x
  --> right✝ : 0 < 1 - q x * t x  ⊢ ContinuousAt σ x
  · have := q0 x; /-> this : 0 < q x -/ exact (ContinuousAt.mul (by unfold pre; fun_prop (disch := positivity)) cS'.continuousAt).div_const _
  swap
  · simp only [Pi.sub_apply, sub_add_cancel]
    --> ⊢ ∫ (x : Space), (((fun x => 12.8 * lam * e2 * (q x / (1 + q x) ^ 2 / (1 - 1 * (q x * t x)) / vol R (q x) (t x))) + fun x => 12.8 * lam * e1 * (q x / (1 + q x) ^ 2 / (1 - -1 * (q x * t x)) / vol R (q x) (t x))) + fun x => epoly (-1) (q x) (q x * t x) (1 / (1 + q x)) (H (q x, t x)) (S (q x, t x)) (upoly (-1) (q x) (q x * t x) (F (q x, t x)) (z2 - z1) alpha beta) / vol R (q x) (t x)) x / R = E
    rw [integral_div, integral_add' (i1.add i2) iE, integral_add' i1 i2, integral_const_mul, integral_const_mul, p1, p2, vE, hE]; congr 2; /-> ⊢ 12.8 * lam * e2 * (1 / 2) + 12.8 * lam * e1 * (1 / 2) = 6.4 * lam * (e1 + e2) -/ ring
  --> x : Space;  x✝ : 0 < 1 + q x * t x ∧ 0 < 1 - q x * t x;  p0 : 0 < 1 + q x * t x
  --> m0 : 0 < 1 - q x * t x  ⊢ (long)
  obtain ⟨v, v0, hf, ⟨d, d1, hs⟩, c, hc, hn⟩ := N x
  --> v : ℝ;  v0 : v > 0;  hf : fpoly (-1) (t x) (q x * t x) (F (q x, t x)) alpha beta = v ^ 2 / b x ^ 5
  --> d : ℝ;  d1 : |d| ≤ r;  hs : S (q x, t x) = (1 + d) * (lam * (1 + q x) * v ^ 3 / b x ^ 10);  c : ℝ
  --> hc : c ∈ Icc 0 (e ^ 2)
  --> hn : npoly (-1) (q x) (fpoly (-1) (t x) (q x * t x) (F (q x, t x)) alpha beta) (b x) (apoly (-1) (q x) (q x * t x) (W (q x, t x))) = (1 - c) * (q x ^ 6 * v ^ 5 / b x ^ 15)
  --> ⊢ (long)
  have hH := hH _ (mem x); dsimp only at hH; rw [hb, hn] at hH
  --> hH : (1 - c) * (q x ^ 6 * v ^ 5 / b x ^ 15) = 16 * q x * (e2 * (1 + q x * t x) + e1 * (1 - q x * t x)) + (1 - (q x * t x) ^ 2) * H (q x, t x)
  --> ⊢ (long)
  simp only [Mol.V, Pi.add_apply, Pi.sub_apply, σ, hu, nx, nc]
  have q0 := q0 x
  --> q0 : 0 < q x  ⊢ (long)
  obtain ⟨ρ, ρ0, hR, hl⟩ : ∃ ρ > 0, R = 2 / ρ ^ 2 ∧ lam = 4 / (3 * π * ρ ^ 3) := by
    obtain ⟨ρ, ρ0, h⟩ : ∃ ρ > 0, R = 2 / ρ ^ 2 := ⟨√(2 / R), by positivity, by rw [sq_sqrt (by positivity)]; /-> ⊢ R = 2 / (2 / R) -/ field_simp⟩
    refine ⟨ρ, ρ0, h, ?_⟩
    --> ⊢ lam = 4 / (3 * π * ρ ^ 3)
    rw [lam, show 2 * R ^ 3 = (4 / ρ ^ 3) ^ 2 by rw [h]; ring, sqrt_sq (by positivity)]; /-> ⊢ 4 / ρ ^ 3 / (3 * π) = 4 / (3 * π * ρ ^ 3) -/ ring
  have b0 : 0 < b x := by positivity
  have hb : 1 + q x * t x ^ 2 = b x * (1 + q x) := by simp only [b]; /-> ⊢ 1 + q x * t x ^ 2 = (1 + q x * t x ^ 2) / (1 + q x) * (1 + q x) -/ field_simp
  replace hc : c ∈ Icc 0 (r ^ 2) := ⟨hc.1, hc.2.trans (by gcongr)⟩
  clear_value b; clear * - hf d1 hs hc hH q0 ρ0 hR hl b0 hb v0 p0 m0 R0
  generalize F _ = F at *; generalize S _ = S at *; generalize H _ = H at *; generalize b x = b at *; generalize q x = q at *; generalize t x = t at *
  --> F S H b : ℝ;  b0 : 0 < b;  q : ℝ;  q0 : 0 < q;  hs : S = (1 + d) * (lam * (1 + q) * v ^ 3 / b ^ 10)
  --> t : ℝ;  p0 : 0 < 1 + q * t;  m0 : 0 < 1 - q * t;  hb : 1 + q * t ^ 2 = b * (1 + q)
  --> hf : fpoly (-1) t (q * t) F alpha beta = v ^ 2 / b ^ 5
  --> hH : (1 - c) * (q ^ 6 * v ^ 5 / b ^ 15) = 16 * q * (e2 * (1 + q * t) + e1 * (1 - q * t)) + (1 - (q * t) ^ 2) * H
  --> ⊢ (long)
  refine ⟨2 * q ^ 2 * v * ρ / (b ^ 2 * (1 + q * t) * (1 - q * t)), by positivity, ?_, ⟨d, sq_le_sq' (abs_le.1 d1).1 (abs_le.1 d1).2, ?_⟩, c, hc, ?_⟩
  --> ⊢ z1 * (1 / ((1 + q * t) ^ 2 / ee q t * R)) + (1 - z1) * (1 / ((1 - q * t) ^ 2 / ee q t * R)) - ee q t * uh (z2 - z1) alpha beta q t F / R = (2 * q ^ 2 * v * ρ / (b ^ 2 * (1 + q * t) * (1 - q * t))) ^ 2 / 2
  · trans ee q t * q ^ 3 * fpoly (-1) t (q * t) F alpha beta / ((1 + q * t) * (1 - q * t)) ^ 2 / R
    --> ⊢ … = ee q t * q ^ 3 * fpoly (-1) t (q * t) F alpha beta / ((1 + q * t) * (1 - q * t)) ^ 2 / R
    · have : 0 < ee q t := by unfold ee; positivity
      simp only [fpoly, uh, z2]; field_simp; ring
    --> ⊢ ee q t * q ^ 3 * fpoly (-1) t (q * t) F alpha beta / ((1 + q * t) * (1 - q * t)) ^ 2 / R = …
    rw [hf, ee, hb, hR]; field_simp; ring
  --> ⊢ pre q t * S / (4 * π * R ^ 3) = (1 + d) * ((2 * q ^ 2 * v * ρ / (b ^ 2 * (1 + q * t) * (1 - q * t))) ^ 3 / (3 * π ^ 2))
  · rw [hs, pre, hb, hR, hl]; field_simp; /-> ⊢ 64 * (1 + d) = (1 + d) * 2 ^ 6 -/ ring
  --> ⊢ (12.8 * lam * e2 * (q / (1 + q) ^ 2 / (1 - 1 * (q * t)) / vol R q t) + 12.8 * lam * e1 * (q / (1 + q) ^ 2 / (1 - -1 * (q * t)) / vol R q t) + epoly (-1) q (q * t) (1 / (1 + q)) H S (upoly (-1) q (q * t) F (z2 - z1) alpha beta) / vol R q t) / R - pre q t * S / (4 * π * R ^ 3) * (ee q t * uh (z2 - z1) alpha beta q t F / R) / 2 = (1 - c) * ((2 * q ^ 2 * v * ρ / (b ^ 2 * (1 + q * t) * (1 - q * t))) ^ 5 / (15 * π ^ 2))
  trans 0.8 * lam * ((1 - c) * (q ^ 6 * v ^ 5 / b ^ 15)) / ((1 + q) ^ 2 * (1 + q * t) * (1 - q * t)) / vol R q t / R
  --> ⊢ … = 0.8 * lam * ((1 - c) * (q ^ 6 * v ^ 5 / b ^ 15)) / ((1 + q) ^ 2 * (1 + q * t) * (1 - q * t)) / vol R q t / R
  · rw [hH, show upoly (-1) q (q * t) F (z2 - z1) alpha beta = uh (z2 - z1) alpha beta q t F by simp only [upoly, uh]; /-> ⊢ 1 + q * t * (2 * (z2 - z1) + q * t * (3 + -1 * (q * t) * (alpha + beta * (q * t)))) + -1 * q ^ 3 * (1 + -1 * (q * t) ^ 2) * F = 1 + 3 * (q * t) ^ 2 + 2 * (z2 - z1) * (q * t) - (q * t) ^ 3 * (alpha + beta * (q * t)) - q ^ 3 * (1 - (q * t) ^ 2) * F -/ ring]
    --> ⊢ (… + epoly (-1) q (q * t) (1 / (1 + q)) H S (uh (z2 - z1) alpha beta q t F) / vol R q t) / R - … = 0.8 * lam * (16 * q * (e2 * (1 + q * t) + e1 * (1 - q * t)) + (1 - (q * t) ^ 2) * H) / … / vol R q t / R
    simp only [epoly, vol, pre, ee, one_mul, neg_one_mul, sub_neg_eq_add]; field_simp; /-> ⊢ 12.8 * lam * q * (1 + q) * (e2 * (1 + q * t) + (1 - q * t) * e1) + (1 - q * t) * (1 + q * t) * (lam * (1 + q) * 0.8 * H + q ^ 3 * (1 + -(q ^ 2 * t ^ 2)) * S * uh (z2 - z1) alpha beta q t F) - q ^ 3 * (1 - q * t) ^ 2 * (1 + q * t) ^ 2 * S * uh (z2 - z1) alpha beta q t F = lam * (1 + q) * 0.8 * (q * (e2 * (1 + q * t) + (1 - q * t) * e1) * 16 + H * (1 - q ^ 2 * t ^ 2)) -/ ring
  --> ⊢ 0.8 * lam * ((1 - c) * (q ^ 6 * v ^ 5 / b ^ 15)) / ((1 + q) ^ 2 * (1 + q * t) * (1 - q * t)) / vol R q t / R = …
  rw [vol, hb, hR, hl]; field_simp; /-> ⊢ 0.8 * 4 * (1 - c) * 64 * 15 = 3 * (1 - c) * 2 ^ 10 -/ ring
end
end

section
open MeasureTheory Real Filter Topology Set
noncomputable section

/-! ## What the numerical facts say about norms and sums -/
namespace Numerics

lemma ch_eq (d j) : ch d j = cosh (j * rate d) := by rw [ch, cosh_eq]
lemma rnd_eq (x e) : rnd x e = x := add_sub_cancel_right _ _
lemma split64 (i : ℕ) (x : ℝ) : i * x = (64 * (i / 64) : ℕ) * x + (i % 64 : ℕ) * x := by rw [← add_mul, ← Nat.cast_add, Nat.div_add_mod]
lemma cs_eq (n i) : cs n i = cos (i * theta n) := by rw [split64, cos_add]; /-> ⊢ cs n i = cos (↑(64 * (i / 64)) * theta n) * cos (↑(i % 64) * theta n) - sin (↑(64 * (i / 64)) * theta n) * sin (↑(i % 64) * theta n) -/ simp only [cs, far, near, if_true, one_ne_zero, if_false]
lemma sn_eq (n i) : sn n i = sin (i * theta n) := by rw [split64, sin_add]; /-> ⊢ sn n i = sin (↑(64 * (i / 64)) * theta n) * cos (↑(i % 64) * theta n) + cos (↑(64 * (i / 64)) * theta n) * sin (↑(i % 64) * theta n) -/ simp only [sn, far, near, if_true, one_ne_zero, if_false]
lemma P_cd (d a) : ContDiff ℝ 2 (P d a) := by unfold P; /-> ⊢ ContDiff ℝ 2 fun x => ∑ i ∈ Finset.range (degree d + 1), mapc d i * ↑(∏ b ∈ Finset.range a, (i - b)) * x ^ (i - a) -/ fun_prop
lemma P_der (d a x) : HasDerivAt (P d a) (P d (a + 1) x) x :=
  HasDerivAt.fun_sum fun i _ => ((hasDerivAt_pow _ x).const_mul _).congr_deriv (by rw [Finset.prod_range_succ, Nat.cast_mul, Nat.sub_sub]; /-> ⊢ mapc d i * ↑(∏ b ∈ Finset.range a, (i - b)) * (↑(i - a) * x ^ (i - (a + 1))) = mapc d i * (↑(∏ x ∈ Finset.range a, (i - x)) * ↑(i - a)) * x ^ (i - (a + 1)) -/ ring)

abbrev W1 (d : ℕ) := WW (rate d) (2 * (2 * half d))
abbrev WN := W2 (rate 0) (rate 1) M1 M2

lemma nrm_spec (d a e o c) : W1 d (fun x => if c = 3 then o + P d a x ^ e else 1 - (o + P d a x ^ e) * ∑ j ∈ Finset.range (invlen c), invc c j * TD 0 j x) (nrm d a e o c) := by
  obtain ⟨p, p1, p2⟩ : ∃ p : Polynomial ℝ, p.natDegree ≤ degree d * e ∧ ∀ x, p.eval x = o + P d a x ^ e := by
    refine ⟨.C o + (∑ i ∈ Finset.range (degree d + 1), .C (mapc d i * (∏ b ∈ Finset.range a, (i - b) : ℕ)) * .X ^ (i - a)) ^ e, ?_, fun x => ?_⟩
    --> ⊢ (Polynomial.C o + (∑ i ∈ Finset.range (degree d + 1), Polynomial.C (mapc d i * ↑(∏ b ∈ Finset.range a, (i - b))) * Polynomial.X ^ (i - a)) ^ e).natDegree ≤ degree d * e
    · rw [Polynomial.natDegree_C_add, mul_comm]
      --> ⊢ (… ^ e).natDegree ≤ e * degree d
      exact Polynomial.natDegree_pow_le_of_le _ (Polynomial.natDegree_sum_le_of_forall_le _ _ fun i hi => (Polynomial.natDegree_C_mul_X_pow_le _ _).trans (by rw [Finset.mem_range] at hi; /-> i : ℕ;  hi : i < degree d + 1  ⊢ i - a ≤ degree d -/ omega))
    --> x : ℝ
    --> ⊢ Polynomial.eval x (Polynomial.C o + (∑ i ∈ Finset.range (degree d + 1), Polynomial.C (mapc d i * ↑(∏ b ∈ Finset.range a, (i - b))) * Polynomial.X ^ (i - a)) ^ e) = o + P d a x ^ e
    · simp only [P, Polynomial.eval_add, Polynomial.eval_pow, Polynomial.eval_finset_sum, Polynomial.eval_mul, Polynomial.eval_C, Polynomial.eval_X]
  obtain ⟨p, p1, p2⟩ : ∃ p : Polynomial ℝ, p.natDegree < degree d * e + (if c = 3 then 0 else invlen c) + 1 ∧
      ∀ x, p.eval x = if c = 3 then o + P d a x ^ e else 1 - (o + P d a x ^ e) * ∑ j ∈ Finset.range (invlen c), invc c j * TD 0 j x := by
    split_ifs; /-> h✝ : c = 3  ⊢ ∃ p, p.natDegree < degree d * e + 0 + 1 ∧ ∀ (x : ℝ), Polynomial.eval x p = o + P d a x ^ e -/ exact ⟨p, by omega, p2⟩
    --> h✝ : ¬c = 3  ⊢ ∃ p, p.natDegree < degree d * e + invlen c + 1 ∧ ∀ (x : ℝ), Polynomial.eval x p = …
    refine ⟨1 - p * ∑ j ∈ Finset.range (invlen c), .C (invc c j) * Polynomial.Chebyshev.T ℝ j, Nat.lt_succ_of_le ((Polynomial.natDegree_sub_le _ _).trans (max_le (by simp)
      (Polynomial.natDegree_mul_le_of_le p1 (Polynomial.natDegree_sum_le_of_forall_le _ _ fun i hi => (Polynomial.natDegree_C_mul_le _ _).trans ?_)))), fun x => ?_⟩
    --> i : ℕ;  hi : i ∈ Finset.range (invlen c)  ⊢ (Polynomial.Chebyshev.T ℝ ↑i).natDegree ≤ invlen c
    · simpa using (Finset.mem_range.1 hi).le
    --> x : ℝ
    --> ⊢ Polynomial.eval x (1 - p * ∑ j ∈ Finset.range (invlen c), Polynomial.C (invc c j) * Polynomial.Chebyshev.T ℝ ↑j) = …
    · simp [p2, Polynomial.eval_finset_sum, TD]
  have := WW.dct (r := rate d) (n := 2 * (2 * half d)) p p1
  simp only [nrm]
  have n0 : 0 < degree d * e + (if c = 3 then 0 else invlen c) + 1 := by omega
  generalize degree d * e + (if c = 3 then 0 else invlen c) + 1 = n at *
  --> n : ℕ;  p1 : p.natDegree < n
  --> this : WW (rate d) (2 * (2 * half d)) (fun x => Polynomial.eval x p) (∑ j ∈ Finset.range n, (|∑ i ∈ Finset.range n, Polynomial.eval (cos ((2 * ↑i + 1) / (2 * ↑n) * π)) p * cos (↑j * ((2 * ↑i + 1) / (2 * ↑n) * π))| * if j = 0 then 1 else 2) / ↑n * cosh (↑(min j (2 * (2 * half d))) * rate d))
  --> n0 : 0 < n
  --> ⊢ W1 d … (∑ x ∈ Finset.range n, (|∑ x_1 ∈ Finset.range n, (if c = 3 then o + P d a (cos (↑(2 * x_1 + 1) / ↑(2 * n) * π)) ^ e else 1 - (o + P d a (cos (↑(2 * x_1 + 1) / ↑(2 * n) * π)) ^ e) * ∑ x ∈ Finset.range (invlen c), invc c x * cos (↑(x * (2 * x_1 + 1) % (4 * n)) * π / ↑(2 * n))) * cos (↑(x * (2 * x_1 + 1) % (4 * n)) * π / ↑(2 * n))| * if x = 0 then 1 else 2) / ↑n * ch d (min x (2 * (2 * half d))))
  have m (i j : ℕ) : cos ((j * (2 * i + 1) % (4 * n) : ℕ) * π / (2 * n : ℕ)) = cos (j * ((2 * i + 1) / (2 * n) * π)) := by
    rw [← cos_add_nat_mul_two_pi _ (j * (2 * i + 1) / (4 * n))]; congr 1
    --> ⊢ ↑(j * (2 * i + 1) % (4 * n)) * π / ↑(2 * n) + ↑(j * (2 * i + 1) / (4 * n)) * (2 * π) = ↑j * ((2 * ↑i + 1) / (2 * ↑n) * π)
    have := congrArg (Nat.cast (R := ℝ)) (Nat.div_add_mod (j * (2 * i + 1)) (4 * n))
    --> this : ↑(4 * n * (j * (2 * i + 1) / (4 * n)) + j * (2 * i + 1) % (4 * n)) = ↑(j * (2 * i + 1))
    generalize j * (2 * i + 1) / (4 * n) = a at *; generalize j * (2 * i + 1) % (4 * n) = b at *
    --> p2✝ : ∀ (x : ℝ), Polynomial.eval x p✝ = o + P d a✝ x ^ e
    --> p2 : ∀ (x : ℝ), Polynomial.eval x p = if c = 3 then o + P d a✝ x ^ e else 1 - (o + P d a✝ x ^ e) * …
    --> b : ℕ;  this : ↑(4 * n * a + b) = ↑(j * (2 * i + 1))
    --> ⊢ ↑b * π / ↑(2 * n) + ↑a * (2 * π) = ↑j * ((2 * ↑i + 1) / (2 * ↑n) * π)
    push_cast at this ⊢; field_simp; /-> this : 4 * ↑n * ↑a + ↑b = ↑j * (2 * ↑i + 1)  ⊢ ↑b + 2 ^ 2 * ↑n * ↑a = ↑j * (2 * ↑i + 1) -/ linarith
  simp only [m, ch_eq]; push_cast
  --> ⊢ W1 d … (∑ x ∈ Finset.range n, (|∑ x_1 ∈ Finset.range n, (if c = 3 then o + P d a (cos ((2 * ↑x_1 + 1) / (2 * ↑n) * π)) ^ e else 1 - (o + P d a (cos ((2 * ↑x_1 + 1) / (2 * ↑n) * π)) ^ e) * ∑ x ∈ Finset.range (invlen c), invc c x * cos (↑x * ((2 * ↑x_1 + 1) / (2 * ↑n) * π))) * cos (↑x * ((2 * ↑x_1 + 1) / (2 * ↑n) * π))| * if x = 0 then 1 else 2) / ↑n * cosh (min (↑x) (2 * (2 * ↑(half d))) * rate d))
  push_cast at this; /-> this : WW (rate d) (2 * (2 * half d)) (fun x => Polynomial.eval x p) (∑ x ∈ Finset.range n, (|∑ i ∈ Finset.range n, … * cos (↑x * ((2 * ↑i + 1) / (2 * ↑n) * π))| * if x = 0 then 1 else 2) / ↑n * cosh (min (↑x) (2 * (2 * ↑(half d))) * rate d)) -/ simpa only [p2, TD_cos] using this

lemma nrm_pow (d a e) : W1 d (fun x => P d a x ^ e) (nrm d a e 0 3) := by simpa only [if_true, zero_add] using nrm_spec d a e 0 3
lemma nrm_one (d a) : W1 d (fun x => P d a x) (nrm d a 1 0 3) := by simpa only [pow_one] using nrm_pow d a 1
lemma nrm_inv {d a e o c} (h : nrm d a e o c ≤ 0.1) (n : c ≠ 3) : W1 d (fun x => 1 / (o + P d a x ^ e)) (invnorm d c) ∧ ∀ x ∈ Icc (-1) 1, o + P d a x ^ e ≠ 0 := by
  simp only [invnorm, ch_eq]
  --> ⊢ W1 d (fun x => 1 / (o + P d a x ^ e)) (1.2 * ∑ x ∈ Finset.range (invlen c), |invc c x| * cosh (↑x * rate d)) ∧ …
  exact WW.inv (WW.alg.sum fun j => (WW.cheb j).smul (invc c j)) (by simpa only [if_neg n] using nrm_spec d a e o c) h

def Ser (c : ℕ → ℕ → ℝ) (n : ℕ) (l : ℕ → ℕ) (a b : ℕ) (y : ℝ × ℝ) : ℝ := ∑ j ∈ Finset.range n, ∑ i ∈ Finset.range (l j), c j i * (TD a i y.1 * TD b (g * j) y.2)
lemma ser_norm (c n l a b) : WN (fun y => Ser c n l a b y)
    (∑ j ∈ Finset.range n, ∑ i ∈ Finset.range (l j), |c j i| * (((i : ℝ) ^ 2) ^ a * (((g * j : ℕ) : ℝ) ^ 2) ^ b * max (ch 0 i) (ch 1 (g * j)))) := by
  refine W2.alg.sum fun j => W2.alg.sum fun i => W2.alg.mul (W2.alg.const _) ?_
  --> j i : ℕ  ⊢ W2 (rate 0) (rate 1) M1 M2 (fun y => TD a i y.1 * TD b (g * j) y.2) …
  have s (a i : ℕ) {x} (h : x ∈ Icc (-1) 1) : |TD a i x| ≤ ((i : ℝ) ^ 2) ^ a := by simpa using (WW.der (r := 0) (n := 0) a i).le h
  refine ⟨by fun_prop, fun y h => ((WW.der a i).smul (TD b (g * j) y)).mono (fun _ _ => mul_comm _ _) ?_, fun x h => ((WW.der b (g * j)).smul (TD a i x)).mono (fun _ _ => rfl) ?_⟩
  --> y : ℝ;  h : y ∈ Icc (-1) 1
  --> ⊢ |TD b (g * j) y| * ((↑i ^ 2) ^ a * cosh (↑i * rate 0)) ≤ (↑i ^ 2) ^ a * (↑(g * j) ^ 2) ^ b * max (ch 0 i) (ch 1 (g * j))
  · grw [s _ _ h, ← le_max_left (ch 0 i), ch_eq]; /-> ⊢ (↑(g * j) ^ 2) ^ b * ((↑i ^ 2) ^ a * cosh (↑i * rate 0)) ≤ (↑i ^ 2) ^ a * (↑(g * j) ^ 2) ^ b * cosh (↑i * rate 0) -/ exact le_of_eq (by ring)
  --> x : ℝ;  h : x ∈ Icc (-1) 1
  --> ⊢ |TD a i x| * ((↑(g * j) ^ 2) ^ b * cosh (↑(g * j) * rate 1)) ≤ (↑i ^ 2) ^ a * (↑(g * j) ^ 2) ^ b * max (ch 0 i) (ch 1 (g * j))
  · grw [s _ _ h, ← le_max_right (ch 0 i), ch_eq]; /-> ⊢ (↑i ^ 2) ^ a * … ≤ (↑i ^ 2) ^ a * (↑(g * j) ^ 2) ^ b * cosh (↑(g * j) * rate 1) -/ exact le_of_eq (by ring)

def Fy (a b y) := Ser coef cols length a b y
def Wy (y) := Ser aux acols auxlen 0 0 y
def Sy (y : ℝ × ℝ) := chain (-1) (z2 - z1) alpha beta (P 0 0 y.1 ^ k) (P 1 0 y.2) (P 0 0 y.1) (1 / P 0 1 y.1) (P 0 2 y.1) (1 / P 1 1 y.2) (P 1 2 y.2)
  (Fy 0 0 y) (Fy 1 0 y) (Fy 0 1 y) (Fy 2 0 y) (Fy 1 1 y) (Fy 0 2 y)
def Ry (y : ℝ × ℝ) := resid (P 0 0 y.1 ^ k) (P 1 0 y.2) (Fy 0 0 y) (Wy y) (Sy y)
def Dy (y : ℝ × ℝ) := k * P 0 0 y.1 ^ (k - 1) * P 0 1 y.1 * P 1 1 y.2 * energy (P 0 0 y.1 ^ k) (P 1 0 y.2) (Fy 0 0 y) (Wy y) (Sy y)
def Ok (y : ℝ × ℝ) := 0 < square (P 0 0 y.1 ^ k) (P 1 0 y.2) (Fy 0 0 y) ∧ 0 < 1 - (P 0 0 y.1 ^ k * P 1 0 y.2) ^ 2
def Split (q t F W H : ℝ) : Prop := npoly (-1) q (fpoly (-1) t (q * t) F alpha beta) (bpoly (-1) t (q * t) (1 / (1 + q))) (apoly (-1) q (q * t) W) =
  16 * q * (e2 * (1 + q * t) + e1 * (1 - q * t)) + (1 - (q * t) ^ 2) * H
def Eq' (q t F S H : ℝ) : ℝ := epoly (-1) q (q * t) (1 / (1 + q)) H S (upoly (-1) q (q * t) F (z2 - z1) alpha beta)

macro "norms " h:term : tactic => `(tactic| repeat' first
  | with_reducible assumption | with_reducible apply Alg.add $h | with_reducible apply Alg.mul $h | with_reducible apply Alg.pow $h
  | with_reducible exact Alg.neg $h | with_reducible exact Alg.const $h _ | with_reducible refine Alg.pos $h ?_ | positivity)

section
variable {X : Type} {A : (X → ℝ) → ℝ → Prop} (h : Alg A) (z0 : 0 < z1) (z0' : 0 < z2) {q t u F W o : X → ℝ} {q' t' u' F' W' o' : ℝ}
include h
lemma n_s {a b c d e a' b' c' d' e'} (_ : A q q') (_ : A t t') (_ : A F F') (_ : A a a') (_ : A b b') (_ : A c c') (_ : A d d') (_ : A e e') :
    A (fun x => spoly (-1) (z2 - z1) alpha beta (q x) (t x) (F x) (a x) (b x) (c x) (d x) (e x)) (spoly 1 |z2 - z1| |alpha| |beta| q' t' F' a' b' c' d' e') := by
  simp only [spoly]; norms h
include z0 z0'
lemma n_fba (_ : A q q') (_ : A t t') (_ : A u u') (_ : A F F') (_ : A W W') (_ : A o o') :
    A (fun x => fpoly (-1) (t x) (u x) (F x) alpha beta) (fpoly 1 t' u' F' |alpha| |beta|) ∧ A (fun x => bpoly (-1) (t x) (u x) (o x)) (bpoly 1 t' u' o') ∧
      A (fun x => apoly (-1) (q x) (u x) (W x)) (apoly 1 q' u' W') := by
  have : 0 < c1 := by unfold c1; positivity
  have : 0 < c2 := by unfold c2; positivity
  unfold fpoly bpoly apoly; refine ⟨?_, ?_, ?_⟩; /-> ⊢ A (fun x => t x ^ 3 * (z2 * (4 + -1 * 3 * u x) * (1 + u x) ^ 2 + -1 * z1 * (4 + 3 * u x) * (1 + -1 * u x) ^ 2) + (1 + -1 * u x ^ 2) ^ 2 * (t x ^ 3 * (alpha + beta * u x) + (1 + -1 * u x ^ 2) * F x)) (t' ^ 3 * (z2 * (4 + 1 * 3 * u') * (1 + u') ^ 2 + 1 * z1 * (4 + 3 * u') * (1 + 1 * u') ^ 2) + (1 + 1 * u' ^ 2) ^ 2 * (t' ^ 3 * (|alpha| + |beta| * u') + (1 + 1 * u' ^ 2) * F')) -/ norms h

lemma n_quot (hq : A q q') (ht : A t t') (hF : A F F') (hW : A W W') (ho : A (fun x => 1 / (1 + q x)) o') : ∃ H,
    A H (npoly 1 q' (fpoly 1 t' (q' * t' + 2) F' |alpha| |beta|) (bpoly 1 t' (q' * t' + 2) o') (apoly 1 q' (q' * t' + 2) W') +
      8 * (e1 + e2) * q' * ((q' * t' + 2) ^ 9 * (3 + (q' * t' + 2) ^ 8))) ∧ ∀ x, Split (q x) (t x) (F x) (W x) (H x) := by
  have a {s} (hs) := h.divide (s := s) (h.mul hq ht) hs (fun u x => npoly (-1) (q x) (fpoly (-1) (t x) u (F x) alpha beta) (bpoly (-1) (t x) u (1 / (1 + q x))) (apoly (-1) (q x) u (W x)))
    (M := npoly 1 q' (fpoly 1 t' (q' * t' + 2) F' |alpha| |beta|) (bpoly 1 t' (q' * t' + 2) o') (apoly 1 q' (q' * t' + 2) W')) fun Q h l v hv => by
      --> s : ℝ;  hs : s = 1 ∨ s = -1;  Q : (X × Bool → ℝ) → ℝ → Prop;  h : Alg Q
      --> l : ∀ {f : X → ℝ} {B : ℝ}, A f B → Q (fun y => f y.1) B;  v : X × Bool → ℝ;  hv : Q v (q' * t' + 2)
      --> ⊢ Q (fun y => npoly (-1) (q y.1) (fpoly (-1) (t y.1) (v y) (F y.1) alpha beta) (bpoly (-1) (t y.1) (v y) (1 / (1 + q y.1))) (apoly (-1) (q y.1) (v y) (W y.1))) (npoly 1 q' … (bpoly 1 t' (q' * t' + 2) o') (apoly 1 q' (q' * t' + 2) W'))
      obtain ⟨_, _, _⟩ := n_fba h z0 z0' (l hq) (l ht) hv (l hF) (l hW) (l ho); have := l hq
      --> left✝¹ : Q (fun x => fpoly (-1) (t x.1) (v x) (F x.1) alpha beta) (fpoly 1 t' (q' * t' + 2) F' |alpha| |beta|)
      --> left✝ : Q (fun x => bpoly (-1) (t x.1) (v x) (1 / (1 + q x.1))) (bpoly 1 t' (q' * t' + 2) o')
      --> right✝ : Q (fun x => apoly (-1) (q x.1) (v x) (W x.1)) (apoly 1 q' (q' * t' + 2) W')
      --> this : Q (fun y => q y.1) q'
      unfold npoly; norms h
  have b {s} (hs) := h.divide (s := s) (h.mul hq ht) hs (fun u _ => u ^ 9 * (3 + -1 * u ^ 8)) (M := (q' * t' + 2) ^ 9 * (3 + 1 * (q' * t' + 2) ^ 8)) fun Q h l v hv => by norms h
  --> b : ∀ {s : ℝ}, s = 1 ∨ s = -1 → ∃ d, A d ((q' * t' + 2) ^ 9 * (3 + 1 * (q' * t' + 2) ^ 8)) ∧ ∀ (y : X), (q y * t y) ^ 9 * (3 + -1 * (q y * t y) ^ 8) = s ^ 9 * (3 + -1 * s ^ 8) + (1 - s * (q y * t y)) * d y
  obtain ⟨a1, A1, x1⟩ := a (.inl rfl); obtain ⟨a2, A2, x2⟩ := a (.inr rfl); obtain ⟨b1, B1, y1⟩ := b (.inl rfl); obtain ⟨b2, B2, y2⟩ := b (.inr rfl)
  --> a1 : X → ℝ
  --> A1 : A a1 (npoly 1 q' (fpoly 1 t' (q' * t' + 2) F' |alpha| |beta|) (bpoly 1 t' (q' * t' + 2) o') (apoly 1 q' (q' * t' + 2) W'))
  --> x1 : ∀ (y : X), npoly (-1) (q y) (fpoly (-1) (t y) (q y * t y) (F y) alpha beta) (bpoly (-1) (t y) (q y * t y) (1 / (1 + q y))) (apoly (-1) (q y) (q y * t y) (W y)) = npoly (-1) (q y) (fpoly (-1) (t y) 1 (F y) alpha beta) (bpoly (-1) (t y) 1 (1 / (1 + q y))) (apoly (-1) (q y) 1 (W y)) + (1 - 1 * (q y * t y)) * a1 y
  --> a2 : X → ℝ
  --> A2 : A a2 (npoly 1 q' (fpoly 1 t' (q' * t' + 2) F' |alpha| |beta|) (bpoly 1 t' (q' * t' + 2) o') (apoly 1 q' (q' * t' + 2) W'))
  --> x2 : ∀ (y : X), npoly (-1) (q y) (fpoly (-1) (t y) (q y * t y) (F y) alpha beta) (bpoly (-1) (t y) (q y * t y) (1 / (1 + q y))) (apoly (-1) (q y) (q y * t y) (W y)) = npoly (-1) (q y) (fpoly (-1) (t y) (-1) (F y) alpha beta) (bpoly (-1) (t y) (-1) (1 / (1 + q y))) (apoly (-1) (q y) (-1) (W y)) + (1 - -1 * (q y * t y)) * a2 y
  --> b1 : X → ℝ;  B1 : A b1 ((q' * t' + 2) ^ 9 * (3 + 1 * (q' * t' + 2) ^ 8))
  --> y1 : ∀ (y : X), (q y * t y) ^ 9 * (3 + -1 * (q y * t y) ^ 8) = 1 ^ 9 * (3 + -1 * 1 ^ 8) + (1 - 1 * (q y * t y)) * b1 y
  --> b2 : X → ℝ;  B2 : A b2 ((q' * t' + 2) ^ 9 * (3 + 1 * (q' * t' + 2) ^ 8))
  --> y2 : ∀ (y : X), (q y * t y) ^ 9 * (3 + -1 * (q y * t y) ^ 8) = (-1) ^ 9 * (3 + -1 * (-1) ^ 8) + (1 - -1 * (q y * t y)) * b2 y
  have p1 : 0 < e1 := by unfold e1; /-> ⊢ 0 < √z1 ^ 5 -/ positivity
  have p2 : 0 < e2 := by unfold e2; /-> ⊢ 0 < √z2 ^ 5 -/ positivity
  refine ⟨_, h.mono (h.add (h.mul (h.const 2⁻¹) (h.add A1 A2)) (h.mul hq (h.add (h.mul (h.const (8 * e2)) B1) (h.mul (h.const (-8 * e1)) B2))))
    (le_of_eq (by simp [abs_of_pos p1, abs_of_pos p2]; ring)), fun x => ?_⟩
  --> x : X  ⊢ Split (q x) (t x) (F x) (W x) (2⁻¹ * (a1 x + a2 x) + q x * (8 * e2 * b1 x + -8 * e1 * b2 x))
  have v1 : npoly (-1) (q x) (fpoly (-1) (t x) 1 (F x) alpha beta) (bpoly (-1) (t x) 1 (1 / (1 + q x))) (apoly (-1) (q x) 1 (W x)) = 16 * e2 * q x * ((q x * t x) ^ 9 * (3 - (q x * t x) ^ 8)) := by
    simp only [npoly, fpoly, bpoly, apoly, e2, c2]; have := sqrt_pos.2 z0'; have e := sq_sqrt z0'.le; generalize √z2 = s at *; rw [← e]; norm_num; field_simp; /-> s : ℝ;  this : 0 < s;  e : s ^ 2 = z2  ⊢ q x ^ 10 * t x ^ 9 * 4 * (4 * 3 + -(q x ^ 8 * t x ^ 8 * 2 ^ 2)) = q x ^ 10 * t x ^ 9 * 16 * (3 - q x ^ 8 * t x ^ 8) -/ ring
  have v2 : npoly (-1) (q x) (fpoly (-1) (t x) (-1) (F x) alpha beta) (bpoly (-1) (t x) (-1) (1 / (1 + q x))) (apoly (-1) (q x) (-1) (W x)) = -16 * e1 * q x * ((q x * t x) ^ 9 * (3 - (q x * t x) ^ 8)) := by
    simp only [npoly, fpoly, bpoly, apoly, e1, c1]; have := sqrt_pos.2 z0; have e := sq_sqrt z0.le; generalize √z1 = s at *; rw [← e]; norm_num; field_simp; /-> s : ℝ;  this : 0 < s;  e : s ^ 2 = z1  ⊢ -(q x ^ 10 * t x ^ 9 * 4 * (4 * 3 + -(q x ^ 8 * t x ^ 8 * 2 ^ 2))) = -(q x ^ 10 * t x ^ 9 * 16 * (3 - q x ^ 8 * t x ^ 8)) -/ ring
  unfold Split
  --> ⊢ npoly (-1) (q x) (fpoly (-1) (t x) (q x * t x) (F x) alpha beta) (bpoly (-1) (t x) (q x * t x) (1 / (1 + q x))) (apoly (-1) (q x) (q x * t x) (W x)) = 16 * q x * (e2 * (1 + q x * t x) + e1 * (1 - q x * t x)) + (1 - (q x * t x) ^ 2) * …
  linear_combination (1 + q x * t x) / 2 * (x1 x + v1 + 16 * e2 * q x * y1 x) + (1 - q x * t x) / 2 * (x2 x + v2 - 16 * e1 * q x * y2 x)
end

lemma all_norms (f : Facts) : WN Sy ns ∧ WN Ry nR ∧ ∃ H, WN H nH ∧ (∀ y, Split (P 0 0 y.1 ^ k) (P 1 0 y.2) (Fy 0 0 y) (Wy y) (H y)) ∧
    WN (fun y => k * P 0 0 y.1 ^ (k - 1) * P 0 1 y.1 * P 1 1 y.2 * Eq' (P 0 0 y.1 ^ k) (P 1 0 y.2) (Fy 0 0 y) (Sy y) (H y)) nE := by
  obtain ⟨⟨z0, z0', R0, k0, -⟩, -, ⟨i0, i1, i2⟩, -⟩ := f
  --> z0 : 0 < z1;  z0' : 0 < z2;  R0 : 0 < R;  k0 : 0 < k;  i0 : nrm 0 0 k 1 0 ≤ 0.1
  --> i1 : nrm 0 1 1 0 1 ≤ 0.1;  i2 : nrm 1 1 1 0 2 ≤ 0.1
  have h : Alg WN := W2.alg
  have hq : WN (fun y => P 0 0 y.1 ^ k) nq := .fst (nrm_pow 0 0 k)
  have ht : WN (fun y => P 1 0 y.2) nt := .snd (nrm_one 1 0)
  have ho : WN (fun y => 1 / (1 + P 0 0 y.1 ^ k)) nio := .fst (nrm_inv i0 (by simp)).1
  have j1 : WN (fun y => 1 / (0 + P 0 1 y.1 ^ 1)) _ := .fst (nrm_inv i1 (by simp)).1
  --> j1 : WN (fun y => 1 / (0 + P 0 1 y.1 ^ 1)) (invnorm 0 1)
  have j2 : WN (fun y => 1 / (0 + P 1 1 y.2 ^ 1)) _ := .snd (nrm_inv i2 (by simp)).1
  --> j2 : WN (fun y => 1 / (0 + P 1 1 y.2 ^ 1)) (invnorm 1 2)
  simp only [zero_add, pow_one] at j1 j2
  --> j1 : WN (fun y => 1 / P 0 1 y.1) (invnorm 0 1);  j2 : WN (fun y => 1 / P 1 1 y.2) (invnorm 1 2)
  have p (a) : WN (fun y => P 0 a y.1) _ := .fst (nrm_one 0 a)
  --> p : ∀ (a : ℕ), WN (fun y => P 0 a y.1) (nrm 0 a 1 0 3)
  have t (a) : WN (fun y => P 1 a y.2) _ := .snd (nrm_one 1 a)
  --> t : ∀ (a : ℕ), WN (fun y => P 1 a y.2) (nrm 1 a 1 0 3)
  have F (a b) : WN (fun y => Fy a b y) (normF a b) := ser_norm _ _ _ a b
  have hF : WN (fun y => Fy 0 0 y) nF := F 0 0
  have hW : WN (fun y => Wy y) nW := by simpa only [pow_zero, one_mul, Wy, nW] using ser_norm aux acols auxlen 0 0
  have := p 0; have := p 1; have := p 2; have := t 1; have := t 2; have := F 1 0; have := F 0 1; have := F 2 0; have := F 1 1; have := F 0 2
  --> this✝⁸ : WN (fun y => P 0 0 y.1) (nrm 0 0 1 0 3);  this✝⁷ : WN (fun y => P 0 1 y.1) (nrm 0 1 1 0 3)
  --> this✝⁶ : WN (fun y => P 0 2 y.1) (nrm 0 2 1 0 3);  this✝⁵ : WN (fun y => P 1 1 y.2) (nrm 1 1 1 0 3)
  --> this✝⁴ : WN (fun y => P 1 2 y.2) (nrm 1 2 1 0 3);  this✝³ : WN (fun y => Fy 1 0 y) (normF 1 0)
  --> this✝² : WN (fun y => Fy 0 1 y) (normF 0 1);  this✝¹ : WN (fun y => Fy 2 0 y) (normF 2 0)
  --> this✝ : WN (fun y => Fy 1 1 y) (normF 1 1);  this : WN (fun y => Fy 0 2 y) (normF 0 2)
  have : WN (fun y => P 0 0 y.1 ^ (k - 1)) _ := .fst (nrm_pow 0 0 (k - 1))
  --> this : WN (fun y => P 0 0 y.1 ^ (k - 1)) (nrm 0 0 (k - 1) 0 3)
  have : 0 < ik := by unfold ik; /-> ⊢ 0 < 1 / ↑k -/ positivity
  have : 0 < lam := by unfold lam; positivity
  have hS : WN (fun y => Sy y) ns := by simp only [Sy, ns, chain]; apply n_s h; /-> ⊢ WN (fun x => P 0 0 x.1 ^ k) nq -/ norms h
  obtain ⟨_, _, _⟩ := n_fba h z0 z0' hq ht (h.mul hq ht) hF hW ho
  --> left✝¹ : WN (fun x => fpoly (-1) (P 1 0 x.2) (P 0 0 x.1 ^ k * P 1 0 x.2) (Fy 0 0 x) alpha beta) (fpoly 1 nt (nq * nt) nF |alpha| |beta|)
  --> left✝ : WN (fun x => bpoly (-1) (P 1 0 x.2) (P 0 0 x.1 ^ k * P 1 0 x.2) (1 / (1 + P 0 0 x.1 ^ k))) (bpoly 1 nt (nq * nt) nio)
  --> right✝ : WN (fun x => apoly (-1) (P 0 0 x.1 ^ k) (P 0 0 x.1 ^ k * P 1 0 x.2) (Wy x)) (apoly 1 nq (nq * nt) nW)
  obtain ⟨H, (hH : WN H nH), e⟩ := n_quot h z0 z0' hq ht hF hW ho
  --> H : ℝ × ℝ → ℝ;  hH : WN H nH
  --> e : ∀ (x : ℝ × ℝ), Split (P 0 0 x.1 ^ k) (P 1 0 x.2) (Fy 0 0 x) (Wy x) (H x)
  refine ⟨hS, ?_, H, hH, e, ?_⟩
  --> ⊢ WN Ry nR
  · unfold Ry resid nR rpoly; norms h
  --> ⊢ WN (fun y => ↑k * P 0 0 y.1 ^ (k - 1) * P 0 1 y.1 * P 1 1 y.2 * Eq' (P 0 0 y.1 ^ k) (P 1 0 y.2) (Fy 0 0 y) (Sy y) (H y)) nE
  · unfold Eq' nE epoly upoly; norms h

lemma rules (f : Facts) : Rule (rate 0) M1 (fun i => weight (i / 2)) theta ∧ Rule (rate 1) M2 (fun i => weight ((M1 + i) / 2)) fun i => theta (M1 + i) := by
  obtain ⟨-, -, -, r, -⟩ := f
  --> r : ∀ d < 2, 0 < 2 * half d ∧ (∀ i < 2 * half d, 0 ≤ weight ((d * M1 + i) / 2)) ∧ ∑ i ∈ Finset.range (2 * half d), weight ((d * M1 + i) / 2) ≤ 3 ∧ ∀ j < 2 * (2 * half d), |(if j % 2 = 0 then 2 / (1 - ↑j ^ 2) else 0) - ∑ i ∈ Finset.range (2 * half d), weight ((d * M1 + i) / 2) * cs (d * M1 + i) j| ≤ ch d j / ch d (2 * (2 * half d))
  have (d) (h : d < 2) : Rule (rate d) (2 * half d) (fun i => weight ((d * M1 + i) / 2)) fun i => theta (d * M1 + i) := by
    obtain ⟨a, b, c, e⟩ := r d h; /-> a : 0 < 2 * half d;  b : ∀ i < 2 * half d, 0 ≤ weight ((d * M1 + i) / 2);  c : ∑ i ∈ Finset.range (2 * half d), weight ((d * M1 + i) / 2) ≤ 3;  e : ∀ j < 2 * (2 * half d), |(if j % 2 = 0 then 2 / (1 - ↑j ^ 2) else 0) - ∑ i ∈ Finset.range (2 * half d), weight ((d * M1 + i) / 2) * cs (d * M1 + i) j| ≤ ch d j / ch d (2 * (2 * half d)) -/ exact ⟨a, b, c, by simpa only [cs_eq, ch_eq] using e⟩
  have a := this 0 (by simp); have b := this 1 (by simp)
  --> a : Rule (rate 0) (2 * half 0) (fun i => weight ((0 * M1 + i) / 2)) fun i => theta (0 * M1 + i)
  --> b : Rule (rate 1) (2 * half 1) (fun i => weight ((1 * M1 + i) / 2)) fun i => theta (1 * M1 + i)
  simp only [zero_mul, zero_add, one_mul] at a b; /-> a : Rule (rate 0) (2 * half 0) (fun i => weight (i / 2)) fun i => theta i;  b : Rule (rate 1) (2 * half 1) (fun i => weight ((M1 + i) / 2)) fun i => theta (M1 + i) -/ exact ⟨a, b⟩

lemma TD_neg (a n x) : TD a n (-x) = (-1) ^ a * (-1) ^ n * TD a n x := by
  induction a generalizing x with
  --> ⊢ TD 0 n (-x) = (-1) ^ 0 * (-1) ^ n * TD 0 n x
  | zero => simp [TD]
  | succ a ih =>
    --> ih : ∀ (x : ℝ), TD a n (-x) = (-1) ^ a * (-1) ^ n * TD a n x
    --> ⊢ TD (a + 1) n (-x) = (-1) ^ (a + 1) * (-1) ^ n * TD (a + 1) n x
    have d := (TD_der a n _).comp x (hasDerivAt_neg x); simp only [Function.comp_def, ih] at d
    --> d : HasDerivAt (fun x => (-1) ^ a * (-1) ^ n * TD a n x) (TD (a + 1) n (-x) * -1) x
    linear_combination -d.unique ((TD_der a n x).const_mul _)
lemma cos_odd (m) : cos (theta (2 * m + 1)) = -cos (theta (2 * m)) := by simp [theta, show (2 * m + 1) / 2 = m by omega]
lemma sum_parity (f : ℕ → ℝ) (n) : ∑ i ∈ Finset.range n, f i = ∑ i ∈ Finset.range ((n + 1) / 2), f (2 * i) + ∑ i ∈ Finset.range (n / 2), f (2 * i + 1) := by
  induction n generalizing f with
  | zero => simp
  | succ n ih => rw [Finset.sum_range_succ', ih, show (n + 1 + 1) / 2 = n / 2 + 1 by omega, Finset.sum_range_succ']; ring_nf

lemma vals (s : ∀ n < M1 + M2, 0 < near n 1 1) {m n} (hm : m < M1) (hn : g * n < M2) :
    let y := (cos (theta m), cos (theta (M1 + g * n))); Fv m n = Fy 0 0 y ∧ Wv m n = Wy y ∧ Sv m n = Sy y := by
  intro y
  --> y : ℝ × ℝ  ⊢ Fv m n = Fy 0 0 y ∧ Wv m n = Wy y ∧ Sv m n = Sy y
  have td {n} (h : n < M1 + M2) (a i) : tder (a % 3) n i = TD (a % 3) i (cos (theta n)) := by
    have s := s n h; have a3 := Nat.mod_lt a three_pos; generalize a % 3 = a at *
    --> s : 0 < near n 1 1;  a3 : a < 3  ⊢ tder a n i = TD a i (cos (theta n))
    simp only [tder, near, cs_eq, sn_eq, ← TD_cos1, if_true, one_ne_zero, if_false, Nat.cast_one, one_mul] at s ⊢
    --> s : 0 < sin (theta n)
    --> ⊢ (if a = 0 then cos (↑i * theta n) else if a = 1 then TD 1 i (cos (theta n)) * sin (theta n) / sin (theta n) else (cos (theta n) * (TD 1 i (cos (theta n)) * sin (theta n) / sin (theta n)) - ↑i ^ 2 * cos (↑i * theta n)) / sin (theta n) ^ 2) = TD a i (cos (theta n))
    rw [mul_div_cancel_right₀ _ s.ne', ← TD_cos2]; /-> ⊢ (if a = 0 then cos (↑i * theta n) else if a = 1 then TD 1 i (cos (theta n)) else TD 2 i (cos (theta n)) * sin (theta n) ^ 2 / sin (theta n) ^ 2) = TD a i (cos (theta n)) -/ interval_cases a <;> simp [TD_cos, s.ne']
  have s1 (a j) : S1 a m j = ∑ i ∈ Finset.range ((if a = 3 then auxlen else length) j), (if a = 3 then aux else coef) j i * TD (a % 3) i (cos (theta m)) := by
    have s0 (e) : S0 a (m / 2) j e = ∑ i ∈ Finset.range (((if a = 3 then auxlen else length) j + 1 - e) / 2), (if a = 3 then aux else coef) j (2 * i + e) * TD (a % 3) (2 * i + e) (cos (theta (2 * (m / 2)))) := by
      simp only [S0, T1, rnd_eq, td (n := 2 * (m / 2)) (by omega)]; /-> ⊢ (if a = 3 then ∑ x ∈ Finset.range ((auxlen j + 1 - e) / 2), aux j (2 * x + e) * TD (a % 3) (2 * x + e) (cos (theta (2 * (m / 2)))) else ∑ x ∈ Finset.range ((length j + 1 - e) / 2), coef j (2 * x + e) * TD (a % 3) (2 * x + e) (cos (theta (2 * (m / 2))))) = … -/ split_ifs <;> with_reducible rfl
    rw [S1, s0, s0, sum_parity _ ((if a = 3 then auxlen else length) j)]
    generalize (if a = 3 then auxlen else length) = l; generalize (if a = 3 then aux else coef) = c
    --> l : ℕ → ℕ;  c : ℕ → ℕ → ℝ  ⊢ (long)
    obtain ⟨m, rfl | rfl⟩ := m.even_or_odd'
    --> hm : 2 * m < M1
    --> s0 : ∀ (e : ℕ), S0 a (2 * m / 2) j e = ∑ i ∈ …, … * TD (a % 3) (2 * i + e) (cos (theta (2 * (2 * m / 2))))
    --> ⊢ (long)
    · simp
    --> hm : 2 * m + 1 < M1
    --> s0 : ∀ (e : ℕ), S0 a ((2 * m + 1) / 2) j e = ∑ i ∈ …, … * TD (a % 3) (2 * i + e) (cos (theta (2 * ((2 * m + 1) / 2))))
    --> ⊢ (long)
    · simp [show (2 * m + 1) / 2 = m by omega, cos_odd, TD_neg, pow_succ, Finset.mul_sum, mul_add, sub_eq_add_neg, mul_left_comm]
  have v (a b) : val a b m n = Ser (if a = 3 then aux else coef) (colsof a) (if a = 3 then auxlen else length) (a % 3) (b % 3) y := by
    have w : val a b m n = ∑ j ∈ Finset.range (colsof a), S1 a m j * T2 b n j := by
      have e (j) : S1 a m j * T2 b n j = S2 a m j * T3 b n j := by simp only [S2, T3, rnd_eq, two]; /-> ⊢ S1 a m j * T2 b n j = S1 a m j * 2 ^ (drop 1 j / 2) * (T2 b n j / 2 ^ (drop 1 j / 2)) -/ field_simp
      simp only [e, val]; split_ifs with h; /-> h : a = 3 ∨ 200 < slack m  ⊢ ∑ j ∈ Finset.range (colsof a), S2 a m j * T3 b n j = ∑ j ∈ Finset.range (colsof a), S2 a m j * T3 b n j -/ with_reducible rfl
      --> h : ¬(a = 3 ∨ 200 < slack m)
      --> ⊢ ∑ j ∈ Finset.range (cols / 2), (S2 a m (2 * j) + T3 b n (2 * j + 1)) * (S2 a m (2 * j + 1) + T3 b n (2 * j)) - SS a m - TT b n = ∑ j ∈ Finset.range (colsof a), S2 a m j * T3 b n j
      rw [colsof, if_neg (not_or.1 h).1, sum_parity _ cols, show (cols + 1) / 2 = cols / 2 by unfold cols; omega, SS, TT,
        ← Finset.sum_sub_distrib, ← Finset.sum_sub_distrib, ← Finset.sum_add_distrib]
      --> ⊢ ∑ x ∈ Finset.range (cols / 2), ((S2 a m (2 * x) + T3 b n (2 * x + 1)) * (S2 a m (2 * x + 1) + T3 b n (2 * x)) - S2 a m (2 * x) * S2 a m (2 * x + 1) - T3 b n (2 * x) * T3 b n (2 * x + 1)) = ∑ x ∈ Finset.range (cols / 2), (S2 a m (2 * x) * T3 b n (2 * x) + S2 a m (2 * x + 1) * T3 b n (2 * x + 1))
      exact Finset.sum_congr rfl fun j _ => by ring
    simp only [w, s1, T2, rnd_eq, td (n := M1 + g * n) (by omega), Ser, Finset.sum_mul, mul_assoc, y]
  simp [Fv, Wv, Sv, v, colsof, Fy, Wy, Sy, qv, Pv, y]

lemma mirror (g2 : g = 2) (z : z2 = z1) (o : g = 1 ∨ ∀ i < degree 1 + 1, i % 2 = 1 ∨ mapc 1 i = 0) (x y : ℝ) :
    Ry (x, -y) = Ry (x, y) ∧ Dy (x, -y) = Dy (x, y) ∧ (Ok (x, -y) ↔ Ok (x, y)) := by
  have p (a y) : P 1 a (-y) = -(-1) ^ a * P 1 a y := by
    induction a generalizing y with
    | zero =>
      --> ⊢ P 1 0 (-y) = -(-1) ^ 0 * P 1 0 y
      simp only [P, Finset.mul_sum]; refine Finset.sum_congr rfl fun i hi => ?_
      --> i : ℕ;  hi : i ∈ Finset.range (degree 1 + 1)
      --> ⊢ mapc 1 i * ↑(∏ b ∈ Finset.range 0, (i - b)) * (-y) ^ (i - 0) = -(-1) ^ 0 * (mapc 1 i * ↑(∏ b ∈ Finset.range 0, (i - b)) * y ^ (i - 0))
      rcases o.resolve_left (by omega) i (Finset.mem_range.1 hi) with h | h; simp [(Nat.odd_iff.2 h).neg_pow]; /-> h : mapc 1 i = 0 -/ simp [h]
    | succ a ih =>
      --> ih : ∀ (y : ℝ), P 1 a (-y) = -(-1) ^ a * P 1 a y
      --> ⊢ P 1 (a + 1) (-y) = -(-1) ^ (a + 1) * P 1 (a + 1) y
      have d := (P_der 1 a _).comp y (hasDerivAt_neg y); simp only [Function.comp_def, ih] at d
      --> d : HasDerivAt (fun x => -(-1) ^ a * P 1 a x) (P 1 (a + 1) (-y) * -1) y
      linear_combination -d.unique ((P_der 1 a y).const_mul _)
  have F (a b) : Fy a b (x, -y) = (-1) ^ b * Fy a b (x, y) := by simp [Fy, Ser, TD_neg, g2, Finset.mul_sum, mul_left_comm]
  have al : alpha = 0 := if_pos g2
  have S : Sy (x, -y) = Sy (x, y) := by
    have s (q t F A B C D E) : spoly (-1) 0 0 beta q (-t) F A (-B) C (-D) E = spoly (-1) 0 0 beta q t F A B C D E := by simp only [spoly]; ring
    simp only [Sy, chain, p, F, al, z, sub_self]; rw [← s]; congr 1 <;> ring
  have f (t u F) : fpoly (-1) (-t) (-u) F alpha beta = fpoly (-1) t u F alpha beta := by simp only [fpoly, al, z]; /-> ⊢ (-t) ^ 3 * (z1 * (4 + -1 * 3 * -u) * (1 + -u) ^ 2 + -1 * z1 * (4 + 3 * -u) * (1 + -1 * -u) ^ 2) + (1 + -1 * (-u) ^ 2) ^ 2 * ((-t) ^ 3 * (0 + beta * -u) + (1 + -1 * (-u) ^ 2) * F) = t ^ 3 * (z1 * (4 + -1 * 3 * u) * (1 + u) ^ 2 + -1 * z1 * (4 + 3 * u) * (1 + -1 * u) ^ 2) + (1 + -1 * u ^ 2) ^ 2 * (t ^ 3 * (0 + beta * u) + (1 + -1 * u ^ 2) * F) -/ ring
  have b (t u F) : bpoly (-1) (-t) (-u) F = bpoly (-1) t u F := by simp only [bpoly]; /-> ⊢ -t * -u + F * (1 + -1 * (-u) ^ 2) = t * u + F * (1 + -1 * u ^ 2) -/ ring
  have a (t u F) : apoly (-1) t (-u) F = apoly (-1) t u F := by simp only [apoly, c1, c2, z]; /-> ⊢ t ^ 4 * (1 / (4 * √z1) * (1 + -u) + 1 / (4 * √z1) * (1 + -1 * -u)) + (1 + -1 * (-u) ^ 2) * F = t ^ 4 * (1 / (4 * √z1) * (1 + u) + 1 / (4 * √z1) * (1 + -1 * u)) + (1 + -1 * u ^ 2) * F -/ ring
  have u (t u F) : upoly (-1) t (-u) F (z2 - z1) alpha beta = upoly (-1) t u F (z2 - z1) alpha beta := by simp only [upoly, al, z]; /-> ⊢ 1 + -u * (2 * (z1 - z1) + -u * (3 + -1 * -u * (0 + beta * -u))) + -1 * t ^ 3 * (1 + -1 * (-u) ^ 2) * F = 1 + u * (2 * (z1 - z1) + u * (3 + -1 * u * (0 + beta * u))) + -1 * t ^ 3 * (1 + -1 * u ^ 2) * F -/ ring
  have e (u : ℝ) : e2 * (1 + -u) + e1 * (1 - -u) = e2 * (1 + u) + e1 * (1 - u) := by simp only [e1, e2, z]; /-> ⊢ √z1 ^ 5 * (1 + -u) + √z1 ^ 5 * (1 - -u) = √z1 ^ 5 * (1 + u) + √z1 ^ 5 * (1 - u) -/ ring
  simp only [Ry, Dy, Ok, S, F, p, show Wy (x, -y) = Wy (x, y) by simp [Wy, Ser, TD_neg, g2], pow_zero, pow_one, neg_neg, one_mul, neg_one_mul,
    resid, energy, square, epoly, mul_neg, neg_sq, f, b, a, u, e, and_self]

/-- The two results of the computation: a uniform bound on the residual, and an enclosure of the energy integral. -/
theorem computed (f : Facts) : ∃ H, WN H nH ∧ (∀ y, Split (P 0 0 y.1 ^ k) (P 1 0 y.2) (Fy 0 0 y) (Wy y) (H y)) ∧ (∀ y ∈ Icc (-1) 1 ×ˢ Icc (-1) 1, Ry y ≤ eps ^ 2) ∧
    |(∫ x in -1..1, ∫ y in -1..1, k * P 0 0 x ^ (k - 1) * P 0 1 x * P 1 1 y * Eq' (P 0 0 x ^ k) (P 1 0 y) (Fy 0 0 (x, y)) (Sy (x, y)) (H (x, y))) - sumE| ≤ err := by
  obtain ⟨-, hR, H, hH, e, hE⟩ := all_norms f
  --> hR : WN Ry nR;  H : ℝ × ℝ → ℝ;  hH : WN H nH
  --> e : ∀ (y : ℝ × ℝ), Split (P 0 0 y.1 ^ k) (P 1 0 y.2) (Fy 0 0 y) (Wy y) (H y)
  --> hE : WN (fun y => ↑k * P 0 0 y.1 ^ (k - 1) * P 0 1 y.1 * P 1 1 y.2 * Eq' (P 0 0 y.1 ^ k) (P 1 0 y.2) (Fy 0 0 y) (Sy y) (H y)) nE
  obtain ⟨r1, r2⟩ := rules f
  --> r1 : Rule (rate 0) M1 (fun i => weight (i / 2)) theta
  --> r2 : Rule (rate 1) M2 (fun i => weight ((M1 + i) / 2)) fun i => theta (M1 + i)
  obtain ⟨⟨-, -, -, -, hg⟩, ⟨-, -, -, -, o⟩, -, -, ⟨s, ok⟩, -⟩ := f
  --> hg : g = 1 ∨ g = 2 ∧ z2 = z1;  o : g = 1 ∨ ∀ i < degree 1 + 1, i % 2 = 1 ∨ mapc 1 i = 0
  --> s : ∀ n < M1 + M2, 0 < near n 1 1
  --> ok : ∀ m < M1, ∀ n < M2 / g, 0 < square (qv m) (Pv 1 0 (M1 + g * n)) (Fv m n) ∧ 0 < 1 - (qv m * Pv 1 0 (M1 + g * n)) ^ 2
  have lt {n} (h : n < M2 / g) : g * n < M2 := by rcases hg with g | ⟨g, -⟩ <;> rw [g] at h ⊢ <;> omega
  have fold (φ : ℝ → ℝ) (h : g = 2 → z2 = z1 → ∀ y, φ (-y) = φ y) : ∑ j ∈ Finset.range M2, weight ((M1 + j) / 2) * φ (cos (theta (M1 + j))) =
      g * ∑ j ∈ Finset.range (M2 / g), weight ((M1 + g * j) / 2) * φ (cos (theta (M1 + g * j))) := by
    rcases hg with g | ⟨g, z⟩; /-> g : Numerics.g = 1 -/ simp [g]
    --> g : Numerics.g = 2;  z : z2 = z1
    rw [sum_parity, g, show (M2 + 1) / 2 = M2 / 2 by unfold M2; omega, Nat.cast_ofNat, two_mul (Finset.sum _ _)]
    --> ⊢ ∑ i ∈ Finset.range (M2 / 2), weight ((M1 + 2 * i) / 2) * φ (cos (theta (M1 + 2 * i))) + ∑ i ∈ Finset.range (M2 / 2), weight ((M1 + (2 * i + 1)) / 2) * φ (cos (theta (M1 + (2 * i + 1)))) = ∑ j ∈ Finset.range (M2 / 2), weight ((M1 + 2 * j) / 2) * φ (cos (theta (M1 + 2 * j))) + ∑ j ∈ Finset.range (M2 / 2), weight ((M1 + 2 * j) / 2) * φ (cos (theta (M1 + 2 * j)))
    simp only [M1, ← add_assoc, ← mul_add, cos_odd, h g z, show ∀ m, (2 * m + 1) / 2 = 2 * m / 2 by omega]
  have ok {m n} (hm : m < M1) (hn : n < M2) : Ok (cos (theta m), cos (theta (M1 + n))) := by
    have (n) (hn : n < M2 / g) : Ok (cos (theta m), cos (theta (M1 + g * n))) := by simpa only [Ok, (vals s hm (lt hn)).1, qv, Pv] using ok m hm n hn
    rcases hg with g | ⟨g, z⟩; simpa [g] using this n (by simpa [g])
    --> g : Numerics.g = 2;  z : z2 = z1
    rw [g] at this; unfold M2 at this hn
    --> hn : n < 2 * half 1;  this : ∀ n < 2 * half 1 / 2, Ok (cos (theta m), cos (theta (M1 + 2 * n)))
    obtain ⟨n, rfl | rfl⟩ := n.even_or_odd'; /-> hn : 2 * n < 2 * half 1  ⊢ Ok (cos (theta m), cos (theta (M1 + 2 * n))) -/ exact this n (by omega)
    --> hn : 2 * n + 1 < 2 * half 1  ⊢ Ok (cos (theta m), cos (theta (M1 + (2 * n + 1))))
    simpa only [M1, ← add_assoc, ← mul_add, cos_odd, (mirror g z o _ _).2.2] using this n (by omega)
  refine ⟨H, hH, e, fun y hy => (hR.sup_le r1 r2 (fun y => by unfold Ry resid rpoly; positivity) hy).trans ?_, le_trans (le_of_eq ?_) ((hE.quad r1 r2).trans_eq (by simp only [err, ch_eq]))⟩
  --> y : ℝ × ℝ;  hy : y ∈ Icc (-1) 1 ×ˢ Icc (-1) 1
  --> ⊢ (4 * ↑M1 * ↑M2) ^ 2 * (∑ i ∈ Finset.range M1, weight (i / 2) * ∑ j ∈ Finset.range M2, weight ((M1 + j) / 2) * Ry (cos (theta i), cos (theta (M1 + j))) + 24 * (nR / cosh (↑(2 * M1) * rate 0) + nR / cosh (↑(2 * M2) * rate 1))) ≤ eps ^ 2
  · rw [eps, sq_sqrt', ch_eq, ch_eq, sumR]; refine le_max_of_le_left (le_of_eq (congrArg _ (congrArg (· + _) (Finset.sum_congr rfl fun m hm => congrArg _ ?_))))
    --> m : ℕ;  hm : m ∈ Finset.range M1
    --> ⊢ ∑ j ∈ Finset.range M2, weight ((M1 + j) / 2) * Ry (cos (theta m), cos (theta (M1 + j))) = ↑g * ∑ n ∈ Finset.range (M2 / g), weight ((M1 + g * n) / 2) * resid (qv m) (Pv 1 0 (M1 + g * n)) (Fv m n) (Wv m n) (Sv m n)
    rw [fold (fun y => Ry (cos (theta m), y)) fun g z y => (mirror g z o _ y).1]
    --> ⊢ ↑g * ∑ j ∈ Finset.range (M2 / g), weight ((M1 + g * j) / 2) * Ry (cos (theta m), cos (theta (M1 + g * j))) = …
    refine congrArg _ (Finset.sum_congr rfl fun n hn => ?_)
    --> n : ℕ;  hn : n ∈ Finset.range (M2 / g)
    --> ⊢ weight ((M1 + g * n) / 2) * Ry (cos (theta m), cos (theta (M1 + g * n))) = …
    obtain ⟨a, b, c⟩ := vals s (Finset.mem_range.1 hm) (lt (Finset.mem_range.1 hn))
    --> a : Fv m n = Fy 0 0 (cos (theta m), cos (theta (M1 + g * n)))
    --> b : Wv m n = Wy (cos (theta m), cos (theta (M1 + g * n)))
    --> c : Sv m n = Sy (cos (theta m), cos (theta (M1 + g * n)))
    simp only [a, b, c, Ry, qv, Pv]
  rw [sumE]; refine congrArg _ (congrArg _ (Finset.sum_congr rfl fun m hm => congrArg _ ?_))
  --> m : ℕ;  hm : m ∈ Finset.range M1  ⊢ (long)
  trans ∑ j ∈ Finset.range M2, weight ((M1 + j) / 2) * Dy (cos (theta m), cos (theta (M1 + j)))
  --> ⊢ ↑g * ∑ n ∈ Finset.range (M2 / g), weight ((M1 + g * n) / 2) * (dq m * Pv 1 1 (M1 + g * n) * energy (qv m) (Pv 1 0 (M1 + g * n)) (Fv m n) (Wv m n) (Sv m n)) = ∑ j ∈ Finset.range M2, weight ((M1 + j) / 2) * Dy (cos (theta m), cos (theta (M1 + j)))
  · rw [fold (fun y => Dy (cos (theta m), y)) fun g z y => (mirror g z o _ y).2.1]
    --> ⊢ … = ↑g * ∑ j ∈ Finset.range (M2 / g), weight ((M1 + g * j) / 2) * Dy (cos (theta m), cos (theta (M1 + g * j)))
    refine congrArg _ (Finset.sum_congr rfl fun n hn => ?_)
    --> n : ℕ;  hn : n ∈ Finset.range (M2 / g)
    --> ⊢ … = weight ((M1 + g * n) / 2) * Dy (cos (theta m), cos (theta (M1 + g * n)))
    obtain ⟨a, b, c⟩ := vals s (Finset.mem_range.1 hm) (lt (Finset.mem_range.1 hn))
    --> a : Fv m n = Fy 0 0 (cos (theta m), cos (theta (M1 + g * n)))
    --> b : Wv m n = Wy (cos (theta m), cos (theta (M1 + g * n)))
    --> c : Sv m n = Sy (cos (theta m), cos (theta (M1 + g * n)))
    simp only [a, b, c, Dy, qv, dq, Pv]
  refine Finset.sum_congr rfl fun n hn => ?_
  --> n : ℕ;  hn : n ∈ Finset.range M2  ⊢ (long)
  have key {q t F W S H} (e : Split q t F W H) (o : 0 < square q t F ∧ 0 < 1 - (q * t) ^ 2) : energy q t F W S = Eq' q t F S H := by
    simp only [energy, Eq']; congr 1
    --> ⊢ (q ^ 6 * fpoly (-1) t (q * t) F alpha beta ^ 3 / √(square q t F) * (1 - (1 - √(square q t F) * apoly (-1) q (q * t) W) ^ 2 * (2 + √(square q t F) * apoly (-1) q (q * t) W) / 2) - 16 * q * (e2 * (1 + q * t) + e1 * (1 - q * t))) / (1 - (q * t) ^ 2) = H
    have r0 := sqrt_pos.2 o.1; have r := sq_sqrt o.1.le; generalize √(square q t F) = v at *
    --> v : ℝ;  r0 : 0 < v;  r : v ^ 2 = square q t F
    --> ⊢ (… / v * (1 - (1 - v * apoly (-1) q (q * t) W) ^ 2 * (2 + v * apoly (-1) q (q * t) W) / 2) - …) / (1 - (q * t) ^ 2) = H
    rw [div_eq_iff o.2.ne', sub_eq_iff_eq_add', mul_comm H, ← e, npoly, mul_assoc (-1), ← square, ← r]; field_simp; /-> ⊢ … * (2 - …) = q ^ 6 * fpoly (-1) t (q * t) F alpha beta ^ 3 * v * apoly (-1) q (q * t) W * 2 * (3 + -(v ^ 2 * apoly (-1) q (q * t) W ^ 2)) * 0.5 -/ ring
  rw [Dy, key (e _) (ok (Finset.mem_range.1 hm) (Finset.mem_range.1 hn))]
end Numerics
end
end

section
open MeasureTheory Real Filter Topology Set
noncomputable section

/-! ## Assembly -/
namespace Numerics

lemma j1_of {f : ℕ → ℝ → ℝ} (c : ContDiff ℝ 2 (f 0)) (d : ∀ a x, HasDerivAt (f a) (f (a + 1) x) x) (v) : J1 (f 0) v (f 1 v) (f 2 v) :=
  ⟨c.contDiffAt, (d 0 v).deriv, by rw [funext fun x => (d 0 x).deriv]; /-> ⊢ deriv (f (0 + 1)) v = f 2 v -/ exact (d 1 v).deriv⟩

lemma ser_jet {F Y Z y z a aa b bb} (h : JQ F Y y a 0 aa 0 0) (h' : JQ F Z z 0 b 0 0 bb) :
    JQ F (fun x => Fy 0 0 (Y x, Z x)) (Fy 0 0 (y, z)) (a * Fy 1 0 (y, z)) (b * Fy 0 1 (y, z)) (aa * Fy 1 0 (y, z) + a ^ 2 * Fy 2 0 (y, z))
      (a * b * Fy 1 1 (y, z)) (bb * Fy 0 1 (y, z) + b ^ 2 * Fy 0 2 (y, z)) := by
  let G (f : ℕ → ℕ → ℝ × ℝ → ℝ) := JQ F (fun x => f 0 0 (Y x, Z x)) (f 0 0 (y, z)) (a * f 1 0 (y, z)) (b * f 0 1 (y, z)) (aa * f 1 0 (y, z) + a ^ 2 * f 2 0 (y, z))
      (a * b * f 1 1 (y, z)) (bb * f 0 1 (y, z) + b ^ 2 * f 0 2 (y, z))
  have s (f : ℕ → ℕ → ℕ → ℝ × ℝ → ℝ) (n) (H : ∀ i, G (f i)) : G fun a b y => ∑ i ∈ Finset.range n, f i a b y := by
    induction n with
    --> ⊢ G fun a b y => ∑ i ∈ Finset.range 0, f i a b y
    | zero => simpa [G] using JQ.const 0
    --> ih : G fun a b y => ∑ i ∈ Finset.range n, f i a b y
    --> ⊢ G fun a b y => ∑ i ∈ Finset.range (n + 1), f i a b y
    | succ n ih => simp only [Finset.sum_range_succ]; /-> ⊢ G fun a b y => ∑ i ∈ Finset.range n, f i a b y + f n a b y -/ exact (JQ.add ih (H n)).congr (fun _ => rfl) (by and_intros <;> ring)
  have t (n) := j1_of (f := fun a => TD a n) (by unfold TD; simpa using (Polynomial.Chebyshev.T ℝ n).contDiff_aeval (𝕜 := ℝ) 2) fun a => TD_der a n
  --> t : ∀ (n : ℕ) (v : ℝ), J1 (TD 0 n) v (TD 1 n v) (TD 2 n v)
  refine s (fun j a b y => ∑ i ∈ Finset.range (length j), coef j i * (TD a i y.1 * TD b (g * j) y.2)) cols fun j => s (fun i a b y => coef j i * (TD a i y.1 * TD b (g * j) y.2)) (length j) fun i => ?_
  --> j i : ℕ  ⊢ G fun a b y => coef j i * (TD a i y.1 * TD b (g * j) y.2)
  exact ((JQ.const (coef j i)).mul ((h.comp (t i y)).mul (h'.comp (t (g * j) z)))).congr (fun _ => rfl) (by and_intros <;> ring)

lemma map_spec (d) {a} (n : ∀ x ∈ II, P d 1 x ≠ 0) (a1 : a < 1) (h0 : P d 0 (-1) = a) (h1 : P d 0 1 = 1) : ∀ x ∈ II, 0 < P d 1 x := by
  obtain ⟨x, hx, e⟩ := exists_hasDerivAt_eq_slope (P d 0) (P d 1) (show (-1:ℝ) < 1 by simp) (P_cd d 0).continuous.continuousOn fun x _ => P_der d 0 x
  --> x : ℝ;  hx : x ∈ Ioo (-1) 1;  e : P d 1 x = (P d 0 1 - P d 0 (-1)) / (1 - -1)
  exact pos_conn isPreconnected_Icc (P_cd d 1).continuous.continuousOn n (Ioo_subset_Icc_self hx) (by rw [e, h0, h1]; norm_num; /-> ⊢ a < 1 -/ exact a1)

theorem final (hz : z1 = share) (hR : R = distance) (f : Facts) : Claim lo ∧ ¬Claim hi := by
  obtain ⟨H, hH, split, res, int⟩ := computed f
  --> H : ℝ × ℝ → ℝ;  hH : WN H nH
  --> split : ∀ (y : ℝ × ℝ), Split (P 0 0 y.1 ^ k) (P 1 0 y.2) (Fy 0 0 y) (Wy y) (H y)
  --> res : ∀ y ∈ Icc (-1) 1 ×ˢ Icc (-1) 1, Ry y ≤ eps ^ 2
  --> int : |(∫ (x : ℝ) (y : ℝ) in -1..1, ↑k * P 0 0 x ^ (k - 1) * P 0 1 x * P 1 1 y * Eq' (P 0 0 x ^ k) (P 1 0 y) (Fy 0 0 (x, y)) (Sy (x, y)) (H (x, y))) - sumE| ≤ err
  have hS := (all_norms f).1
  --> hS : WN Sy ns
  obtain ⟨⟨z0, z0', R0, k0, -⟩, ⟨p0, p1, t0, t1, -⟩, ⟨-, i1, i2⟩, -, -, ⟨r1, hlo, hhi⟩, -⟩ := f
  --> z0 : 0 < z1;  z0' : 0 < z2;  R0 : 0 < R;  k0 : 0 < k;  p0 : P 0 0 (-1) = 0;  p1 : P 0 0 1 = 1
  --> t0 : P 1 0 (-1) = -1;  t1 : P 1 0 1 = 1;  i1 : nrm 0 1 1 0 1 ≤ 0.1;  i2 : nrm 1 1 1 0 2 ≤ 0.1
  --> r1 : rel ≤ 0.1;  hlo : lo < lowest;  hhi : highest < hi
  have n1 := (nrm_inv i1 (by simp)).2; have n2 := (nrm_inv i2 (by simp)).2
  --> n1 : ∀ x ∈ Icc (-1) 1, 0 + P 0 1 x ^ 1 ≠ 0;  n2 : ∀ x ∈ Icc (-1) 1, 0 + P 1 1 x ^ 1 ≠ 0
  simp only [zero_add, pow_one] at n1 n2
  --> n1 : ∀ x ∈ Icc (-1) 1, P 0 1 x ≠ 0;  n2 : ∀ x ∈ Icc (-1) 1, P 1 1 x ≠ 0
  have d1 := map_spec 0 n1 one_pos p0 p1; have d2 := map_spec 1 n2 (by simp) t0 t1
  --> d1 : ∀ x ∈ II, 0 < P 0 1 x;  d2 : ∀ x ∈ II, 0 < P 1 1 x
  obtain ⟨Y, Y1, Y2⟩ := _root_.inverse (P_cd 0 0) (P_der 0 0) n1 one_pos p0 p1
  --> Y : ℝ → ℝ;  Y1 : ∀ y ∈ II, P 0 0 y ∈ Icc 0 1 ∧ Y (P 0 0 y) = y
  --> Y2 : ∀ v ∈ Icc 0 1, Y v ∈ II ∧ P 0 0 (Y v) = v ∧ ContDiffAt ℝ 2 Y v
  obtain ⟨Z, Z1, Z2⟩ := _root_.inverse (P_cd 1 0) (P_der 1 0) n2 (by simp) t0 t1
  --> Z : ℝ → ℝ;  Z1 : ∀ y ∈ II, P 1 0 y ∈ Icc (-1) 1 ∧ Z (P 1 0 y) = y
  --> Z2 : ∀ v ∈ Icc (-1) 1, Z v ∈ II ∧ P 1 0 (Z v) = v ∧ ContDiffAt ℝ 2 Z v
  obtain ⟨q, t, C⟩ := chart R0
  --> q t : Space → ℝ;  C : Chart R q t
  have rt {v : ℝ} (h : v ∈ Icc 0 1) : v ^ (k : ℝ)⁻¹ ∈ Icc (0:ℝ) 1 := ⟨rpow_nonneg h.1 _, rpow_le_one h.1 h.2 (by simp)⟩
  let X (p : ℝ × ℝ) := (Y (p.1 ^ (k : ℝ)⁻¹), Z p.2)
  have mX : MapsTo X KK (II ×ˢ II) := fun p h => ⟨(Y2 _ (rt h.1)).1, (Z2 _ h.2).1⟩
  have cX : ContinuousOn X KK := fun p h => (((Y2 _ (rt h.1)).2.2.continuousAt.comp (f := fun p : ℝ × ℝ => p.1 ^ (k : ℝ)⁻¹) (continuousAt_fst.rpow_const (by simp))).prodMk
    ((Z2 _ h.2).2.2.continuousAt.comp continuousAt_snd)).continuousWithinAt
  have eX {p} (h : p ∈ KK) : P 0 0 (X p).1 ^ k = p.1 ∧ P 1 0 (X p).2 = p.2 := ⟨by simp only [X, (Y2 _ (rt h.1)).2.1, rpow_inv_natCast_pow h.1.1 k0.ne'], (Z2 _ h.2).2.1⟩
  have bW (p) (h : p ∈ KK) : |Wy (X p)| ≤ supW := by
    unfold Wy Ser supW
    --> ⊢ |∑ j ∈ Finset.range acols, ∑ i ∈ Finset.range (auxlen j), aux j i * (TD 0 i (X p).1 * TD 0 (g * j) (X p).2)| ≤ ∑ j ∈ Finset.range acols, ∑ i ∈ Finset.range (auxlen j), |aux j i|
    exact (Finset.abs_sum_le_sum_abs _ _).trans (Finset.sum_le_sum fun j _ => (Finset.abs_sum_le_sum_abs _ _).trans (Finset.sum_le_sum fun i _ => by
      --> j : ℕ;  x✝¹ : j ∈ Finset.range acols;  i : ℕ;  x✝ : i ∈ Finset.range (auxlen j)
      --> ⊢ |aux j i * (TD 0 i (X p).1 * TD 0 (g * j) (X p).2)| ≤ |aux j i|
      grw [abs_mul, abs_mul, TD_le _ (mX h).1, TD_le _ (mX h).2, mul_one, mul_one]))
  have sub : ∫ a in 0..1, ∫ b in -1..1, Eq' a b (Fy 0 0 (X (a, b))) (Sy (X (a, b))) (H (X (a, b))) =
      ∫ x in -1..1, ∫ y in -1..1, k * P 0 0 x ^ (k - 1) * P 0 1 x * P 1 1 y * Eq' (P 0 0 x ^ k) (P 1 0 y) (Fy 0 0 (x, y)) (Sy (x, y)) (H (x, y)) := by
    have s {f f' : ℝ → ℝ} (d : ∀ x, HasDerivAt f (f' x) x) (p : ∀ x ∈ II, 0 ≤ f' x) (g : ℝ → ℝ) := (intervalIntegral.integral_comp_mul_deriv_of_deriv_nonneg (a := -1) (b := 1) (g := g)
      (fun x _ => (d x).continuousAt.continuousWithinAt) (fun x _ => d x) fun x h => p x (Ioo_subset_Icc_self (by simpa using h))).symm
    --> s : ∀ {f f' : ℝ → ℝ}, (∀ (x : ℝ), HasDerivAt f (f' x) x) → (∀ x ∈ II, 0 ≤ f' x) → ∀ (g : ℝ → ℝ), ∫ (u : ℝ) in f (-1)..f 1, g u = ∫ (x : ℝ) in -1..1, (g ∘ f) x * f' x
    have a := s (fun x => (P_der 0 0 x).fun_pow k) fun x h => by have := (Y1 x h).1.1; have := d1 x h; simp only [zero_add]; /-> x : ℝ;  h : x ∈ II;  this✝ : 0 ≤ P 0 0 x;  this : 0 < P 0 1 x  ⊢ 0 ≤ ↑k * P 0 0 x ^ (k - 1) * P 0 1 x -/ positivity
    --> a : ∀ (g : ℝ → ℝ), ∫ (u : ℝ) in P 0 0 (-1) ^ k..P 0 0 1 ^ k, g u = ∫ (x : ℝ) in -1..1, (g ∘ fun i => P 0 0 i ^ k) x * (↑k * P 0 0 x ^ (k - 1) * P 0 (0 + 1) x)
    have b := s (P_der 1 0) fun x h => (d2 x h).le
    --> b : ∀ (g : ℝ → ℝ), ∫ (u : ℝ) in P 1 0 (-1)..P 1 0 1, g u = ∫ (x : ℝ) in -1..1, (g ∘ P 1 0) x * P 1 (0 + 1) x
    simp only [p0, p1, t0, t1, one_pow, zero_pow k0.ne', Function.comp, zero_add] at a b
    --> a : ∀ (g : ℝ → ℝ), ∫ (u : ℝ) in 0..1, g u = ∫ (x : ℝ) in -1..1, g (P 0 0 x ^ k) * (↑k * P 0 0 x ^ (k - 1) * P 0 1 x)
    --> b : ∀ (g : ℝ → ℝ), ∫ (u : ℝ) in -1..1, g u = ∫ (x : ℝ) in -1..1, g (P 1 0 x) * P 1 1 x
    rw [a]; refine intervalIntegral.integral_congr fun x hx => ?_
    --> x : ℝ;  hx : x ∈ uIcc (-1) 1
    --> ⊢ (∫ (b : ℝ) in -1..1, Eq' (P 0 0 x ^ k) b (Fy 0 0 (X (P 0 0 x ^ k, b))) (Sy (X (P 0 0 x ^ k, b))) (H (X (P 0 0 x ^ k, b)))) * (↑k * P 0 0 x ^ (k - 1) * P 0 1 x) = ∫ (y : ℝ) in -1..1, …
    rw [b, ← intervalIntegral.integral_mul_const]; refine intervalIntegral.integral_congr fun y hy => ?_
    --> y : ℝ;  hy : y ∈ uIcc (-1) 1
    --> ⊢ Eq' (P 0 0 x ^ k) (P 1 0 y) (Fy 0 0 (X (P 0 0 x ^ k, P 1 0 y))) (Sy (X (P 0 0 x ^ k, P 1 0 y))) (H (X (P 0 0 x ^ k, P 1 0 y))) * P 1 1 y * (↑k * P 0 0 x ^ (k - 1) * P 0 1 x) = …
    rw [uIcc_of_le (by simp)] at hx hy
    --> hx : x ∈ Icc (-1) 1;  hy : y ∈ Icc (-1) 1
    simp only [X, pow_rpow_inv_natCast (Y1 x hx).1.1 k0.ne', (Y1 x hx).2, (Z1 y hy).2]; /-> ⊢ … * P 1 1 y * (↑k * P 0 0 x ^ (k - 1) * P 0 1 x) = ↑k * P 0 0 x ^ (k - 1) * P 0 1 x * P 1 1 y * Eq' (P 0 0 x ^ k) (P 1 0 y) (Fy 0 0 (x, y)) (Sy (x, y)) (H (x, y)) -/ ring
  rw [← sub, abs_le] at int
  --> int : -err ≤ (∫ (a : ℝ) in 0..1, ∫ (b : ℝ) in -1..1, Eq' a b (Fy 0 0 (X (a, b))) (Sy (X (a, b))) (H (X (a, b)))) - sumE ∧ (∫ (a : ℝ) in 0..1, ∫ (b : ℝ) in -1..1, Eq' a b (Fy 0 0 (X (a, b))) (Sy (X (a, b))) (H (X (a, b)))) - sumE ≤ err
  have r0 : 0 ≤ rel := by unfold rel eps c1 c2 supW lam; /-> ⊢ 0 ≤ √((4 * ↑M1 * ↑M2) ^ 2 * (sumR + 24 * (nR / ch 0 (2 * M1) + nR / ch 1 (2 * M2)))) * (1 + 2 * (2 * (1 / (4 * √z1) + 1 / (4 * √z2)) + ∑ j ∈ Finset.range acols, ∑ i ∈ Finset.range (auxlen j), |aux j i|) ^ 3 / (√(2 * R ^ 3) / (3 * π))) -/ positivity
  have r2 : 0 ≤ 1 - 3 * rel ^ 2 := by clear * - r0 r1; nlinarith
  refine certificate hz hR z0 z0' C (F := fun p => Fy 0 0 (X p)) (S := fun p => Sy (X p)) (W := fun p => Wy (X p)) (H := fun p => H (X p)) (e := eps) (r := rel)
    (E := (6.4 * lam * (e1 + e2) + ∫ a in 0..1, ∫ b in -1..1, Eq' a b (Fy 0 0 (X (a, b))) (Sy (X (a, b))) (H (X (a, b)))) / R)
    ((ser_norm _ _ _ _ _).ct.comp cX mX) (hS.ct.comp cX mX) ((ser_norm _ _ _ _ _).ct.comp cX mX) (hH.ct.comp cX mX) (fun x a b => ?_) bW (sqrt_nonneg _) (by rw [rel]) r1
    (fun p h => by simpa only [Ry, eX h] using res _ (mX h)) (fun p h => by simpa only [Split, eX h] using split (X p)) (by simp only [Eq'])
    (hlo.trans_le (by rw [lowest, add_assoc]; gcongr _ - _ * ((_ + ?_) / _); /-> ⊢ ∫ (a : ℝ) in 0..1, ∫ (b : ℝ) in -1..1, Eq' a b (Fy 0 0 (X (a, b))) (Sy (X (a, b))) (H (X (a, b))) ≤ sumE + err -/ linarith [int.2]))
    (hhi.trans_le' (by rw [highest, add_sub_assoc]; gcongr _ - _ * ((_ + ?_) / _); /-> ⊢ sumE - err ≤ ∫ (a : ℝ) in 0..1, ∫ (b : ℝ) in -1..1, Eq' a b (Fy 0 0 (X (a, b))) (Sy (X (a, b))) (H (X (a, b))) -/ linarith [int.1]))
  --> x : Space;  a : x ≠ 0;  b : x ≠ cc R
  --> ⊢ ∃ g, Jet x (fun y => ee (q y) (t y) * uh (z2 - z1) alpha beta (q y) (t y) (Fy 0 0 (X (q y, t y))) / R) g (-(pre (q x) (t x) * Sy (X (q x, t x)) / R ^ 3))
  clear int sub res split bW eX cX mX hlo hhi r0 r1 r2 hS hH
  obtain ⟨pp, pm, cq, ct⟩ := C.off x a b
  --> pp : 0 < 1 + q x * t x;  pm : 0 < 1 - q x * t x;  cq : ContDiffAt ℝ 2 q x;  ct : ContDiffAt ℝ 2 t x
  obtain ⟨gq, lq, jq⟩ := Jet.self cq; obtain ⟨gt, lt, jt⟩ := Jet.self ct
  --> gq : Space;  lq : ℝ;  jq : Jet x q gq lq;  gt : Space;  lt : ℝ;  jt : Jet x t gt lt
  let F : Frame2 := ⟨x, gq, gt, lq, lt⟩
  replace jq : JQ F q (q x) 1 0 0 0 0 := ⟨rfl, by simpa⟩
  replace jt : JQ F t (t x) 0 1 0 0 0 := ⟨rfl, by simpa⟩
  have m (x) := rt ⟨(C.q0 x).le, C.q1 x⟩
  --> m : ∀ (x : Space), q x ^ (↑k)⁻¹ ∈ Icc 0 1
  have cp := cq.rpow_const_of_ne (p := (k : ℝ)⁻¹) (C.q0 x).ne'
  --> cp : ContDiffAt ℝ 2 (fun x => q x ^ (↑k)⁻¹) x
  have v0 := rpow_pos_of_pos (C.q0 x) (k : ℝ)⁻¹
  --> v0 : 0 < q x ^ (↑k)⁻¹
  have ek (x) := rpow_inv_natCast_pow (C.q0 x).le k0.ne'
  --> ek : ∀ (x : Space), (q x ^ (↑k)⁻¹) ^ k = q x
  have q0 := C.q0 x
  --> q0 : 0 < q x
  obtain ⟨y1, y2, y3⟩ := Y2 _ (m x); obtain ⟨z1, -, z3⟩ := Z2 _ (C.t1 x)
  --> y1 : Y (q x ^ (↑k)⁻¹) ∈ II;  y2 : P 0 0 (Y (q x ^ (↑k)⁻¹)) = q x ^ (↑k)⁻¹
  --> y3 : ContDiffAt ℝ 2 Y (q x ^ (↑k)⁻¹);  z1 : Z (t x) ∈ II;  z3 : ContDiffAt ℝ 2 Z (t x)
  have jp := jq.inv (f' := fun x => q x ^ (k : ℝ)⁻¹) cp (J1.rpow k v0) (by positivity) fun y => by rw [rpow_natCast, ek]
  have jy := jp.inv (f' := fun x => Y (q x ^ (k : ℝ)⁻¹)) (y3.comp x cp) (j1_of (P_cd 0 0) (P_der 0) _) (n1 _ y1) fun y => (Y2 _ (m y)).2.1
  have jz := jt.inv (f' := fun x => Z (t x)) (z3.comp x ct) (j1_of (P_cd 1 0) (P_der 1) _) (n2 _ z1) fun y => (Z2 _ (C.t1 y)).2.1
  --> jz : JQ F (fun x => Z (t x)) (Z (t F.x)) (0 / P 1 1 (Z (t F.x))) (1 / P 1 1 (Z (t F.x))) (0 / P 1 1 (Z (t F.x)) - P 1 2 (Z (t F.x)) * 0 * 0 / P 1 1 (Z (t F.x)) ^ 3) (0 / P 1 1 (Z (t F.x)) - P 1 2 (Z (t F.x)) * 0 * 1 / P 1 1 (Z (t F.x)) ^ 3) (0 / P 1 1 (Z (t F.x)) - P 1 2 (Z (t F.x)) * 1 * 1 / P 1 1 (Z (t F.x)) ^ 3)
  simp only [zero_div, mul_zero, zero_mul, sub_zero, rpow_natCast, ek, show F.x = x from rfl] at jy jz
  --> jy : JQ F (fun x => Y (q x ^ (↑k)⁻¹)) (Y (q x ^ (↑k)⁻¹)) (1 / (↑k * q x / q x ^ (↑k)⁻¹) / P 0 1 (Y (q x ^ (↑k)⁻¹))) 0 ((0 - ↑k * (↑k - 1) * q x / (q x ^ (↑k)⁻¹) ^ 2 * 1 * 1 / (↑k * q x / q x ^ (↑k)⁻¹) ^ 3) / P 0 1 (Y (q x ^ (↑k)⁻¹)) - P 0 2 (Y (q x ^ (↑k)⁻¹)) * (1 / (↑k * q x / q x ^ (↑k)⁻¹)) * (1 / (↑k * q x / q x ^ (↑k)⁻¹)) / P 0 1 (Y (q x ^ (↑k)⁻¹)) ^ 3) 0 0
  --> jz : JQ F (fun x => Z (t x)) (Z (t x)) 0 (1 / P 1 1 (Z (t x))) 0 0 (0 - P 1 2 (Z (t x)) * 1 * 1 / P 1 1 (Z (t x)) ^ 3)
  simp only [Sy, chain, X, y2, ek, (Z2 _ (C.t1 x)).2.1]
  rw [show spoly (-1) = src by ext; simp only [spoly, src]; ring]
  refine poisson (F := F) (cc_norm R0) R0 a b jq jt q0 pp pm C.r1 C.r2 ((ser_jet jy jz).congr (fun _ => rfl) ?_) _ _ _
  have := n1 _ y1; have := n2 _ z1
  --> this✝ : P 0 1 (Y (q x ^ (↑k)⁻¹)) ≠ 0;  this : P 1 1 (Z (t x)) ≠ 0  ⊢ (long)
  unfold ik; generalize q x ^ (k : ℝ)⁻¹ = v at *
  --> v : ℝ;  v0 : 0 < v;  y1 : Y v ∈ II;  y2 : P 0 0 (Y v) = v;  y3 : ContDiffAt ℝ 2 Y v
  --> jp : JQ F (fun x => q x ^ (↑k)⁻¹) v (1 / (↑k * v ^ ↑k / v)) (0 / (↑k * v ^ ↑k / v)) (0 / (↑k * v ^ ↑k / v) - ↑k * (↑k - 1) * v ^ ↑k / v ^ 2 * 1 * 1 / (↑k * v ^ ↑k / v) ^ 3) (0 / (↑k * v ^ ↑k / v) - ↑k * (↑k - 1) * v ^ ↑k / v ^ 2 * 1 * 0 / (↑k * v ^ ↑k / v) ^ 3) (0 / (↑k * v ^ ↑k / v) - ↑k * (↑k - 1) * v ^ ↑k / v ^ 2 * 0 * 0 / (↑k * v ^ ↑k / v) ^ 3)
  --> jy : JQ F (fun x => Y (q x ^ (↑k)⁻¹)) (Y v) (1 / (↑k * q x / v) / P 0 1 (Y v)) 0 ((0 - ↑k * (↑k - 1) * q x / v ^ 2 * 1 * 1 / (↑k * q x / v) ^ 3) / P 0 1 (Y v) - P 0 2 (Y v) * (1 / (↑k * q x / v)) * (1 / (↑k * q x / v)) / P 0 1 (Y v) ^ 3) 0 0
  --> this : P 0 1 (Y v) ≠ 0  ⊢ (long)
  and_intros <;> field_simp <;> ring
end Numerics
end
end

theorem main : Facts → Claim (-0.2147414665979436405470088759598221563348374114764129081759869824518863373013517207093473313179793048604259942115143698000101705106972643834957743480376944748200715862854325629554071510004094481212360071753266271769766736028548887001022553256301610849341852270323348111804224365433391552548868758739444430565148114830352721953005471233984453271515223367586516089305549861601914658280152068086926958920052396245034290140947193768703259498925658156868114461113754584764274651901042879462195211517005717522775262920668361339390347824068325153005712223519647265804764174817209288796503716481198268141744913895448643383092524975040723771400582386473488938690908841420184631295242170203011177976912173508924855719279913096739492899667980648623739358497145389275632610063375528613980509505920409361131055410073072341) ∧ ¬Claim (-0.2147414665979436405470088759598221563348374114764129081759869824518863373013517207093473313179793048604259942115143698000101705106972643834957743480376944748200715862854325629554071510004094481212360071753266271769766736028548887001022553256301610849341852270323348111804224365433391552548868758739444430565148114830352721953005471233984453271515223367586516089305549861601914658280152068086926958920052396245034290140947193768703259498925658156868114461113754584764274651901042879462195211517005717522775262920668361339390347824068325153005712223519647265804764174817209288796503716481198268141744913895448643383092524975040723771400582386473488938690908841420184631295242170203011177976912173508924855719279913096739492899667980648623739358497145389275632610063375528613980509505920409361131055410073071329) :=
  Numerics.final (by norm_num [Numerics.z1, share]) (by norm_num [Numerics.R, distance])
```
